# LiHe₃²⁺: spin gap: bounds proved in Lean

## Problem

I want rigorous lower and upper bounds on a spin gap, in hartree, of LiHe₃²⁺ in a three-dimensional arrangement. It is the lowest energy among states with total spin 3/2, minus the lowest among states with total spin 1/2. The Hamiltonian is the nonrelativistic Coulomb one, with fixed point nuclei, and the energy includes their repulsion. The Lean file below gives their positions in bohr.

## Result

The exact value is between 0.6336447 and 0.896329. The bounds differ by 29% of the upper one.

## The claim in Lean 4

```lean
import Mathlib

open MeasureTheory

abbrev Space := EuclideanSpace ℝ (Fin 3)

/-- `N` quantum particles: their masses, their potential energy, and a condition on their wave function. -/
structure Particles (N : ℕ) where
  mass : Fin N → ℝ
  potential : (Fin N → Space) → ℝ
  Allowed : ((Fin N → Space) → ℝ) → Prop

def Particles.IsState {N : ℕ} (S : Particles N) (ψ : (Fin N → Space) → ℝ) : Prop :=
  ContDiff ℝ (⊤ : ℕ∞) ψ ∧ HasCompactSupport ψ ∧ S.Allowed ψ ∧ ∫ x, ψ x ^ 2 = 1

noncomputable def kinetic {N : ℕ} (mass : Fin N → ℝ) (ψ : (Fin N → Space) → ℝ)
    (x : Fin N → Space) : ℝ :=
  ∑ i, ∑ k, fderiv ℝ ψ x (Pi.single i (EuclideanSpace.single k 1)) ^ 2 / (2 * mass i)

noncomputable def Particles.energy {N : ℕ} (S : Particles N) (ψ : (Fin N → Space) → ℝ) : ℝ :=
  ∫ x, (kinetic S.mass ψ x + S.potential x * ψ x ^ 2)

noncomputable def Particles.groundEnergy {N : ℕ} (S : Particles N) : ℝ :=
  sInf (S.energy '' {ψ | S.IsState ψ})

/-- The Pauli principle for electrons, of which the first `up` have spin up and the rest spin down. -/
def Pauli {N : ℕ} (up : ℕ) (ψ : (Fin N → Space) → ℝ) : Prop :=
  ∀ i j : Fin N, i ≠ j → (i.val < up ↔ j.val < up) → ∀ x, ψ (x ∘ Equiv.swap i j) = -ψ x

/-- The Coulomb energy of electrons at `x`, among nuclei given as (charge, position). -/
noncomputable def coulomb {N : ℕ} (nuclei : List (ℝ × Space)) (x : Fin N → Space) : ℝ :=
  ∑ i, ((∑ j ∈ Finset.Iio i, 1 / ‖x i - x j‖) - (nuclei.map fun n => n.1 / ‖x i - n.2‖).sum)

/-- The Coulomb repulsion of the nuclei, with each pair counted once. -/
noncomputable def nuclearRepulsion : List (ℝ × Space) → ℝ
  | [] => 0
  | n :: rest => (rest.map fun m => n.1 * m.1 / ‖n.2 - m.2‖).sum + nuclearRepulsion rest

/-- `N` electrons, `up` of them with spin up, among fixed nuclei. -/
noncomputable def molecule (N up : ℕ) (nuclei : List (ℝ × Space)) : Particles N where
  mass _ := 1
  potential x := coulomb nuclei x + nuclearRepulsion nuclei
  Allowed := Pauli up

/-- The same particles, with a further condition on their wave function. -/
def Particles.restrict {N : ℕ} (S : Particles N) (P : ((Fin N → Space) → ℝ) → Prop) : Particles N :=
  { S with Allowed := fun ψ => S.Allowed ψ ∧ P ψ }

/-- The same particles, with `V` added to their potential energy. -/
def Particles.perturb {N : ℕ} (S : Particles N) (V : (Fin N → Space) → ℝ) : Particles N :=
  { S with potential := fun x => S.potential x + V x }

/-- The energy levels, by the min-max principle. They are counted from 0, with multiplicity. -/
noncomputable def Particles.level {N : ℕ} (S : Particles N) (k : ℕ) : ℝ :=
  sInf {E | ∃ ψ : Fin (k + 1) → (Fin N → Space) → ℝ, ∀ c : Fin (k + 1) → ℝ, ∑ a, c a ^ 2 = 1 →
    S.IsState (∑ a, c a • ψ a) ∧ S.energy (∑ a, c a • ψ a) ≤ E}

noncomputable def mean {N : ℕ} (f ψ : (Fin N → Space) → ℝ) : ℝ :=
  ∫ x, f x * ψ x ^ 2

/-- The value of `A` in the ground state, or its least value if there are several: the lower limit of
`A ψ` as the energy of `ψ` tends to the lowest. -/
noncomputable def Particles.groundValue {N : ℕ} (S : Particles N) (A : ((Fin N → Space) → ℝ) → ℝ) : ℝ :=
  sSup {a | ∃ ε > 0, ∀ ψ, S.IsState ψ → S.energy ψ ≤ S.groundEnergy + ε → a ≤ A ψ}

/-- Fock's condition that the spin can't be raised. With `Pauli up`, it makes the total spin exactly `up - N / 2`. -/
def PureSpin {N : ℕ} (up : ℕ) (ψ : (Fin N → Space) → ℝ) : Prop :=
  ∀ j : Fin N, up ≤ j.val → ∀ x, ψ x = ∑ i : Fin N with i.val < up, ψ (x ∘ Equiv.swap i j)

noncomputable def nuclei : List (ℝ × Space) :=
  [(3, !₂[0.073, 0.015, -2.67]), (2, !₂[-0.251, 0.962, 0.308]), (2, !₂[0.174, 1.006, 2.377]),
   (2, !₂[-0.033, -1.99, 1.32])]

noncomputable def reference : Particles 7 :=
  (molecule 7 4 nuclei).restrict fun ψ =>
    PureSpin 4 ψ

noncomputable def states : Particles 7 :=
  (molecule 7 5 nuclei).restrict fun ψ =>
    PureSpin 5 ψ

noncomputable def quantity : ℝ :=
  states.groundEnergy - reference.groundEnergy

def Claim (bound : ℝ) : Prop :=
  bound ≤ quantity
```

## Numerical facts

These assertions were checked in ball arithmetic. The proof assumes them, as the proposition `Facts` about exact real numbers, with their definitions in the namespace `Numerics`. A body of `...` stands for an array in the certificate.

```python
# Left out here: 68 repetitive lines, which define qm_gauss_derivative, qm_gauss_coefficient, qm_boys_down, qm_hermite_coulomb, qm_expansion, qm_product, qm_overlap, qm_slopes, qm_triple, dims, sa.

def sc(s: Nat, d: Nat) -> Real: ...
def nt(a: Nat) -> Nat: ...
def tc(a: Nat, k: Nat) -> Real: ...
def ts(a: Nat, k: Nat) -> Nat: ...
def tl(a: Nat, k: Nat, d: Nat) -> Nat: ...
@table(nS)
def al(s: Nat) -> Real:
    return exp(sa(s))
def al0(s: Nat) -> Real:
    return 0
def nt0(a: Nat) -> Nat:
    return 1
def tc0(a: Nat, k: Nat) -> Real:
    return 1
def ts0(a: Nat, k: Nat) -> Nat:
    return 0
def tl0(a: Nat, k: Nat, d: Nat) -> Nat:
    return 0
def kerC(p: Real, d: Real, n: Nat) -> Real:
    return 2 * pi / p * ((-2 * p) ** n * boys(n, p * d))
def kerG(q: Real, p: Real, d: Real, n: Nat) -> Real:
    e = p * q / (p + q)
    return sqrt(pi / (p + q)) ** 3 * ((-2 * e) ** n * exp(-e * d))
nUg = dims(4)
def uc(i: Nat) -> Real: ...
def ug(i: Nat) -> Real: ...
def kerU(p: Real, d: Real, n: Nat) -> Real:
    return sum(uc(i) * kerG(abs(ug(i)), p, d, n) for i in range(nUg))
def wc(i: Nat) -> Real:
    return 0.12 if i == 0 else 0.03
def wg(i: Nat) -> Real:
    return 0.006 if i == 0 else 0.0005
def kerW(p: Real, d: Real, n: Nat) -> Real:
    return sum(wc(i) * kerG(wg(i), p, d, n) for i in range(2))
def kerWW(p: Real, d: Real, n: Nat) -> Real:
    return sum(wc(i) * sum(wc(j) * kerG(wg(i) + wg(j), p, d, n) for j in range(2)) for i in range(2))
def nZ(a: Nat) -> Real:
    return 3 if a == 0 else 2
@table(4, 3)
def nX(a: Nat, d: Nat) -> Real:
    return (0.073 if d == 0 else 0.015 if d == 1 else -2.67) if a == 0 else (-0.251 if d == 0 else 0.962 if d == 1 else 0.308) if a == 1 else (0.174 if d == 0 else 1.006 if d == 1 else 2.377) if a == 2 else (-0.033 if d == 0 else -1.99 if d == 1 else 1.32)

def O_dim(i: Nat) -> Nat: ...
O_nG = O_dim(0)
O_nH = O_dim(1)
def O_ga(g: Nat) -> Nat: ...
def O_gb(g: Nat) -> Nat: ...
def O_hg(j: Nat) -> Nat: ...
def O_hl(j: Nat, d: Nat) -> Nat: ...
def O_gL(g: Nat) -> Nat: ...
@table(O_nG)
def O_gp(g: Nat) -> Real:
    return al(O_ga(g)) + al(O_gb(g))
@table(O_nG, 3)
def O_gc(g: Nat, d: Nat) -> Real:
    return (al(O_ga(g)) * sc(O_ga(g), d) + al(O_gb(g)) * sc(O_gb(g), d)) / O_gp(g)
def O_hit(j: Nat, s: Nat, r: Nat, t: Nat, u: Nat, v: Nat) -> Nat:
    return 1 if O_hl(j, 0) == t and (O_hl(j, 1) == u and (O_hl(j, 2) == v and ((O_ga(O_hg(j)) == s and O_gb(O_hg(j)) == r) or (O_ga(O_hg(j)) == r and O_gb(O_hg(j)) == s)))) else 0
O_nE = O_dim(2)
def O_F0(g: Nat, h: Nat, n: Nat) -> Real:
    d = (O_gc(g, 0) - nX(h % 4, 0)) ** 2 + (O_gc(g, 1) - nX(h % 4, 1)) ** 2 + (O_gc(g, 2) - nX(h % 4, 2)) ** 2
    return kerC(O_gp(g), d, n) if h // 4 == 0 else kerW(O_gp(g), d, n) if h // 4 == 1 else kerWW(O_gp(g), d, n)
@table(O_nG, 12, 15)
def O_FT(g: Nat, h: Nat, n: Nat) -> Real:
    return O_F0(g, h, n) if n <= O_gL(g) + 2 else 0
def O_F(g: Nat, h: Nat, n: Nat) -> Real:
    return O_FT(g, h, n) if n <= O_gL(g) + 2 else O_F0(g, h, n)
def O_rr(g: Nat, h: Nat, x: Real, y: Real, z: Real, n: Nat, t: Nat, u: Nat, v: Nat) -> Real:
    return (x * O_rr(g, h, x, y, z, n + 1, t - 1, u, v) if t == 1 else x * O_rr(g, h, x, y, z, n + 1, t - 1, u, v) + (t - 1) * O_rr(g, h, x, y, z, n + 1, t - 2, u, v)) if t > 0 else (y * O_rr(g, h, x, y, z, n + 1, t, u - 1, v) if u == 1 else y * O_rr(g, h, x, y, z, n + 1, t, u - 1, v) + (u - 1) * O_rr(g, h, x, y, z, n + 1, t, u - 2, v)) if u > 0 else (z * O_rr(g, h, x, y, z, n + 1, t, u, v - 1) if v == 1 else z * O_rr(g, h, x, y, z, n + 1, t, u, v - 1) + (v - 1) * O_rr(g, h, x, y, z, n + 1, t, u, v - 2)) if v > 0 else O_F(g, h, n)
def O_K(g: Nat, c: Nat, A: Nat, t: Nat, u: Nat, v: Nat) -> Real:
    return O_rr(g, 4 * c + A, O_gc(g, 0) - nX(A, 0), O_gc(g, 1) - nX(A, 1), O_gc(g, 2) - nX(A, 2), 0, t, u, v)
def O_J(g: Nat, A: Nat, t: Nat, u: Nat, v: Nat) -> Real:
    return O_K(g, 0, A, t, u, v)
def O_Jx(g: Nat, A: Nat, t: Nat, u: Nat, v: Nat) -> Real:
    return (O_gc(g, 0) - nX(A, 0)) * O_J(g, A, t, u, v) + O_J(g, A, t + 1, u, v) / (2 * O_gp(g)) + (0 if t == 0 else t * O_J(g, A, t - 1, u, v))
def O_Jxx(g: Nat, A: Nat, t: Nat, u: Nat, v: Nat) -> Real:
    return (O_gc(g, 0) - nX(A, 0)) * O_Jx(g, A, t, u, v) + O_Jx(g, A, t + 1, u, v) / (2 * O_gp(g)) + (0 if t == 0 else t * O_Jx(g, A, t - 1, u, v))
def O_Jy(g: Nat, A: Nat, t: Nat, u: Nat, v: Nat) -> Real:
    return (O_gc(g, 1) - nX(A, 1)) * O_J(g, A, t, u, v) + O_J(g, A, t, u + 1, v) / (2 * O_gp(g)) + (0 if u == 0 else u * O_J(g, A, t, u - 1, v))
def O_Jyy(g: Nat, A: Nat, t: Nat, u: Nat, v: Nat) -> Real:
    return (O_gc(g, 1) - nX(A, 1)) * O_Jy(g, A, t, u, v) + O_Jy(g, A, t, u + 1, v) / (2 * O_gp(g)) + (0 if u == 0 else u * O_Jy(g, A, t, u - 1, v))
def O_Jz(g: Nat, A: Nat, t: Nat, u: Nat, v: Nat) -> Real:
    return (O_gc(g, 2) - nX(A, 2)) * O_J(g, A, t, u, v) + O_J(g, A, t, u, v + 1) / (2 * O_gp(g)) + (0 if v == 0 else v * O_J(g, A, t, u, v - 1))
def O_Jzz(g: Nat, A: Nat, t: Nat, u: Nat, v: Nat) -> Real:
    return (O_gc(g, 2) - nX(A, 2)) * O_Jz(g, A, t, u, v) + O_Jz(g, A, t, u, v + 1) / (2 * O_gp(g)) + (0 if v == 0 else v * O_Jz(g, A, t, u, v - 1))
def O_H(g: Nat, c: Nat, A: Nat, t: Nat, u: Nat, v: Nat) -> Real:
    return O_K(g, c, A, t, u, v) if c < 3 else O_Jxx(g, A, t, u, v) + O_Jyy(g, A, t, u, v) + O_Jzz(g, A, t, u, v)
@table(O_nH, 4, 4)
def O_V(j: Nat, c: Nat, A: Nat) -> Real:
    return O_H(O_hg(j), c, A, O_hl(j, 0), O_hl(j, 1), O_hl(j, 2))
def te(a: Nat, k: Nat, d: Nat) -> Nat: ...
def O_es(e: Nat) -> Nat: ...
def O_ei(e: Nat) -> Nat: ...
def O_ho(s: Nat, r: Nat) -> Nat: ...
def O_ix(t: Nat, u: Nat, v: Nat) -> Nat: ...
assert all(O_es(te(a, k, d)) == ts(a, k) and O_ei(te(a, k, d)) == tl(a, k, d) for a in range(nA) for k in range(nt(a)) for d in range(3))
assert all(O_hit(O_ho(ts(a, k), ts(b, l)) + O_ix(t, u, v), ts(a, k), ts(b, l), t, u, v) == 1 for a in range(nA) for b in range(nA) for k in range(nt(a)) for l in range(nt(b)) for t in range(tl(a, k, 0) + tl(b, l, 0) + 1) for u in range(tl(a, k, 1) + tl(b, l, 1) + 1) for v in range(tl(a, k, 2) + tl(b, l, 2) + 1))
@table(O_nE, O_nE, 3, 13)
def O_E(e: Nat, f: Nat, d: Nat, t: Nat) -> Real:
    return qm_product(al(O_es(e)), sc(O_es(e), d), O_ei(e), al(O_es(f)), sc(O_es(f), d), O_ei(f), t) if t < O_ei(e) + O_ei(f) + 1 else 0
@table(O_nE, O_nE, 3, 2)
def O_S(e: Nat, f: Nat, d: Nat, t: Nat) -> Real:
    return qm_overlap(al(O_es(e)), sc(O_es(e), d), O_ei(e), al(O_es(f)), sc(O_es(f), d), O_ei(f)) if t == 0 else qm_slopes(al(O_es(e)), sc(O_es(e), d), O_ei(e), al(O_es(f)), sc(O_es(f), d), O_ei(f))
def O_pv(a: Nat, k: Nat, b: Nat, l: Nat, c: Nat, A: Nat) -> Real:
    return sum(O_E(te(a, k, 0), te(b, l, 0), 0, t) * sum(O_E(te(a, k, 1), te(b, l, 1), 1, u) * sum(O_E(te(a, k, 2), te(b, l, 2), 2, v) * O_V(O_ho(ts(a, k), ts(b, l)) + O_ix(t, u, v), c, A) for v in range(tl(a, k, 2) + tl(b, l, 2) + 1)) for u in range(tl(a, k, 1) + tl(b, l, 1) + 1)) for t in range(tl(a, k, 0) + tl(b, l, 0) + 1))
def O_tm(a: Nat, k: Nat) -> Nat: ...
def O_ma(i: Nat) -> Nat: ...
def O_mk(i: Nat) -> Nat: ...
@table(O_dim(3), O_dim(3), 4, 4)
def O_MT(i: Nat, j: Nat, c: Nat, A: Nat) -> Real:
    return O_pv(O_ma(i), O_mk(i), O_ma(j), O_mk(j), c, A) if j <= i + 21 else 0
@table(nA, O_dim(4))
def O_ok(a: Nat, k: Nat) -> Nat:
    b = O_ma(O_tm(a, k))
    l = O_mk(O_tm(a, k))
    return 1 if ts(b, l) == ts(a, k) and te(b, l, 0) == te(a, k, 0) and te(b, l, 1) == te(a, k, 1) and te(b, l, 2) == te(a, k, 2) and tl(b, l, 0) == tl(a, k, 0) and tl(b, l, 1) == tl(a, k, 1) and tl(b, l, 2) == tl(a, k, 2) else 0
def O_pw(a: Nat, k: Nat, b: Nat, l: Nat, c: Nat, A: Nat) -> Real:
    return O_MT(O_tm(a, k), O_tm(b, l), c, A) if O_ok(a, k) == 1 and (O_ok(b, l) == 1 and O_tm(b, l) <= O_tm(a, k) + 21) else O_pv(a, k, b, l, c, A)
@table(nA, nA, 4, 4)
def O_PT(a: Nat, b: Nat, c: Nat, A: Nat) -> Real:
    return sum(tc(a, k) * O_pw(a, k, b, l, c, A) * tc(b, l) for k in range(nt(a)) for l in range(nt(b))) if b <= a else 0
@table(16, nA, nA)
def O_Pot(h: Nat, a: Nat, b: Nat) -> Real:
    return O_PT(a, b, h // 4, h % 4) if b <= a else O_PT(b, a, h // 4, h % 4)
@table(nA, nA)
def Ov(a: Nat, b: Nat) -> Real:
    return sum(tc(a, k) * (O_S(te(a, k, 0), te(b, l, 0), 0, 0) * O_S(te(a, k, 1), te(b, l, 1), 1, 0) * O_S(te(a, k, 2), te(b, l, 2), 2, 0)) * tc(b, l) for k in range(nt(a)) for l in range(nt(b)))
@table(nA, nA)
def Kin(a: Nat, b: Nat) -> Real:
    return sum(tc(a, k) * ((O_S(te(a, k, 0), te(b, l, 0), 0, 1) * O_S(te(a, k, 1), te(b, l, 1), 1, 0) * O_S(te(a, k, 2), te(b, l, 2), 2, 0) + O_S(te(a, k, 0), te(b, l, 0), 0, 0) * O_S(te(a, k, 1), te(b, l, 1), 1, 1) * O_S(te(a, k, 2), te(b, l, 2), 2, 0) + O_S(te(a, k, 0), te(b, l, 0), 0, 0) * O_S(te(a, k, 1), te(b, l, 1), 1, 0) * O_S(te(a, k, 2), te(b, l, 2), 2, 1)) / 2) * tc(b, l) for k in range(nt(a)) for l in range(nt(b)))

def C_dim(i: Nat) -> Nat: ...
C_nG = C_dim(0)
C_nH = C_dim(1)
def C_ga(g: Nat) -> Nat: ...
def C_gb(g: Nat) -> Nat: ...
def C_hg(j: Nat) -> Nat: ...
def C_hl(j: Nat, d: Nat) -> Nat: ...
def C_gL(g: Nat) -> Nat: ...
@table(C_nG)
def C_gp(g: Nat) -> Real:
    return al(C_ga(g)) + al0(C_gb(g))
@table(C_nG, 3)
def C_gc(g: Nat, d: Nat) -> Real:
    return (al(C_ga(g)) * sc(C_ga(g), d) + al0(C_gb(g)) * sc(C_gb(g), d)) / C_gp(g)
def C_hit(j: Nat, s: Nat, r: Nat, t: Nat, u: Nat, v: Nat) -> Nat:
    return 1 if C_hl(j, 0) == t and (C_hl(j, 1) == u and (C_hl(j, 2) == v and ((C_ga(C_hg(j)) == s and C_gb(C_hg(j)) == r)))) else 0
C_nF = C_dim(2)
C_nP = C_dim(3)
C_nE = C_dim(4)
def C_fg(i: Nat) -> Nat: ...
def C_fn(i: Nat) -> Nat: ...
def C_fo(g: Nat) -> Nat: ...
def C_pa(c: Nat) -> Nat: ...
def C_pb(c: Nat) -> Nat: ...
def C_en(c: Nat) -> Nat: ...
def C_ej(c: Nat, e: Nat) -> Nat: ...
def C_F0(g: Nat, h: Nat, n: Nat) -> Real:
    return sqrt(pi / (C_gp(g) + C_gp(h))) ** 3 * kerC(C_gp(g) * C_gp(h) / (C_gp(g) + C_gp(h)), (C_gc(g, 0) - C_gc(h, 0)) ** 2 + (C_gc(g, 1) - C_gc(h, 1)) ** 2 + (C_gc(g, 2) - C_gc(h, 2)) ** 2, n)
@table(C_nF, C_nF)
def C_FT(i: Nat, j: Nat) -> Real:
    return C_F0(C_fg(i), C_fg(j), C_fn(i) + C_fn(j)) if C_fg(j) <= C_fg(i) and (C_fn(j) == 0 or C_fn(i) == C_gL(C_fg(i))) else 0
def C_F1(g: Nat, h: Nat, n: Nat, i: Nat, j: Nat) -> Real:
    return C_FT(i, j) if C_fg(i) == g and (C_fg(j) == h and (C_fn(i) + C_fn(j) == n and (h <= g and (C_fn(j) == 0 or C_fn(i) == C_gL(g))))) else C_F0(g, h, n)
def C_F(g: Nat, h: Nat, n: Nat) -> Real:
    return C_F1(g, h, n, C_fo(g) + min(n, C_gL(g)), C_fo(h) + (n - C_gL(g)))
def C_rr(g: Nat, h: Nat, x: Real, y: Real, z: Real, n: Nat, t: Nat, u: Nat, v: Nat) -> Real:
    return (x * C_rr(g, h, x, y, z, n + 1, t - 1, u, v) if t == 1 else x * C_rr(g, h, x, y, z, n + 1, t - 1, u, v) + (t - 1) * C_rr(g, h, x, y, z, n + 1, t - 2, u, v)) if t > 0 else (y * C_rr(g, h, x, y, z, n + 1, t, u - 1, v) if u == 1 else y * C_rr(g, h, x, y, z, n + 1, t, u - 1, v) + (u - 1) * C_rr(g, h, x, y, z, n + 1, t, u - 2, v)) if u > 0 else (z * C_rr(g, h, x, y, z, n + 1, t, u, v - 1) if v == 1 else z * C_rr(g, h, x, y, z, n + 1, t, u, v - 1) + (v - 1) * C_rr(g, h, x, y, z, n + 1, t, u, v - 2)) if v > 0 else C_F(g, h, n)
def C_R1(i: Nat, j: Nat) -> Real:
    return C_rr(C_hg(i), C_hg(j), C_gc(C_hg(i), 0) - C_gc(C_hg(j), 0), C_gc(C_hg(i), 1) - C_gc(C_hg(j), 1), C_gc(C_hg(i), 2) - C_gc(C_hg(j), 2), 0, C_hl(i, 0) + C_hl(j, 0), C_hl(i, 1) + C_hl(j, 1), C_hl(i, 2) + C_hl(j, 2))
def C_R0(i: Nat, j: Nat) -> Real:
    return C_R1(i, j) if (C_hl(j, 0) + C_hl(j, 1) + C_hl(j, 2)) % 2 == 0 else -C_R1(i, j)
C_RH = (C_nH + 1) // 2
@table(C_RH, C_nH + 1)
def C_RT(a: Nat, b: Nat) -> Real:
    return C_R0(a, b) if b <= a else C_R0(C_nH - 1 - a, C_nH - b)
def C_R(i: Nat, j: Nat) -> Real:
    return (C_RT(C_nH - 1 - i, C_nH - j) if C_RH <= i and i < C_nH else C_RT(i, j)) if j <= i else (C_RT(C_nH - 1 - j, C_nH - i) if C_RH <= j and j < C_nH else C_RT(j, i))
def C_E(a: Nat, b: Nat, k: Nat, l: Nat, d: Nat, t: Nat) -> Real:
    return qm_product(al(ts(a, k)), sc(ts(a, k), d), tl(a, k, d), al0(ts0(b, l)), sc(ts0(b, l), d), tl0(b, l, d), t)
def C_term(a: Nat, b: Nat, k: Nat, l: Nat, t: Nat, u: Nat, v: Nat) -> Real:
    return tc(a, k) * tc0(b, l) * (C_E(a, b, k, l, 0, t) * (C_E(a, b, k, l, 1, u) * C_E(a, b, k, l, 2, v)))
assert all(sum((1 if C_hit(C_ej(c, e), ts(C_pa(c), k), ts0(C_pb(c), l), t, u, v) == 1 else 0) for e in range(C_en(c))) == 1 or C_term(C_pa(c), C_pb(c), k, l, t, u, v) == 0 for c in range(C_nP) for k in range(nt(C_pa(c))) for l in range(nt0(C_pb(c))) for t in range(tl(C_pa(c), k, 0) + tl0(C_pb(c), l, 0) + 1) for u in range(tl(C_pa(c), k, 1) + tl0(C_pb(c), l, 1) + 1) for v in range(tl(C_pa(c), k, 2) + tl0(C_pb(c), l, 2) + 1))
@table(C_nP, C_nE)
def C_ec(c: Nat, e: Nat) -> Real:
    return sum((C_term(C_pa(c), C_pb(c), k, l, t, u, v) if C_hit(C_ej(c, e), ts(C_pa(c), k), ts0(C_pb(c), l), t, u, v) == 1 else 0) for k in range(nt(C_pa(c))) for l in range(nt0(C_pb(c))) for t in range(tl(C_pa(c), k, 0) + tl0(C_pb(c), l, 0) + 1) for u in range(tl(C_pa(c), k, 1) + tl0(C_pb(c), l, 1) + 1) for v in range(tl(C_pa(c), k, 2) + tl0(C_pb(c), l, 2) + 1)) if e < C_en(c) else 0
def C_G0(b: Nat, c: Nat) -> Real:
    return sum(C_ec(b, e) * sum(C_ec(c, f) * C_R(C_ej(b, e), C_ej(c, f)) for f in range(C_en(c))) for e in range(C_en(b)))
C_GH = (C_nP + 1) // 2
@table(C_GH, C_nP + 1)
def C_GT(a: Nat, b: Nat) -> Real:
    return C_G0(a, b) if b <= a else C_G0(C_nP - 1 - a, C_nP - b)
def C_G(i: Nat, j: Nat) -> Real:
    return (C_GT(C_nP - 1 - i, C_nP - j) if C_GH <= i and i < C_nP else C_GT(i, j)) if j <= i else (C_GT(C_nP - 1 - j, C_nP - i) if C_GH <= j and j < C_nP else C_GT(j, i))

ny = dims(5)
n0 = dims(6)
nR = sum(1 for l in range(n0) for k in range(2 * l + 1) for j in range(n0 - l))
def par(i: Nat) -> Real: ...
def OX(i: Nat, a: Nat) -> Real: ...
def OY(i: Nat, a: Nat) -> Real: ...
def OC(i: Nat, l: Nat) -> Real: ...
def OYc(l: Nat, a: Nat) -> Real: ...
def OW(l: Nat, a: Nat) -> Real: ...
def OAB(l: Nat, k: Nat) -> Real: ...
@table(nM, nM)
def OAW(l: Nat, b: Nat) -> Real:
    return sum(OAB(l, k) * OW(k, b) for k in range(nM))
@table(nM, nM)
def OAA(a: Nat, b: Nat) -> Real:
    return sum(OW(l, a) * OAW(l, b) for l in range(nM))
def o_nv(t: Nat) -> Nat:
    return nR if t < 4 else ny
def o_no(t: Nat) -> Nat:
    return 2 if t < 4 else 8
def o_A(t: Nat, j: Nat) -> Nat:
    return (t if t < 4 else (j - 1) // 2) % 4
def o_o(t: Nat, j: Nat) -> Nat:
    return 17 if j == 0 else o_A(t, j) if j % 2 == 1 else 4 + o_A(t, j)
def o_0(t: Nat, j: Nat) -> Nat:
    return 17 if j == 0 else o_A(t, j) if j % 2 == 1 else 8 + o_A(t, j)
def o_1(t: Nat, j: Nat) -> Nat:
    return 16 if j == 0 else 16 if j % 2 == 1 else 4 + o_A(t, j)
def o_2(t: Nat, j: Nat) -> Nat:
    return 18 if j == 0 else 12 + o_A(t, j) if j % 2 == 1 else 16
def o_k(t: Nat, j: Nat) -> Real:
    return (par(0) if j == 0 else -par(1) if j == 1 else 7) if t < 4 else (1 if j == 0 else -nZ(o_A(t, j)) if j % 2 == 1 else 7 * nZ(o_A(t, j)) / 9)
def o_e(t: Nat) -> Real:
    return par(2) if t < 4 else par(4)
def o_mu(t: Nat, j: Nat) -> Real:
    return par(6 + j) if t < 4 else (1 - par(0) - par(6) if j == 0 else nZ(o_A(t, j)) / 9 * (par(1) - 9 - par(7)) if j % 2 == 1 else nZ(o_A(t, j)) / 9 * (par(4) - par(2) - par(8)))
def o_sg(t: Nat) -> Real:
    return 1 if t < 4 else -1
assert nM <= ny and (nM <= nB and (nB <= nA and nB <= C_nP))
assert all(C_pa(a) == a for a in range(nB))
assert 0 < par(0) and (0 < par(1) and 0 < par(3))
assert all(0 < o_mu(t, j) for t in range(5) for j in range(o_no(t) + 1))
o_ka = par(1) / par(0) / (real(n0) + 1)
def o_E(r: Real) -> Real:
    return exp(-par(3) * r ** 2) ** 2
def o_w(r: Real) -> Real:
    return sum(wc(i) * exp(-wg(i) * r ** 2) for i in range(2))
def o_cell(a: Real, b: Real, q: Real) -> Real:
    return par(0) * (2 * par(3) ** 2 * a ** 2 * o_E(b) - (o_ka ** 2 / 2 + 3 * par(3)) * o_E(a)) - par(1) * q + 7 * o_w(b) + par(2)
assert all(0 <= o_cell(real(i) / 1000, (real(i) + 1) / 1000, 2 * par(3) / 1000 if i == 0 else (1 - o_E((real(i) + 1) / 1000)) / (real(i) / 1000)) for i in range(100000))
assert par(0) * ((o_ka ** 2 / 2 + 3 * par(3)) * o_E(100)) + par(1) * (1 / 100) <= par(2)
@table(19, nB, nB)
def o_M(h: Nat, a: Nat, b: Nat) -> Real:
    return O_Pot(h, a, b) if h < 16 else Ov(a, b) if h == 16 else Kin(a, b) if h == 17 else C_G(a, b) / (2 * pi)
o_N = max(nR, ny)
@table(ny, nB)
def o_Yc(l: Nat, a: Nat) -> Real:
    return (OW(l, a) if a < nM else 0) if l < nM else OYc(l - nM, a)
@table(o_N, 5, nB)
def o_X(i: Nat, t: Nat, a: Nat) -> Real:
    return OX(t * nR + i, a) if i < o_nv(t) else 0
def o_Yd(i: Nat, t: Nat, j: Nat, a: Nat) -> Real:
    return OY(2 * t * nR + j * o_nv(t) + i, a)
@table(o_N, 5, 9, nB)
def o_Y(i: Nat, t: Nat, j: Nat, a: Nat) -> Real:
    return ((sum(OC(t * nR + i, l) * o_Yc(l, a) for l in range(ny)) - sum(o_k(t, l + 1) * o_Yd(i, t, l, a) for l in range(o_no(t))) - o_e(t) * o_X(i, t, a)) / o_k(t, 0) if j == 0 else o_Yd(i, t, j - 1, a)) if i < o_nv(t) and j < o_no(t) + 1 else 0
@table(nB, 5, nB)
def o_MM(a: Nat, t: Nat, b: Nat) -> Real:
    return sum(o_k(t, j) ** 2 / o_mu(t, j) * o_M(o_0(t, j), a, b) for j in range(o_no(t) + 1)) + o_sg(t) * (sum(o_k(t, j) * o_M(o_o(t, j), a, b) for j in range(o_no(t) + 1)) + o_e(t) * o_M(16, a, b))
@table(o_N, 5, nB)
def o_ZX(i: Nat, t: Nat, a: Nat) -> Real:
    return 2 * sum(o_MM(a, t, b) * o_X(i, t, b) for b in range(a)) + o_MM(a, t, a) * o_X(i, t, a) if i < o_nv(t) else 0
@table(o_N, 5, nB)
def o_SX(i: Nat, t: Nat, a: Nat) -> Real:
    return sum(o_M(16, a, b) * o_X(i, t, b) for b in range(nB)) if i < o_nv(t) else 0
@table(o_N, 5, 9, nB)
def o_ZY(i: Nat, t: Nat, j: Nat, a: Nat) -> Real:
    h2 = o_2(t, j)
    h1 = o_1(t, j)
    return 2 * sum(o_M(h2, a, b) * o_Y(i, t, j, b) for b in range(a)) + o_M(h2, a, a) * o_Y(i, t, j, a) - 2 * (o_SX(i, t, a) if h1 == 16 else sum(o_M(h1, a, b) * o_X(i, t, b) for b in range(nB))) if i < o_nv(t) and j < o_no(t) + 1 else 0
@table(o_N, 5, o_N)
def o_RR(i: Nat, t: Nat, l: Nat) -> Real:
    return sum(o_X(i, t, a) * o_ZX(l, t, a) for a in range(nB)) + sum(o_k(t, j) ** 2 / o_mu(t, j) * sum(o_Y(i, t, j, a) * o_ZY(l, t, j, a) for a in range(nB)) for j in range(o_no(t) + 1)) if i < o_nv(t) and l < o_nv(t) else 0
assert all(psd(nR, lambda i, l: -o_RR(i, t, l) - (1.000001 if i == l else 0)) for t in range(4))
@table(ny, ny)
def o_J(l: Nat, i: Nat) -> Real:
    return (1 if l == i else 0) - sum(o_Yc(l, a) * o_SX(i, 4, a) for a in range(nB))
@table(4 * nR + ny, ny)
def o_CJ(i: Nat, k: Nat) -> Real:
    return sum(OC(i, l) * o_J(l, k) for l in range(ny))
@table(ny, ny)
def o_A2(l: Nat, k: Nat) -> Real:
    return 2 * o_CJ(4 * nR + l, k) - o_RR(l, 4, k) - sum(nZ(t) / 9 * sum(o_CJ(t * nR + i, l) * o_CJ(t * nR + i, k) for i in range(nR)) for t in range(4))
assert psd(ny, lambda l, k: o_A2(l, k) - (OAB(l, k) if l < nM and k < nM else 0))

def pw_r(i: Nat) -> Real:
    return abs(0.01 * (exp(real(i) * par(9)) - 1))
def pw_u(s: Real, d: Real) -> Real:
    @table(nUg)
    def e(i: Nat) -> Real:
        return exp(-abs(ug(i)) * s)
    return sum(uc(i) * e(i) for i in range(nUg)) - d * abs(sum(uc(i) * abs(ug(i)) * e(i) for i in range(nUg))) - d ** 2 * sum(abs(uc(i)) * abs(ug(i)) ** 2 * e(i) for i in range(nUg))
def pw_ok(u: Real, v: Real) -> Real:
    return min(u - 0.000001, u * v - 1)
assert all(0 <= pw_ok(pw_u(pw_r(i) ** 2, pw_r(i + 1) ** 2 - pw_r(i) ** 2), 1 / pw_r(i + 1) + par(5) - o_w(pw_r(i))) for i in range(dims(7)))
assert 0 <= pw_ok(sum((uc(i) if ug(i) == 0 else -abs(uc(i)) * exp(-abs(ug(i)) * pw_r(dims(7)) ** 2)) for i in range(nUg)), par(5) - o_w(pw_r(dims(7))))
def nD(a: Nat, b: Nat) -> Real:
    return sqrt(sum((nX(a, k) - nX(b, k)) ** 2 for k in range(3)))
ENUC = sum(nZ(a) * nZ(b) / nD(a, b) for a in range(4) for b in range(a))
K0 = ENUC - 21 * par(5) - 7 * par(4) - 7 * o_w(0) / 2 - sum(7 * nZ(a) / 9 * o_w(0 if a == b else nD(a, b)) * (7 * nZ(b) / 9) for a in range(4) for b in range(4)) / 2

def U_dim(i: Nat) -> Nat: ...
U_nG = U_dim(0)
U_nH = U_dim(1)
def U_ga(g: Nat) -> Nat: ...
def U_gb(g: Nat) -> Nat: ...
def U_hg(j: Nat) -> Nat: ...
def U_hl(j: Nat, d: Nat) -> Nat: ...
def U_gL(g: Nat) -> Nat: ...
@table(U_nG)
def U_gp(g: Nat) -> Real:
    return al(U_ga(g)) + al(U_gb(g))
@table(U_nG, 3)
def U_gc(g: Nat, d: Nat) -> Real:
    return (al(U_ga(g)) * sc(U_ga(g), d) + al(U_gb(g)) * sc(U_gb(g), d)) / U_gp(g)
def U_hit(j: Nat, s: Nat, r: Nat, t: Nat, u: Nat, v: Nat) -> Nat:
    return 1 if U_hl(j, 0) == t and (U_hl(j, 1) == u and (U_hl(j, 2) == v and ((U_ga(U_hg(j)) == s and U_gb(U_hg(j)) == r) or (U_ga(U_hg(j)) == r and U_gb(U_hg(j)) == s)))) else 0
U_nF = U_dim(2)
U_nP = U_dim(3)
U_nE = U_dim(4)
def U_fg(i: Nat) -> Nat: ...
def U_fn(i: Nat) -> Nat: ...
def U_fo(g: Nat) -> Nat: ...
def U_pa(c: Nat) -> Nat: ...
def U_pb(c: Nat) -> Nat: ...
def U_en(c: Nat) -> Nat: ...
def U_ej(c: Nat, e: Nat) -> Nat: ...
def U_F0(g: Nat, h: Nat, n: Nat) -> Real:
    return sqrt(pi / (U_gp(g) + U_gp(h))) ** 3 * kerC(U_gp(g) * U_gp(h) / (U_gp(g) + U_gp(h)), (U_gc(g, 0) - U_gc(h, 0)) ** 2 + (U_gc(g, 1) - U_gc(h, 1)) ** 2 + (U_gc(g, 2) - U_gc(h, 2)) ** 2, n)
@table(U_nF, U_nF)
def U_FT(i: Nat, j: Nat) -> Real:
    return U_F0(U_fg(i), U_fg(j), U_fn(i) + U_fn(j)) if U_fg(j) <= U_fg(i) and (U_fn(j) == 0 or U_fn(i) == U_gL(U_fg(i))) else 0
def U_F1(g: Nat, h: Nat, n: Nat, i: Nat, j: Nat) -> Real:
    return U_FT(i, j) if U_fg(i) == g and (U_fg(j) == h and (U_fn(i) + U_fn(j) == n and (h <= g and (U_fn(j) == 0 or U_fn(i) == U_gL(g))))) else U_F0(g, h, n)
def U_F(g: Nat, h: Nat, n: Nat) -> Real:
    return U_F1(g, h, n, U_fo(g) + min(n, U_gL(g)), U_fo(h) + (n - U_gL(g)))
def U_rr(g: Nat, h: Nat, x: Real, y: Real, z: Real, n: Nat, t: Nat, u: Nat, v: Nat) -> Real:
    return (x * U_rr(g, h, x, y, z, n + 1, t - 1, u, v) if t == 1 else x * U_rr(g, h, x, y, z, n + 1, t - 1, u, v) + (t - 1) * U_rr(g, h, x, y, z, n + 1, t - 2, u, v)) if t > 0 else (y * U_rr(g, h, x, y, z, n + 1, t, u - 1, v) if u == 1 else y * U_rr(g, h, x, y, z, n + 1, t, u - 1, v) + (u - 1) * U_rr(g, h, x, y, z, n + 1, t, u - 2, v)) if u > 0 else (z * U_rr(g, h, x, y, z, n + 1, t, u, v - 1) if v == 1 else z * U_rr(g, h, x, y, z, n + 1, t, u, v - 1) + (v - 1) * U_rr(g, h, x, y, z, n + 1, t, u, v - 2)) if v > 0 else U_F(g, h, n)
def U_R1(i: Nat, j: Nat) -> Real:
    return U_rr(U_hg(i), U_hg(j), U_gc(U_hg(i), 0) - U_gc(U_hg(j), 0), U_gc(U_hg(i), 1) - U_gc(U_hg(j), 1), U_gc(U_hg(i), 2) - U_gc(U_hg(j), 2), 0, U_hl(i, 0) + U_hl(j, 0), U_hl(i, 1) + U_hl(j, 1), U_hl(i, 2) + U_hl(j, 2))
def U_R0(i: Nat, j: Nat) -> Real:
    return U_R1(i, j) if (U_hl(j, 0) + U_hl(j, 1) + U_hl(j, 2)) % 2 == 0 else -U_R1(i, j)
U_RH = (U_nH + 1) // 2
@table(U_RH, U_nH + 1)
def U_RT(a: Nat, b: Nat) -> Real:
    return U_R0(a, b) if b <= a else U_R0(U_nH - 1 - a, U_nH - b)
def U_R(i: Nat, j: Nat) -> Real:
    return (U_RT(U_nH - 1 - i, U_nH - j) if U_RH <= i and i < U_nH else U_RT(i, j)) if j <= i else (U_RT(U_nH - 1 - j, U_nH - i) if U_RH <= j and j < U_nH else U_RT(j, i))
def U_E(a: Nat, b: Nat, k: Nat, l: Nat, d: Nat, t: Nat) -> Real:
    return qm_product(al(ts(a, k)), sc(ts(a, k), d), tl(a, k, d), al(ts(b, l)), sc(ts(b, l), d), tl(b, l, d), t)
def U_term(a: Nat, b: Nat, k: Nat, l: Nat, t: Nat, u: Nat, v: Nat) -> Real:
    return tc(a, k) * tc(b, l) * (U_E(a, b, k, l, 0, t) * (U_E(a, b, k, l, 1, u) * U_E(a, b, k, l, 2, v)))
assert all(sum((1 if U_hit(U_ej(c, e), ts(U_pa(c), k), ts(U_pb(c), l), t, u, v) == 1 else 0) for e in range(U_en(c))) == 1 or U_term(U_pa(c), U_pb(c), k, l, t, u, v) == 0 for c in range(U_nP) for k in range(nt(U_pa(c))) for l in range(nt(U_pb(c))) for t in range(tl(U_pa(c), k, 0) + tl(U_pb(c), l, 0) + 1) for u in range(tl(U_pa(c), k, 1) + tl(U_pb(c), l, 1) + 1) for v in range(tl(U_pa(c), k, 2) + tl(U_pb(c), l, 2) + 1))
@table(U_nP, U_nE)
def U_ec(c: Nat, e: Nat) -> Real:
    return sum((U_term(U_pa(c), U_pb(c), k, l, t, u, v) if U_hit(U_ej(c, e), ts(U_pa(c), k), ts(U_pb(c), l), t, u, v) == 1 else 0) for k in range(nt(U_pa(c))) for l in range(nt(U_pb(c))) for t in range(tl(U_pa(c), k, 0) + tl(U_pb(c), l, 0) + 1) for u in range(tl(U_pa(c), k, 1) + tl(U_pb(c), l, 1) + 1) for v in range(tl(U_pa(c), k, 2) + tl(U_pb(c), l, 2) + 1)) if e < U_en(c) else 0
def U_G0(b: Nat, c: Nat) -> Real:
    return sum(U_ec(b, e) * sum(U_ec(c, f) * U_R(U_ej(b, e), U_ej(c, f)) for f in range(U_en(c))) for e in range(U_en(b)))
def U_vc(i: Nat) -> Nat: ...
def U_hv(c: Nat) -> Nat: ...
@table(U_dim(5), U_nH)
def U_HT(i: Nat, j: Nat) -> Real:
    c = U_vc(i)
    return sum(U_ec(c, f) * U_R(j, U_ej(c, f)) for f in range(U_en(c)))
def U_G1(b: Nat, c: Nat) -> Real:
    i = U_hv(c)
    return sum(U_ec(b, e) * U_HT(i, U_ej(b, e)) for e in range(U_en(b))) if U_vc(i) == c else U_G0(b, c)
def U_G2(b: Nat, c: Nat) -> Real:
    return U_G1(b, c) if U_en(b) <= U_en(c) else U_G1(c, b)
U_GH = (U_nP + 1) // 2
@table(U_GH, U_nP + 1)
def U_GT(a: Nat, b: Nat) -> Real:
    return U_G2(a, b) if b <= a else U_G2(U_nP - 1 - a, U_nP - b)
def U_G(i: Nat, j: Nat) -> Real:
    return (U_GT(U_nP - 1 - i, U_nP - j) if U_GH <= i and i < U_nP else U_GT(i, j)) if j <= i else (U_GT(U_nP - 1 - j, U_nP - i) if U_GH <= j and j < U_nP else U_GT(j, i))

def pm(k: Nat, i: Nat) -> Nat: ...
def pinv(c: Nat) -> Nat: ...
@table(7)
def p7(i: Nat) -> Nat:
    return 7 ** i
nU = nA - nB
@table(nU, nU)
def upix(a: Nat, b: Nat) -> Nat:
    return a * (a + 1) // 2 + b if b <= a else b * (b + 1) // 2 + a
def ua(c: Nat) -> Nat:
    return U_pa(c) - nB
def ub(c: Nat) -> Nat:
    return U_pb(c) - nB
assert all(pm(k, i) < 7 and (i == j or pm(k, i) != pm(k, j)) for k in range(5040) for i in range(7) for j in range(7))
assert all(pinv(sum(pm(k, i) * p7(i) for i in range(7))) == k for k in range(5040))
assert all(pm(6 * a + b, i) == pm(6 * a, i) for a in range(840) for b in range(6) for i in range(4))
assert all(upix(a, b) < U_nP and (U_pa(upix(a, b)) == nB + a and U_pb(upix(a, b)) == nB + b) for a in range(nU) for b in range(a + 1))
def psw(k: Nat, i: Nat, j: Nat) -> Nat:
    return pinv(sum(pm(k, j if l == i else (i if l == j else l)) * p7(l) for l in range(7)))
def pmul(k: Nat, a: Nat) -> Nat:
    return pinv(sum(pm(k, pm(a, l)) * p7(l) for l in range(7)))
@table(nU, nU)
def uh(p: Nat, q: Nat) -> Real:
    return Kin(nB + p, nB + q) - sum(nZ(A) * O_Pot(4 * 0 + A, nB + p, nB + q) for A in range(4))

def a_dim(i: Nat) -> Nat: ...
def a_y(k: Nat) -> Real: ...
def a_C(i: Nat, p: Nat) -> Real: ...
def a_t(D: Nat, i: Nat) -> Nat: ...
def a_c(D: Nat) -> Real: ...
a_m = a_dim(0)
a_n = a_dim(1)
a_p = a_m * (a_m + 1) // 2
@table(a_m, nU)
def a_SC(i: Nat, p: Nat) -> Real:
    return sum(Ov(nB + p, nB + q) * a_C(i, q) for q in range(nU))
@table(a_m, a_m)
def a_W(i: Nat, j: Nat) -> Real:
    return sum(a_C(j, p) * a_SC(i, p) for p in range(nU)) - sum(a_W(k, j) * a_W(k, i) / a_W(k, k) for k in range(i))
@table(a_m, nU)
def a_U(i: Nat, p: Nat) -> Real:
    return (a_C(i, p) - sum(a_W(k, i) / sqrt(a_W(k, k)) * a_U(k, p) for k in range(i))) / sqrt(a_W(i, i))
assert all(0 < a_W(i, i) for i in range(a_m))
assert a_m <= nU
assert all(a_t(D, i) < a_m for D in range(a_n) for i in range(7))
assert all(i == j or (i < 4 and 4 <= j) or (j < 4 and 4 <= i) or a_y(psw(k, i, j)) == -a_y(k) for k in range(5040) for i in range(7) for j in range(7))
assert all(j < 4 or a_y(k) == sum((a_y(psw(k, i, j)) if i < 4 else 0) for i in range(7)) for k in range(5040) for j in range(7))
@table(a_m, nU)
def a_h1(j: Nat, p: Nat) -> Real:
    return sum(uh(p, q) * a_U(j, q) for q in range(nU))
@table(a_m, a_m)
def a_h(i: Nat, j: Nat) -> Real:
    return sum(a_U(i, p) * a_h1(j, p) for p in range(nU))
@table(U_nP, a_m, nU)
def a_T1(x: Nat, l: Nat, r: Nat) -> Real:
    return sum(U_G(x, upix(r, s)) * a_U(l, s) for s in range(nU))
@table(a_p, U_nP)
def a_T2(z: Nat, x: Nat) -> Real:
    k = ua(z)
    l = ub(z)
    return sum(a_U(k, r) * a_T1(x, l, r) for r in range(nU))
@table(a_p, a_m, nU)
def a_T3(z: Nat, j: Nat, p: Nat) -> Real:
    return sum(a_U(j, q) * a_T2(z, upix(p, q)) for q in range(nU)) if j <= ub(z) else 0
@table(a_p, a_p)
def a_T5(z: Nat, y: Nat) -> Real:
    i = ua(y)
    j = ub(y)
    return sum(a_U(i, p) * a_T3(z, j, p) for p in range(nU)) if j <= ub(z) else 0
def a_T4(z: Nat, y: Nat) -> Real:
    return a_T5(z, y) if ub(y) <= ub(z) else a_T5(y, z)
@table(5040)
def a_u(k: Nat) -> Real:
    return sum(a_y(a) * a_y(pmul(k, a)) for a in range(5040))
@table(a_n, a_m)
def a_oc(D: Nat, p: Nat) -> Nat:
    return sum((1 if a_t(D, i) == p else 0) for i in range(7))
def a_d(D: Nat, E: Nat, k: Nat, i: Nat) -> Nat:
    return 0 if a_t(D, i) == a_t(E, pm(k, i)) else 1
def a_ms(D: Nat, E: Nat, k: Nat, n: Nat) -> Nat:
    return sum(a_d(D, E, k, i) for i in range(n))
def a_el(w: Nat, D: Nat, E: Nat, k: Nat) -> Real:
    m = a_ms(D, E, k, 7)
    return ((1 if w == 0 else ENUC) if m == 0 else 0) + sum((real(w) * a_h(a_t(D, i), a_t(E, pm(k, i))) if m == a_d(D, E, k, i) else 0) for i in range(7)) + sum((real(w) * a_T4(upix(a_t(D, j), a_t(E, pm(k, j))), upix(a_t(D, i), a_t(E, pm(k, i)))) if j != i and m == a_d(D, E, k, i) + a_d(D, E, k, j) else 0) for i in range(7) for j in range(7)) / 2
def a_H(w: Nat, D: Nat, E: Nat) -> Real:
    return 0 if sum(min(a_oc(D, p), a_oc(E, p)) for p in range(a_m)) + 2 * w < 7 else sum((0 if 2 * w < a_ms(D, E, 6 * a, 4) else sum((0 if 2 * w < a_ms(D, E, 6 * a + b, 7) else a_u(6 * a + b) * a_el(w, D, E, 6 * a + b)) for b in range(6))) for a in range(840))
def a_tot(w: Nat) -> Real:
    return sum(a_c(D) * (a_H(w, D, D) * a_c(D) + 2 * sum(a_H(w, D, E) * a_c(E) for E in range(D))) for D in range(a_n))
a_N = a_tot(0)
a_E = a_tot(1) / a_N
assert 0 < a_N

def b_dim(i: Nat) -> Nat: ...
def b_y(k: Nat) -> Real: ...
def b_C(i: Nat, p: Nat) -> Real: ...
def b_t(D: Nat, i: Nat) -> Nat: ...
def b_c(D: Nat) -> Real: ...
b_m = b_dim(0)
b_n = b_dim(1)
b_p = b_m * (b_m + 1) // 2
@table(b_m, nU)
def b_SC(i: Nat, p: Nat) -> Real:
    return sum(Ov(nB + p, nB + q) * b_C(i, q) for q in range(nU))
@table(b_m, b_m)
def b_W(i: Nat, j: Nat) -> Real:
    return sum(b_C(j, p) * b_SC(i, p) for p in range(nU)) - sum(b_W(k, j) * b_W(k, i) / b_W(k, k) for k in range(i))
@table(b_m, nU)
def b_U(i: Nat, p: Nat) -> Real:
    return (b_C(i, p) - sum(b_W(k, i) / sqrt(b_W(k, k)) * b_U(k, p) for k in range(i))) / sqrt(b_W(i, i))
assert all(0 < b_W(i, i) for i in range(b_m))
assert b_m <= nU
assert all(b_t(D, i) < b_m for D in range(b_n) for i in range(7))
assert all(i == j or (i < 5 and 5 <= j) or (j < 5 and 5 <= i) or b_y(psw(k, i, j)) == -b_y(k) for k in range(5040) for i in range(7) for j in range(7))
assert all(j < 5 or b_y(k) == sum((b_y(psw(k, i, j)) if i < 5 else 0) for i in range(7)) for k in range(5040) for j in range(7))
@table(b_m, nU)
def b_h1(j: Nat, p: Nat) -> Real:
    return sum(uh(p, q) * b_U(j, q) for q in range(nU))
@table(b_m, b_m)
def b_h(i: Nat, j: Nat) -> Real:
    return sum(b_U(i, p) * b_h1(j, p) for p in range(nU))
@table(U_nP, b_m, nU)
def b_T1(x: Nat, l: Nat, r: Nat) -> Real:
    return sum(U_G(x, upix(r, s)) * b_U(l, s) for s in range(nU))
@table(b_p, U_nP)
def b_T2(z: Nat, x: Nat) -> Real:
    k = ua(z)
    l = ub(z)
    return sum(b_U(k, r) * b_T1(x, l, r) for r in range(nU))
@table(b_p, b_m, nU)
def b_T3(z: Nat, j: Nat, p: Nat) -> Real:
    return sum(b_U(j, q) * b_T2(z, upix(p, q)) for q in range(nU)) if j <= ub(z) else 0
@table(b_p, b_p)
def b_T5(z: Nat, y: Nat) -> Real:
    i = ua(y)
    j = ub(y)
    return sum(b_U(i, p) * b_T3(z, j, p) for p in range(nU)) if j <= ub(z) else 0
def b_T4(z: Nat, y: Nat) -> Real:
    return b_T5(z, y) if ub(y) <= ub(z) else b_T5(y, z)
@table(5040)
def b_u(k: Nat) -> Real:
    return sum(b_y(a) * b_y(pmul(k, a)) for a in range(5040))
@table(b_n, b_m)
def b_oc(D: Nat, p: Nat) -> Nat:
    return sum((1 if b_t(D, i) == p else 0) for i in range(7))
def b_d(D: Nat, E: Nat, k: Nat, i: Nat) -> Nat:
    return 0 if b_t(D, i) == b_t(E, pm(k, i)) else 1
def b_ms(D: Nat, E: Nat, k: Nat, n: Nat) -> Nat:
    return sum(b_d(D, E, k, i) for i in range(n))
def b_el(w: Nat, D: Nat, E: Nat, k: Nat) -> Real:
    m = b_ms(D, E, k, 7)
    return ((1 if w == 0 else ENUC) if m == 0 else 0) + sum((real(w) * b_h(b_t(D, i), b_t(E, pm(k, i))) if m == b_d(D, E, k, i) else 0) for i in range(7)) + sum((real(w) * b_T4(upix(b_t(D, j), b_t(E, pm(k, j))), upix(b_t(D, i), b_t(E, pm(k, i)))) if j != i and m == b_d(D, E, k, i) + b_d(D, E, k, j) else 0) for i in range(7) for j in range(7)) / 2
def b_H(w: Nat, D: Nat, E: Nat) -> Real:
    return 0 if sum(min(b_oc(D, p), b_oc(E, p)) for p in range(b_m)) + 2 * w < 7 else sum((0 if 2 * w < b_ms(D, E, 6 * a, 4) else sum((0 if 2 * w < b_ms(D, E, 6 * a + b, 7) else b_u(6 * a + b) * b_el(w, D, E, 6 * a + b)) for b in range(6))) for a in range(840))
def b_tot(w: Nat) -> Real:
    return sum(b_c(D) * (b_H(w, D, D) * b_c(D) + 2 * sum(b_H(w, D, E) * b_c(E) for E in range(D))) for D in range(b_n))
b_N = b_tot(0)
b_E = b_tot(1) / b_N
assert 0 < b_N

@table(nUg)
def uga(i: Nat) -> Real:
    return abs(ug(i))
@table(nUg, 16)
def ucn(i: Nat, n: Nat) -> Real:
    return uc(i) * sqrt(pi) ** 3 * (-2 * uga(i)) ** n
def kerT(i: Nat, r: Real, x: Real, n: Nat) -> Real:
    return ucn(i, n) * exp(x * uga(i) * r) * (sqrt(r) * r if n == 0 else sqrt(r) * r * r if n == 1 else sqrt(r) * r ** (n + 1))
def kerV(p: Real, d: Real, n: Nat) -> Real:
    x = -(p * d)
    return p ** n * sum(kerT(i, 1 / (p + uga(i)), x, n) for i in range(nUg))
def P_dim(i: Nat) -> Nat: ...
P_nG = P_dim(0)
P_nH = P_dim(1)
def P_ga(g: Nat) -> Nat: ...
def P_gb(g: Nat) -> Nat: ...
def P_hg(j: Nat) -> Nat: ...
def P_hl(j: Nat, d: Nat) -> Nat: ...
def P_gL(g: Nat) -> Nat: ...
@table(P_nG)
def P_gp(g: Nat) -> Real:
    return al(P_ga(g)) + al(P_gb(g))
@table(P_nG, 3)
def P_gc(g: Nat, d: Nat) -> Real:
    return (al(P_ga(g)) * sc(P_ga(g), d) + al(P_gb(g)) * sc(P_gb(g), d)) / P_gp(g)
def P_hit(j: Nat, s: Nat, r: Nat, t: Nat, u: Nat, v: Nat) -> Nat:
    return 1 if P_hl(j, 0) == t and (P_hl(j, 1) == u and (P_hl(j, 2) == v and ((P_ga(P_hg(j)) == s and P_gb(P_hg(j)) == r) or (P_ga(P_hg(j)) == r and P_gb(P_hg(j)) == s)))) else 0
P_nF = P_dim(2)
P_nP = P_dim(3)
P_nE = P_dim(4)
def P_fg(i: Nat) -> Nat: ...
def P_fn(i: Nat) -> Nat: ...
def P_fo(g: Nat) -> Nat: ...
def P_pa(c: Nat) -> Nat: ...
def P_pb(c: Nat) -> Nat: ...
def P_en(c: Nat) -> Nat: ...
def P_ej(c: Nat, e: Nat) -> Nat: ...
def P_F0(g: Nat, h: Nat, n: Nat) -> Real:
    return sqrt(pi / (P_gp(g) + P_gp(h))) ** 3 * kerV(P_gp(g) * P_gp(h) / (P_gp(g) + P_gp(h)), (P_gc(g, 0) - P_gc(h, 0)) ** 2 + (P_gc(g, 1) - P_gc(h, 1)) ** 2 + (P_gc(g, 2) - P_gc(h, 2)) ** 2, n)
@table(P_nF, P_nF)
def P_FT(i: Nat, j: Nat) -> Real:
    return P_F0(P_fg(i), P_fg(j), P_fn(i) + P_fn(j)) if P_fg(j) <= P_fg(i) and (P_fn(j) == 0 or P_fn(i) == P_gL(P_fg(i))) else 0
def P_F1(g: Nat, h: Nat, n: Nat, i: Nat, j: Nat) -> Real:
    return P_FT(i, j) if P_fg(i) == g and (P_fg(j) == h and (P_fn(i) + P_fn(j) == n and (h <= g and (P_fn(j) == 0 or P_fn(i) == P_gL(g))))) else P_F0(g, h, n)
def P_F(g: Nat, h: Nat, n: Nat) -> Real:
    return P_F1(g, h, n, P_fo(g) + min(n, P_gL(g)), P_fo(h) + (n - P_gL(g)))
def P_rr(g: Nat, h: Nat, x: Real, y: Real, z: Real, n: Nat, t: Nat, u: Nat, v: Nat) -> Real:
    return (x * P_rr(g, h, x, y, z, n + 1, t - 1, u, v) if t == 1 else x * P_rr(g, h, x, y, z, n + 1, t - 1, u, v) + (t - 1) * P_rr(g, h, x, y, z, n + 1, t - 2, u, v)) if t > 0 else (y * P_rr(g, h, x, y, z, n + 1, t, u - 1, v) if u == 1 else y * P_rr(g, h, x, y, z, n + 1, t, u - 1, v) + (u - 1) * P_rr(g, h, x, y, z, n + 1, t, u - 2, v)) if u > 0 else (z * P_rr(g, h, x, y, z, n + 1, t, u, v - 1) if v == 1 else z * P_rr(g, h, x, y, z, n + 1, t, u, v - 1) + (v - 1) * P_rr(g, h, x, y, z, n + 1, t, u, v - 2)) if v > 0 else P_F(g, h, n)
def P_R1(i: Nat, j: Nat) -> Real:
    return P_rr(P_hg(i), P_hg(j), P_gc(P_hg(i), 0) - P_gc(P_hg(j), 0), P_gc(P_hg(i), 1) - P_gc(P_hg(j), 1), P_gc(P_hg(i), 2) - P_gc(P_hg(j), 2), 0, P_hl(i, 0) + P_hl(j, 0), P_hl(i, 1) + P_hl(j, 1), P_hl(i, 2) + P_hl(j, 2))
def P_R0(i: Nat, j: Nat) -> Real:
    return P_R1(i, j) if (P_hl(j, 0) + P_hl(j, 1) + P_hl(j, 2)) % 2 == 0 else -P_R1(i, j)
P_RH = (P_nH + 1) // 2
@table(P_RH, P_nH + 1)
def P_RT(a: Nat, b: Nat) -> Real:
    return P_R0(a, b) if b <= a else P_R0(P_nH - 1 - a, P_nH - b)
def P_R(i: Nat, j: Nat) -> Real:
    return (P_RT(P_nH - 1 - i, P_nH - j) if P_RH <= i and i < P_nH else P_RT(i, j)) if j <= i else (P_RT(P_nH - 1 - j, P_nH - i) if P_RH <= j and j < P_nH else P_RT(j, i))
def P_E(a: Nat, b: Nat, k: Nat, l: Nat, d: Nat, t: Nat) -> Real:
    return qm_product(al(ts(a, k)), sc(ts(a, k), d), tl(a, k, d), al(ts(b, l)), sc(ts(b, l), d), tl(b, l, d), t)
def P_term(a: Nat, b: Nat, k: Nat, l: Nat, t: Nat, u: Nat, v: Nat) -> Real:
    return tc(a, k) * tc(b, l) * (P_E(a, b, k, l, 0, t) * (P_E(a, b, k, l, 1, u) * P_E(a, b, k, l, 2, v)))
assert all(sum((1 if P_hit(P_ej(c, e), ts(P_pa(c), k), ts(P_pb(c), l), t, u, v) == 1 else 0) for e in range(P_en(c))) == 1 or P_term(P_pa(c), P_pb(c), k, l, t, u, v) == 0 for c in range(P_nP) for k in range(nt(P_pa(c))) for l in range(nt(P_pb(c))) for t in range(tl(P_pa(c), k, 0) + tl(P_pb(c), l, 0) + 1) for u in range(tl(P_pa(c), k, 1) + tl(P_pb(c), l, 1) + 1) for v in range(tl(P_pa(c), k, 2) + tl(P_pb(c), l, 2) + 1))
@table(P_nP, P_nE)
def P_ec(c: Nat, e: Nat) -> Real:
    return sum((P_term(P_pa(c), P_pb(c), k, l, t, u, v) if P_hit(P_ej(c, e), ts(P_pa(c), k), ts(P_pb(c), l), t, u, v) == 1 else 0) for k in range(nt(P_pa(c))) for l in range(nt(P_pb(c))) for t in range(tl(P_pa(c), k, 0) + tl(P_pb(c), l, 0) + 1) for u in range(tl(P_pa(c), k, 1) + tl(P_pb(c), l, 1) + 1) for v in range(tl(P_pa(c), k, 2) + tl(P_pb(c), l, 2) + 1)) if e < P_en(c) else 0
def P_G0(b: Nat, c: Nat) -> Real:
    return sum(P_ec(b, e) * sum(P_ec(c, f) * P_R(P_ej(b, e), P_ej(c, f)) for f in range(P_en(c))) for e in range(P_en(b)))
def P_vc(i: Nat) -> Nat: ...
def P_hv(c: Nat) -> Nat: ...
@table(P_dim(5), P_nH)
def P_HT(i: Nat, j: Nat) -> Real:
    c = P_vc(i)
    return sum(P_ec(c, f) * P_R(j, P_ej(c, f)) for f in range(P_en(c)))
def P_G1(b: Nat, c: Nat) -> Real:
    i = P_hv(c)
    return sum(P_ec(b, e) * P_HT(i, P_ej(b, e)) for e in range(P_en(b))) if P_vc(i) == c else P_G0(b, c)
def P_G2(b: Nat, c: Nat) -> Real:
    return P_G1(b, c) if P_en(b) <= P_en(c) else P_G1(c, b)
P_GH = (P_nP + 1) // 2
@table(P_GH, P_nP + 1)
def P_GT(a: Nat, b: Nat) -> Real:
    return P_G2(a, b) if b <= a else P_G2(P_nP - 1 - a, P_nP - b)
def P_G(i: Nat, j: Nat) -> Real:
    return (P_GT(P_nP - 1 - i, P_nP - j) if P_GH <= i and i < P_nP else P_GT(i, j)) if j <= i else (P_GT(P_nP - 1 - j, P_nP - i) if P_GH <= j and j < P_nP else P_GT(j, i))

m1 = 20
@table(nM, nM)
def pix(a: Nat, b: Nat) -> Nat:
    return a * (a + 1) // 2 + b if b <= a else b * (b + 1) // 2 + a
assert all(pix(a, b) < P_nP and (P_pa(pix(a, b)) == a and P_pb(pix(a, b)) == b) for a in range(nM) for b in range(a + 1))
def sig(c: Nat) -> Real:
    return -1 if c == 0 else 1
def dl(a: Nat, b: Nat) -> Real:
    return 1 if a == b else 0
def oc(j: Nat, P: Nat) -> Real:
    return 1 if P // nM == j % 2 and (j < 2 or P % nM < m1) else 0
def sm(k: Nat) -> Real:
    return 0 if k == 1 else 1
def ncl(k: Nat) -> Nat:
    return 2 if k == 1 else 1
def GG(a: Nat, b: Nat, c: Nat, d: Nat) -> Real:
    return P_G(pix(a, b), pix(c, d))
def SMx(c: Nat, x: Nat, y: Nat) -> Real:
    return GG(P_pa(x), P_pa(y), P_pb(x), P_pb(y)) + sig(c) * GG(P_pa(x), P_pb(y), P_pb(x), P_pa(y))
def SM0(x: Nat, y: Nat) -> Real:
    return SMx(0, x, y)
def SM1(x: Nat, y: Nat) -> Real:
    return SMx(1, x, y)
SMaH = (P_nP + 1) // 2
@table(SMaH, P_nP + 1)
def SMaT(a: Nat, b: Nat) -> Real:
    return SM0(a, b) if b <= a else SM0(P_nP - 1 - a, P_nP - b)
def SMa(i: Nat, j: Nat) -> Real:
    return (SMaT(P_nP - 1 - i, P_nP - j) if SMaH <= i and i < P_nP else SMaT(i, j)) if j <= i else (SMaT(P_nP - 1 - j, P_nP - i) if SMaH <= j and j < P_nP else SMaT(j, i))
SMbH = (P_nP + 1) // 2
@table(SMbH, P_nP + 1)
def SMbT(a: Nat, b: Nat) -> Real:
    return SM1(a, b) if b <= a else SM1(P_nP - 1 - a, P_nP - b)
def SMb(i: Nat, j: Nat) -> Real:
    return (SMbT(P_nP - 1 - i, P_nP - j) if SMbH <= i and i < P_nP else SMbT(i, j)) if j <= i else (SMbT(P_nP - 1 - j, P_nP - i) if SMbH <= j and j < P_nP else SMbT(j, i))

d_nc = 4
def d_dim(i: Nat) -> Nat: ...
def d_U(p: Nat, a: Nat) -> Real: ...
def d_dp(k: Nat, a: Nat) -> Nat: ...
def d_dq(k: Nat, a: Nat) -> Nat: ...
def d_kk(k: Nat, a: Nat) -> Nat: ...
def d_hp(l: Nat) -> Nat: ...
def d_hq(l: Nat) -> Nat: ...
def d_t(d: Nat, i: Nat) -> Nat: ...
def d_tk(d: Nat) -> Nat: ...
def d_Li(x: Nat) -> Real: ...
def d_Lf(x: Nat) -> Real: ...
def d_sc(i: Nat) -> Real: ...
def d_lo(i: Nat) -> Nat: ...
def d_len(i: Nat) -> Nat: ...
def d_blk(i: Nat) -> Nat: ...
def d_iG(j: Nat, P: Nat, Q: Nat) -> Nat: ...
def d_iC(e: Nat, j: Nat, P: Nat) -> Nat: ...
def d_iT(d: Nat, P: Nat) -> Nat: ...
def d_iV(j: Nat, P: Nat) -> Nat: ...
def d_Ki(c: Nat, x: Nat) -> Real: ...
def d_Ks(c: Nat, i: Nat) -> Real: ...
def d_dS(d: Nat, p: Nat, q: Nat) -> Real: ...
def d_mu(k: Nat) -> Nat:
    return d_dim(3 + k)
@table(4)
def d_off(k: Nat) -> Nat:
    return sum(d_mu(j) for j in range(k))
d_nd = d_off(3)
d_nH = d_dim(6)
def d_S(p: Nat, q: Nat) -> Nat:
    return 1 if p < d_nc or q < d_nc or (p < m1 and q < m1) else 0
def d_P(k: Nat, a: Nat) -> Nat:
    return k // 2 * nM + d_dp(k, a)
def d_Q(k: Nat, a: Nat) -> Nat:
    return (k + 1) // 2 * nM + d_dq(k, a)
def d_e(c: Nat, l: Nat, x: Nat, y: Nat) -> Real:
    return dl(d_hp(l), x) * dl(d_hq(l), y) + sig(c) * (dl(d_hq(l), x) * dl(d_hp(l), y))
def d_re(k: Nat, c: Nat, l: Nat, b: Nat) -> Real:
    return d_e(c, l, d_dp(k, b), d_dq(k, b)) - sm(k) * d_e(c, l, d_dq(k, b), d_dp(k, b))
def d_sg(k: Nat, c: Nat, a: Nat) -> Real: ...
assert all(d_dp(k, a) < nM and d_dq(k, a) < nM for k in range(3) for a in range(d_dim(k)))
assert all(d_S(x, y) == 0 or ((k != 1 and x == y) or sum((1 if d_dp(k, a) == x and d_dq(k, a) == y else 0) + ((0 if k == 1 else 1) if d_dq(k, a) == x and d_dp(k, a) == y else 0) for a in range(d_dim(k))) == 1) for k in range(3) for x in range(nM) for y in range(nM))
assert all(d_mu(k) <= d_dim(k) and all(d_tk(d_off(k) + a) == k and (d_t(d_off(k) + a, 0) == d_P(k, a) and d_t(d_off(k) + a, 1) == d_Q(k, a)) for a in range(d_mu(k))) for k in range(3))
assert all(d_t(d, i) < 2 * nM for d in range(d_nd) for i in range(2))
assert all((d_hp(l) < nM and d_S(d_hp(l), d_hq(l)) == 1) and (d_hq(l) < nM and all(d_re(k, c, l, b) == (d_sg(k, c, b) if d_kk(k, b) == l else 0) for k in range(3) for c in range(ncl(k)) for b in range(d_dim(k)))) for l in range(d_nH))
assert all(d_kk(k, b) < d_nH for k in range(3) for b in range(d_dim(k)))
@table(nM, nM)
def d_SU(q: Nat, a: Nat) -> Real:
    return sum(d_U(q, b) * Ov(a, b) for b in range(nM))
assert psd(2 * nM, lambda P, Q: dl(P, Q) - dl(P // nM, Q // nM) * sum(d_U(P % nM, a) * d_SU(Q % nM, a) for a in range(nM)))
@table(d_dim(8))
def d_L(x: Nat) -> Real:
    return d_Li(x) if x < d_dim(7) else d_Lf(x - d_dim(7))
def d_dot(a: Nat, b: Nat, n: Nat) -> Real:
    return sum(d_L(a + k) * d_L(b + k) for k in range(n))
def d_Gr(i: Nat, j: Nat) -> Real:
    return 0 if i == 0 or j == 0 else d_sc(i) * d_sc(j) * d_dot(d_lo(i), d_lo(j), min(d_len(i), d_len(j))) if d_blk(i) == d_blk(j) else 0
@table(3, 2 * nM, 2 * nM)
def d_g(j: Nat, P: Nat, Q: Nat) -> Nat:
    return (d_iG(j, P, Q) if Q % nM < d_nc else 0) if j == 0 else (d_iG(j, P, Q) if P % nM < m1 and Q % nM < m1 else 0)
@table(2, 4, 2 * nM)
def d_gc(e: Nat, j: Nat, P: Nat) -> Nat:
    return d_iC(e, j, P) if P % nM < (d_nc if j < 2 else m1) else 0
def d_C(e: Nat, j: Nat, P: Nat, Q: Nat) -> Real:
    return d_Gr(d_gc(e, j, P), d_gc(e, j, Q))
def d_cnt(j: Nat) -> Real:
    return 4 if j % 2 == 0 else 3
d_c0 = sum(d_Gr(d_iV(2, j), d_iV(2, j)) for j in range(2)) + sum(d_Gr(d_g(2, P, Q), d_g(2, P, Q)) - d_Gr(d_g(2, P, Q), d_g(2, Q, P)) for P in range(2 * nM) for Q in range(2 * nM)) + sum(d_Gr(d_iV(0, P), d_iV(0, P)) for P in range(2 * nM)) + sum(d_C(1, j, P, P) * (d_cnt(j) + dl(P // nM, j % 2) - oc(j, P)) for j in range(4) for P in range(2 * nM))
def d_h(P: Nat, Q: Nat) -> Real:
    return sum(sum(d_Gr(d_g(j, P, R), d_g(j, Q, R)) for R in range(2 * nM)) + 2 * d_Gr(d_g(j, P, Q), d_iV(2, j)) for j in range(2)) + sum(d_Gr(d_g(2, R, P), d_g(2, Q, R)) + d_Gr(d_g(2, P, R), d_g(2, R, Q)) - d_Gr(d_g(2, R, P), d_g(2, R, Q)) - d_Gr(d_g(2, P, R), d_g(2, Q, R)) for R in range(2 * nM)) + -d_Gr(d_iV(0, P), d_iV(0, Q)) + sum(d_C(1, j, P, Q) * (oc(j, P) + oc(j, Q) - d_cnt(j) - dl(Q // nM, j % 2)) - (sum(d_C(1, j, R, R) for R in range(2 * nM)) * oc(j, P) if P == Q else 0) for j in range(4)) + sum(d_C(0, j, P, Q) * (d_cnt(j) - dl(Q // nM, j % 2)) for j in range(4)) + (d_Gr(d_iV(1, P), d_iV(1, Q)) + sum((d_Gr(d_iT(d, P), d_iT(e, Q)) if d_t(d, 0) == d_t(e, 0) and d_t(d, 1) == d_t(e, 1) else 0) - (d_Gr(d_iT(d, P), d_iT(e, Q)) if d_t(d, 0) == d_t(e, 1) and d_t(d, 1) == d_t(e, 0) else 0) for d in range(d_nd) for e in range(d_nd)))
def d_ZT(P: Nat, Q: Nat, R: Nat, S: Nat) -> Real:
    return sum(sum((-1 if i == j else 1) * d_Gr(d_iT(d, P), d_iT(e, R)) if d_t(e, j) == Q and d_t(d, 1 - i) == d_t(e, 1 - j) else 0 for e in range(d_nd) for j in range(2)) if d_t(d, i) == S else 0 for d in range(d_nd) for i in range(2))
assert all(d_t(d, i) % nM < d_nc for d in range(d_nd) for i in range(2))
def d_Z(P: Nat, Q: Nat, R: Nat, S: Nat) -> Real:
    return sum(-d_Gr(d_g(j, P, S), d_g(j, R, Q)) for j in range(2)) + d_Gr(d_g(2, P, Q), d_g(2, R, S)) + (sum((d_C(1, j, P, R) - d_C(0, j, P, R)) * oc(j, Q) for j in range(4)) if Q == S else 0) + (d_ZT(P, Q, R, S) if Q % nM < d_nc and S % nM < d_nc else 0)
def d_Z2(P: Nat, Q: Nat, R: Nat, S: Nat) -> Real:
    return d_Z(P, Q, R, S) - d_Z(P, Q, S, R) - (d_Z(Q, P, R, S) - d_Z(Q, P, S, R))
def d_Z1(k: Nat, a: Nat, b: Nat) -> Real:
    return d_Z2(d_P(k, a), d_Q(k, a), d_P(k, b), d_Q(k, b))
def d_TT(d: Nat, P: Nat, Q: Nat) -> Real:
    return 2 * d_Gr(d_iT(d, Q), d_iV(1, P)) + sum(sum(d_Gr(d_iT(d, R), d_iT(e, R)) for R in range(2 * nM)) if d_t(e, 0) == P and d_t(e, 1) == Q else 0 for e in range(d_nd))
def d_Tk(k: Nat, d: Nat, p: Nat, q: Nat) -> Real:
    return d_TT(d, k // 2 * nM + p, (k + 1) // 2 * nM + q) - (d_TT(d, (k + 1) // 2 * nM + q, k // 2 * nM + p) if k == 1 else 0)
@table(d_nd, nM, nM)
def d_Tt(d: Nat, p: Nat, q: Nat) -> Real:
    return (1 + sm(d_tk(d))) * d_Tk(d_tk(d), d, p, q)
@table(nM, 2, nM)
def d_hs(p: Nat, s: Nat, q: Nat) -> Real:
    return d_h(s * nM + p, s * nM + q)
@table(nM, 2, nM)
def d_hU(p: Nat, s: Nat, b: Nat) -> Real:
    return sum(d_hs(p, s, q) * d_U(q, b) for q in range(nM))
assert all(psd(nM, lambda a, b: OAA(a, b) - sum(d_U(p, a) * d_hU(p, s, b) for p in range(nM))) for s in range(2))
@table(P_nP, nM, m1)
def d_H1(c: Nat, b: Nat, p: Nat) -> Real:
    return sum(d_U(p, a) * P_G(pix(a, b), c) for a in range(nM)) if p < d_nc else sum(d_U(p, a) * P_G(pix(a, b), c) for a in range(b)) + d_U(p, b) * P_G(pix(b, b), c) / 2
@table(nM, nM, d_nc, d_nc)
def d_H2(d: Nat, b: Nat, p: Nat, r: Nat) -> Real:
    return sum(d_U(r, c) * d_H1(pix(c, d), b, p) for c in range(nM))
@table(d_nc, d_nc, nM, nM)
def d_H3(p: Nat, r: Nat, d: Nat, q: Nat) -> Real:
    return sum(d_U(q, b) * d_H2(d, b, p, r) for b in range(nM))
@table(P_nP, m1, m1)
def d_J1(c: Nat, p: Nat, q: Nat) -> Real:
    return (sum(d_U(q, b) * d_H1(c, b, p) for b in range(nM)) if p < d_nc else sum(d_U(q, b) * d_H1(c, b, p) + d_U(p, b) * d_H1(c, b, q) for b in range(nM))) if p <= q else 0
def d_J3(p: Nat, q: Nat, d: Nat, r: Nat) -> Real:
    return sum(d_U(r, c) * d_J1(pix(c, d), p, q) for c in range(nM))
@table(m1, m1, nM, m1)
def d_J2(p: Nat, q: Nat, d: Nat, r: Nat) -> Real:
    return d_J3(p, q, d, r) if p <= q else 0
@table(d_nc, d_nc, nM, nM)
def d_J4(p: Nat, q: Nat, d: Nat, r: Nat) -> Real:
    return d_J3(p, q, d, r) if p <= q else 0
def d_EJ(p: Nat, q: Nat, r: Nat, s: Nat) -> Real:
    return sum(d_U(s, d) * d_J2(p, q, d, r) for d in range(nM)) if r < m1 else sum(d_U(r, d) * d_J2(p, q, d, s) for d in range(nM)) if s < m1 else sum(d_U(s, d) * d_J4(p, q, d, r) for d in range(nM))
def d_ES(p: Nat, q: Nat, r: Nat, s: Nat) -> Real:
    return d_EJ(p, q, r, s) if p <= q else d_EJ(q, p, r, s)
def d_EE(p: Nat, q: Nat, r: Nat, s: Nat) -> Real:
    return d_ES(p, q, r, s) if q < m1 else d_ES(r, s, p, q) if r < m1 else sum(d_U(r, d) * d_H3(p, s, d, q) for d in range(nM)) if p < d_nc else d_ES(p, q, r, s)
@table(d_nH, d_nH, 2)
def d_ME(l: Nat, j: Nat, e: Nat) -> Real:
    return d_EE(d_hp(l), d_hp(j), d_hq(l), d_hq(j)) if e == 0 else d_EE(d_hp(l), d_hq(j), d_hq(l), d_hp(j))
@table(d_nH, 2, d_nH)
def d_M(l: Nat, c: Nat, j: Nat) -> Real:
    return d_ME(l, j, 0) + sig(c) * d_ME(l, j, 1)
@table(d_nH, 2, d_nH)
def d_K(i: Nat, c: Nat, j: Nat) -> Real:
    return d_Ks(c, i) * d_Ks(c, j) * d_Ki(c, i * (i + 1) // 2 + j if j <= i else j * (j + 1) // 2 + i)
@table(d_nH, 2, d_nH)
def d_KM(i: Nat, c: Nat, j: Nat) -> Real:
    return sum(d_K(i, c, l) * d_M(j, c, l) for l in range(d_nH))
@table(d_nH, 2, d_nH)
def d_KMK(i: Nat, c: Nat, j: Nat) -> Real:
    return sum(d_K(i, c, l) * d_KM(j, c, l) for l in range(d_nH)) if j <= i else 0
def d_KK(i: Nat, c: Nat, j: Nat) -> Real:
    return d_KMK(i, c, j) if j <= i else d_KMK(j, c, i)
@table(d_nd, nM, nM)
def d_D(d: Nat, p: Nat, q: Nat) -> Real:
    return d_Tt(d, p, q) / 4 if d_S(p, q) == 0 else d_dS(d, p, q)
def d_Xr(d: Nat, p: Nat, q: Nat) -> Real:
    return 4 * d_D(d, p, q) - d_Tt(d, p, q)
@table(d_nd, nM, nM)
def d_DU(d: Nat, p: Nat, b: Nat) -> Real:
    return sum(d_D(d, p, q) * d_U(q, b) for q in range(nM))
@table(d_nd, nM, nM)
def d_DA(d: Nat, a: Nat, b: Nat) -> Real:
    return sum(d_U(p, a) * d_DU(d, p, b) for p in range(nM))
@table(d_nd, 2, nM, nM)
def d_DC(d: Nat, c: Nat, a: Nat, b: Nat) -> Real:
    return d_DA(d, a, b) + sig(c) * d_DA(d, b, a) if b < a else d_DA(d, a, b)
@table(8, P_nP, 2, d_nd)
def d_Yp(g: Nat, x: Nat, c: Nat, d: Nat) -> Real:
    return sum((sum(d_DC(d, c, a, b) * (SMa(x, pix(a, b)) if c == 0 else SMb(x, pix(a, b))) for b in range(a + 1)) if a % 8 == g else 0) for a in range(nM)) if c < ncl(d_tk(d)) else 0
@table(P_nP, 2, d_nd)
def d_Y(x: Nat, c: Nat, d: Nat) -> Real:
    return sum(d_Yp(g, x, c, d) for g in range(8))
def d_YA(d: Nat, c: Nat, a: Nat, b: Nat) -> Real:
    return d_Y(pix(a, b), c, d) if b <= a else sig(c) * d_Y(pix(b, a), c, d)
@table(d_nd, 2, m1, nM)
def d_Y1(d: Nat, c: Nat, p: Nat, b: Nat) -> Real:
    return sum(d_U(p, a) * d_YA(d, c, a, b) for a in range(nM))
@table(d_nd, 2, d_nH)
def d_Y2(d: Nat, c: Nat, l: Nat) -> Real:
    return sum(d_U(d_hq(l), b) * d_Y1(d, c, d_hp(l), b) for b in range(nM))
@table(d_nd, 2, d_nH)
def d_KMD(d: Nat, c: Nat, i: Nat) -> Real:
    return sum(d_K(i, c, l) * d_Y2(d, c, l) for l in range(d_nH))
def d_DMD(d: Nat, c: Nat, e: Nat) -> Real:
    return sum(d_DA(e, a, b) * d_YA(d, c, a, b) for a in range(nM) for b in range(nM))
def d_F1(k: Nat, c: Nat, a: Nat, b: Nat) -> Real:
    return d_sg(k, c, a) * d_sg(k, c, b) * d_K(d_kk(k, a), c, d_kk(k, b))
def d_F2(k: Nat, c: Nat, a: Nat, b: Nat) -> Real:
    return d_sg(k, c, a) * d_sg(k, c, b) * d_KK(d_kk(k, a), c, d_kk(k, b)) + (2 * d_sg(k, c, b) * d_KMD(d_off(k) + a, c, d_kk(k, b)) + (d_DMD(d_off(k) + a, c, d_off(k) + b) if b < d_mu(k) else 0) if a < d_mu(k) else 0)
def d_F3(k: Nat, a: Nat, b: Nat) -> Real:
    return d_Xr(d_off(k) + a, d_dp(k, b), d_dq(k, b)) - sm(k) * d_Xr(d_off(k) + a, d_dq(k, b), d_dp(k, b)) if a < d_mu(k) else 0
def d_F4(k: Nat, a: Nat, b: Nat) -> Real:
    return 2 * d_Z1(k, a, b) if b < a else d_Z1(k, a, b) if a == b else 0
assert all(psd(d_dim(k), lambda a, b: sum(2 * (d_F1(k, c, a, b) - d_F2(k, c, a, b)) for c in range(ncl(k))) + d_F3(k, a, b) - (1 + sm(k)) * d_F4(k, a, b)) for k in range(3))
d_low = K0 - d_c0

q_nc = 6
def q_dim(i: Nat) -> Nat: ...
def q_U(p: Nat, a: Nat) -> Real: ...
def q_dp(k: Nat, a: Nat) -> Nat: ...
def q_dq(k: Nat, a: Nat) -> Nat: ...
def q_kk(k: Nat, a: Nat) -> Nat: ...
def q_hp(l: Nat) -> Nat: ...
def q_hq(l: Nat) -> Nat: ...
def q_t(d: Nat, i: Nat) -> Nat: ...
def q_tk(d: Nat) -> Nat: ...
def q_Li(x: Nat) -> Real: ...
def q_Lf(x: Nat) -> Real: ...
def q_sc(i: Nat) -> Real: ...
def q_lo(i: Nat) -> Nat: ...
def q_len(i: Nat) -> Nat: ...
def q_blk(i: Nat) -> Nat: ...
def q_iG(j: Nat, P: Nat, Q: Nat) -> Nat: ...
def q_iC(e: Nat, j: Nat, P: Nat) -> Nat: ...
def q_iT(d: Nat, P: Nat) -> Nat: ...
def q_iV(j: Nat, P: Nat) -> Nat: ...
def q_Ki(c: Nat, x: Nat) -> Real: ...
def q_Ks(c: Nat, i: Nat) -> Real: ...
def q_dS(d: Nat, p: Nat, q: Nat) -> Real: ...
def q_mu(k: Nat) -> Nat:
    return q_dim(3 + k)
@table(4)
def q_off(k: Nat) -> Nat:
    return sum(q_mu(j) for j in range(k))
q_nd = q_off(3)
q_nH = q_dim(6)
def q_S(p: Nat, q: Nat) -> Nat:
    return 1 if p < q_nc or q < q_nc or (p < m1 and q < m1) else 0
def q_P(k: Nat, a: Nat) -> Nat:
    return k // 2 * nM + q_dp(k, a)
def q_Q(k: Nat, a: Nat) -> Nat:
    return (k + 1) // 2 * nM + q_dq(k, a)
def q_e(c: Nat, l: Nat, x: Nat, y: Nat) -> Real:
    return dl(q_hp(l), x) * dl(q_hq(l), y) + sig(c) * (dl(q_hq(l), x) * dl(q_hp(l), y))
def q_re(k: Nat, c: Nat, l: Nat, b: Nat) -> Real:
    return q_e(c, l, q_dp(k, b), q_dq(k, b)) - sm(k) * q_e(c, l, q_dq(k, b), q_dp(k, b))
def q_sg(k: Nat, c: Nat, a: Nat) -> Real: ...
assert all(q_dp(k, a) < nM and q_dq(k, a) < nM for k in range(3) for a in range(q_dim(k)))
assert all(q_S(x, y) == 0 or ((k != 1 and x == y) or sum((1 if q_dp(k, a) == x and q_dq(k, a) == y else 0) + ((0 if k == 1 else 1) if q_dq(k, a) == x and q_dp(k, a) == y else 0) for a in range(q_dim(k))) == 1) for k in range(3) for x in range(nM) for y in range(nM))
assert all(q_mu(k) <= q_dim(k) and all(q_tk(q_off(k) + a) == k and (q_t(q_off(k) + a, 0) == q_P(k, a) and q_t(q_off(k) + a, 1) == q_Q(k, a)) for a in range(q_mu(k))) for k in range(3))
assert all(q_t(d, i) < 2 * nM for d in range(q_nd) for i in range(2))
assert all((q_hp(l) < nM and q_S(q_hp(l), q_hq(l)) == 1) and (q_hq(l) < nM and all(q_re(k, c, l, b) == (q_sg(k, c, b) if q_kk(k, b) == l else 0) for k in range(3) for c in range(ncl(k)) for b in range(q_dim(k)))) for l in range(q_nH))
assert all(q_kk(k, b) < q_nH for k in range(3) for b in range(q_dim(k)))
@table(nM, nM)
def q_SU(q: Nat, a: Nat) -> Real:
    return sum(q_U(q, b) * Ov(a, b) for b in range(nM))
assert psd(2 * nM, lambda P, Q: dl(P, Q) - dl(P // nM, Q // nM) * sum(q_U(P % nM, a) * q_SU(Q % nM, a) for a in range(nM)))
@table(q_dim(8))
def q_L(x: Nat) -> Real:
    return q_Li(x) if x < q_dim(7) else q_Lf(x - q_dim(7))
def q_dot(a: Nat, b: Nat, n: Nat) -> Real:
    return sum(q_L(a + k) * q_L(b + k) for k in range(n))
def q_Gr(i: Nat, j: Nat) -> Real:
    return 0 if i == 0 or j == 0 else q_sc(i) * q_sc(j) * q_dot(q_lo(i), q_lo(j), min(q_len(i), q_len(j))) if q_blk(i) == q_blk(j) else 0
@table(3, 2 * nM, 2 * nM)
def q_g(j: Nat, P: Nat, Q: Nat) -> Nat:
    return (q_iG(j, P, Q) if Q % nM < q_nc else 0) if j == 0 else (q_iG(j, P, Q) if P % nM < m1 and Q % nM < m1 else 0)
@table(2, 4, 2 * nM)
def q_gc(e: Nat, j: Nat, P: Nat) -> Nat:
    return q_iC(e, j, P) if P % nM < (q_nc if j < 2 else m1) else 0
def q_C(e: Nat, j: Nat, P: Nat, Q: Nat) -> Real:
    return q_Gr(q_gc(e, j, P), q_gc(e, j, Q))
def q_cnt(j: Nat) -> Real:
    return 5 if j % 2 == 0 else 2
q_c0 = sum(q_Gr(q_iV(2, j), q_iV(2, j)) for j in range(2)) + sum(q_Gr(q_g(2, P, Q), q_g(2, P, Q)) - q_Gr(q_g(2, P, Q), q_g(2, Q, P)) for P in range(2 * nM) for Q in range(2 * nM)) + sum(q_Gr(q_iV(0, P), q_iV(0, P)) for P in range(2 * nM)) + sum(q_C(1, j, P, P) * (q_cnt(j) + dl(P // nM, j % 2) - oc(j, P)) for j in range(4) for P in range(2 * nM))
def q_h(P: Nat, Q: Nat) -> Real:
    return sum(sum(q_Gr(q_g(j, P, R), q_g(j, Q, R)) for R in range(2 * nM)) + 2 * q_Gr(q_g(j, P, Q), q_iV(2, j)) for j in range(2)) + sum(q_Gr(q_g(2, R, P), q_g(2, Q, R)) + q_Gr(q_g(2, P, R), q_g(2, R, Q)) - q_Gr(q_g(2, R, P), q_g(2, R, Q)) - q_Gr(q_g(2, P, R), q_g(2, Q, R)) for R in range(2 * nM)) + -q_Gr(q_iV(0, P), q_iV(0, Q)) + sum(q_C(1, j, P, Q) * (oc(j, P) + oc(j, Q) - q_cnt(j) - dl(Q // nM, j % 2)) - (sum(q_C(1, j, R, R) for R in range(2 * nM)) * oc(j, P) if P == Q else 0) for j in range(4)) + sum(q_C(0, j, P, Q) * (q_cnt(j) - dl(Q // nM, j % 2)) for j in range(4)) + (q_Gr(q_iV(1, P), q_iV(1, Q)) + sum((q_Gr(q_iT(d, P), q_iT(e, Q)) if q_t(d, 0) == q_t(e, 0) and q_t(d, 1) == q_t(e, 1) else 0) - (q_Gr(q_iT(d, P), q_iT(e, Q)) if q_t(d, 0) == q_t(e, 1) and q_t(d, 1) == q_t(e, 0) else 0) for d in range(q_nd) for e in range(q_nd)))
def q_ZT(P: Nat, Q: Nat, R: Nat, S: Nat) -> Real:
    return sum(sum((-1 if i == j else 1) * q_Gr(q_iT(d, P), q_iT(e, R)) if q_t(e, j) == Q and q_t(d, 1 - i) == q_t(e, 1 - j) else 0 for e in range(q_nd) for j in range(2)) if q_t(d, i) == S else 0 for d in range(q_nd) for i in range(2))
assert all(q_t(d, i) % nM < q_nc for d in range(q_nd) for i in range(2))
def q_Z(P: Nat, Q: Nat, R: Nat, S: Nat) -> Real:
    return sum(-q_Gr(q_g(j, P, S), q_g(j, R, Q)) for j in range(2)) + q_Gr(q_g(2, P, Q), q_g(2, R, S)) + (sum((q_C(1, j, P, R) - q_C(0, j, P, R)) * oc(j, Q) for j in range(4)) if Q == S else 0) + (q_ZT(P, Q, R, S) if Q % nM < q_nc and S % nM < q_nc else 0)
def q_Z2(P: Nat, Q: Nat, R: Nat, S: Nat) -> Real:
    return q_Z(P, Q, R, S) - q_Z(P, Q, S, R) - (q_Z(Q, P, R, S) - q_Z(Q, P, S, R))
def q_Z1(k: Nat, a: Nat, b: Nat) -> Real:
    return q_Z2(q_P(k, a), q_Q(k, a), q_P(k, b), q_Q(k, b))
def q_TT(d: Nat, P: Nat, Q: Nat) -> Real:
    return 2 * q_Gr(q_iT(d, Q), q_iV(1, P)) + sum(sum(q_Gr(q_iT(d, R), q_iT(e, R)) for R in range(2 * nM)) if q_t(e, 0) == P and q_t(e, 1) == Q else 0 for e in range(q_nd))
def q_Tk(k: Nat, d: Nat, p: Nat, q: Nat) -> Real:
    return q_TT(d, k // 2 * nM + p, (k + 1) // 2 * nM + q) - (q_TT(d, (k + 1) // 2 * nM + q, k // 2 * nM + p) if k == 1 else 0)
@table(q_nd, nM, nM)
def q_Tt(d: Nat, p: Nat, q: Nat) -> Real:
    return (1 + sm(q_tk(d))) * q_Tk(q_tk(d), d, p, q)
@table(nM, 2, nM)
def q_hs(p: Nat, s: Nat, q: Nat) -> Real:
    return q_h(s * nM + p, s * nM + q)
@table(nM, 2, nM)
def q_hU(p: Nat, s: Nat, b: Nat) -> Real:
    return sum(q_hs(p, s, q) * q_U(q, b) for q in range(nM))
assert all(psd(nM, lambda a, b: OAA(a, b) - sum(q_U(p, a) * q_hU(p, s, b) for p in range(nM))) for s in range(2))
@table(P_nP, nM, m1)
def q_H1(c: Nat, b: Nat, p: Nat) -> Real:
    return sum(q_U(p, a) * P_G(pix(a, b), c) for a in range(nM)) if p < q_nc else sum(q_U(p, a) * P_G(pix(a, b), c) for a in range(b)) + q_U(p, b) * P_G(pix(b, b), c) / 2
@table(nM, nM, q_nc, q_nc)
def q_H2(d: Nat, b: Nat, p: Nat, r: Nat) -> Real:
    return sum(q_U(r, c) * q_H1(pix(c, d), b, p) for c in range(nM))
@table(q_nc, q_nc, nM, nM)
def q_H3(p: Nat, r: Nat, d: Nat, q: Nat) -> Real:
    return sum(q_U(q, b) * q_H2(d, b, p, r) for b in range(nM))
@table(P_nP, m1, m1)
def q_J1(c: Nat, p: Nat, q: Nat) -> Real:
    return (sum(q_U(q, b) * q_H1(c, b, p) for b in range(nM)) if p < q_nc else sum(q_U(q, b) * q_H1(c, b, p) + q_U(p, b) * q_H1(c, b, q) for b in range(nM))) if p <= q else 0
def q_J3(p: Nat, q: Nat, d: Nat, r: Nat) -> Real:
    return sum(q_U(r, c) * q_J1(pix(c, d), p, q) for c in range(nM))
@table(m1, m1, nM, m1)
def q_J2(p: Nat, q: Nat, d: Nat, r: Nat) -> Real:
    return q_J3(p, q, d, r) if p <= q else 0
@table(q_nc, q_nc, nM, nM)
def q_J4(p: Nat, q: Nat, d: Nat, r: Nat) -> Real:
    return q_J3(p, q, d, r) if p <= q else 0
def q_EJ(p: Nat, q: Nat, r: Nat, s: Nat) -> Real:
    return sum(q_U(s, d) * q_J2(p, q, d, r) for d in range(nM)) if r < m1 else sum(q_U(r, d) * q_J2(p, q, d, s) for d in range(nM)) if s < m1 else sum(q_U(s, d) * q_J4(p, q, d, r) for d in range(nM))
def q_ES(p: Nat, q: Nat, r: Nat, s: Nat) -> Real:
    return q_EJ(p, q, r, s) if p <= q else q_EJ(q, p, r, s)
def q_EE(p: Nat, q: Nat, r: Nat, s: Nat) -> Real:
    return q_ES(p, q, r, s) if q < m1 else q_ES(r, s, p, q) if r < m1 else sum(q_U(r, d) * q_H3(p, s, d, q) for d in range(nM)) if p < q_nc else q_ES(p, q, r, s)
@table(q_nH, q_nH, 2)
def q_ME(l: Nat, j: Nat, e: Nat) -> Real:
    return q_EE(q_hp(l), q_hp(j), q_hq(l), q_hq(j)) if e == 0 else q_EE(q_hp(l), q_hq(j), q_hq(l), q_hp(j))
@table(q_nH, 2, q_nH)
def q_M(l: Nat, c: Nat, j: Nat) -> Real:
    return q_ME(l, j, 0) + sig(c) * q_ME(l, j, 1)
@table(q_nH, 2, q_nH)
def q_K(i: Nat, c: Nat, j: Nat) -> Real:
    return q_Ks(c, i) * q_Ks(c, j) * q_Ki(c, i * (i + 1) // 2 + j if j <= i else j * (j + 1) // 2 + i)
@table(q_nH, 2, q_nH)
def q_KM(i: Nat, c: Nat, j: Nat) -> Real:
    return sum(q_K(i, c, l) * q_M(j, c, l) for l in range(q_nH))
@table(q_nH, 2, q_nH)
def q_KMK(i: Nat, c: Nat, j: Nat) -> Real:
    return sum(q_K(i, c, l) * q_KM(j, c, l) for l in range(q_nH)) if j <= i else 0
def q_KK(i: Nat, c: Nat, j: Nat) -> Real:
    return q_KMK(i, c, j) if j <= i else q_KMK(j, c, i)
@table(q_nd, nM, nM)
def q_D(d: Nat, p: Nat, q: Nat) -> Real:
    return q_Tt(d, p, q) / 4 if q_S(p, q) == 0 else q_dS(d, p, q)
def q_Xr(d: Nat, p: Nat, q: Nat) -> Real:
    return 4 * q_D(d, p, q) - q_Tt(d, p, q)
@table(q_nd, nM, nM)
def q_DU(d: Nat, p: Nat, b: Nat) -> Real:
    return sum(q_D(d, p, q) * q_U(q, b) for q in range(nM))
@table(q_nd, nM, nM)
def q_DA(d: Nat, a: Nat, b: Nat) -> Real:
    return sum(q_U(p, a) * q_DU(d, p, b) for p in range(nM))
@table(q_nd, 2, nM, nM)
def q_DC(d: Nat, c: Nat, a: Nat, b: Nat) -> Real:
    return q_DA(d, a, b) + sig(c) * q_DA(d, b, a) if b < a else q_DA(d, a, b)
@table(8, P_nP, 2, q_nd)
def q_Yp(g: Nat, x: Nat, c: Nat, d: Nat) -> Real:
    return sum((sum(q_DC(d, c, a, b) * (SMa(x, pix(a, b)) if c == 0 else SMb(x, pix(a, b))) for b in range(a + 1)) if a % 8 == g else 0) for a in range(nM)) if c < ncl(q_tk(d)) else 0
@table(P_nP, 2, q_nd)
def q_Y(x: Nat, c: Nat, d: Nat) -> Real:
    return sum(q_Yp(g, x, c, d) for g in range(8))
def q_YA(d: Nat, c: Nat, a: Nat, b: Nat) -> Real:
    return q_Y(pix(a, b), c, d) if b <= a else sig(c) * q_Y(pix(b, a), c, d)
@table(q_nd, 2, m1, nM)
def q_Y1(d: Nat, c: Nat, p: Nat, b: Nat) -> Real:
    return sum(q_U(p, a) * q_YA(d, c, a, b) for a in range(nM))
@table(q_nd, 2, q_nH)
def q_Y2(d: Nat, c: Nat, l: Nat) -> Real:
    return sum(q_U(q_hq(l), b) * q_Y1(d, c, q_hp(l), b) for b in range(nM))
@table(q_nd, 2, q_nH)
def q_KMD(d: Nat, c: Nat, i: Nat) -> Real:
    return sum(q_K(i, c, l) * q_Y2(d, c, l) for l in range(q_nH))
def q_DMD(d: Nat, c: Nat, e: Nat) -> Real:
    return sum(q_DA(e, a, b) * q_YA(d, c, a, b) for a in range(nM) for b in range(nM))
def q_F1(k: Nat, c: Nat, a: Nat, b: Nat) -> Real:
    return q_sg(k, c, a) * q_sg(k, c, b) * q_K(q_kk(k, a), c, q_kk(k, b))
def q_F2(k: Nat, c: Nat, a: Nat, b: Nat) -> Real:
    return q_sg(k, c, a) * q_sg(k, c, b) * q_KK(q_kk(k, a), c, q_kk(k, b)) + (2 * q_sg(k, c, b) * q_KMD(q_off(k) + a, c, q_kk(k, b)) + (q_DMD(q_off(k) + a, c, q_off(k) + b) if b < q_mu(k) else 0) if a < q_mu(k) else 0)
def q_F3(k: Nat, a: Nat, b: Nat) -> Real:
    return q_Xr(q_off(k) + a, q_dp(k, b), q_dq(k, b)) - sm(k) * q_Xr(q_off(k) + a, q_dq(k, b), q_dp(k, b)) if a < q_mu(k) else 0
def q_F4(k: Nat, a: Nat, b: Nat) -> Real:
    return 2 * q_Z1(k, a, b) if b < a else q_Z1(k, a, b) if a == b else 0
assert all(psd(q_dim(k), lambda a, b: sum(2 * (q_F1(k, c, a, b) - q_F2(k, c, a, b)) for c in range(ncl(k))) + q_F3(k, a, b) - (1 + sm(k)) * q_F4(k, a, b)) for k in range(3))
q_low = K0 - q_c0

bits = 80
assert 0.6336447 <= show(q_low) - show(a_E)
assert show(b_E) - show(d_low) < 0.896329
```

The certificate's arrays, by value or by size: sa: 214; sc: 214 × 3; nt: 989; ts: 989 × 8; tl: 989 × 8 × 3; tc: 989 × 8; te: 989 × 8 × 3; O_es: 392; O_ei: 392; O_dim = [23005, 373710, 392, 924, 8]; O_ga: 23005; O_gb: 23005; O_gL: 23005; O_hg: 373710; O_hl: 373710 × 3; O_ho: 214 × 214; O_ix: 13 × 13 × 13; O_tm: 989 × 8; O_ma: 924; O_mk: 924; P_dim = [3321, 11189, 5125, 6441, 48, 943]; P_ga: 3321; P_gb: 3321; P_gL: 3321; P_hg: 11189; P_hl: 11189 × 3; P_fg: 5125; P_fn: 5125; P_fo: 3321; P_pa: 6441; P_pb: 6441; P_en: 6441; P_ej: 6441 × 48; P_vc: 943; P_hv: 6441; U_dim = [1891, 8692, 3627, 2346, 98, 1030]; U_ga: 1891; U_gb: 1891; U_gL: 1891; U_hg: 8692; U_hl: 8692 × 3; U_fg: 3627; U_fn: 3627; U_fo: 1891; U_pa: 2346; U_pb: 2346; U_en: 2346; U_ej: 2346 × 98; U_vc: 1030; U_hv: 2346; C_dim = [153, 1269, 303, 921, 10]; C_ga: 153; C_gb: 153; C_gL: 153; C_hg: 1269; C_hl: 1269 × 3; C_fg: 303; C_fn: 303; C_fo: 153; C_pa: 921; C_pb: 921; C_en: 921; C_ej: 921 × 10; OX: 604 × 921; OY: 2648 × 921; OC: 604 × 240; OW: 113 × 113; OYc: 127 × 921; par: 10; OAB: 113 × 113; uc: 15; ug: 15; dims = [214, 989, 921, 113, 15, 240, 6, 1491412]; pm: 5040 × 7; pinv: 823543; a_y: 5040; a_dim = [60, 1500]; a_C: 60 × 68; a_t: 1500 × 7; a_c: 1500; ….

The calls to `show` printed:

```text
[-14.91353545952256515680195 +/- 7.31e-17]
[-14.27887149059842830445214 +/- 4.11e-22]
[-15.01945109188222308038509 +/- 4.15e-22]
[-14.12353335294098854344274 +/- 3.64e-17]
```

## Proof

Comments that start with `-->` or `/->` are Lean's own output: what is new in the first goal and its hypotheses before the next tactic, apart from very long entries. In them, … is a subterm that hasn't changed since that goal or hypothesis was last shown.

```lean
-- Left out here: 1364 repetitive declarations (Config, unit, unitOf, …, admits_confined).
section
noncomputable section
namespace W
open QM Real Finset MeasureTheory Numerics

theorem fold_or (N H : ℕ) (D T : ℕ → ℕ → ℝ) (hT : ∀ a b, T a b = if b ≤ a then D a b else D (N - 1 - a) (N - b)) (i j : ℕ) :
    let v := if j ≤ i then (if H ≤ i ∧ i < N then T (N - 1 - i) (N - j) else T i j) else (if H ≤ j ∧ j < N then T (N - 1 - j) (N - i) else T j i)
    v = D i j ∨ v = D j i := by
  have key (i j : ℕ) (h : j ≤ i) : (if H ≤ i ∧ i < N then T (N - 1 - i) (N - j) else T i j) = D i j := by
    split_ifs with c
    --> c : H ≤ i ∧ i < N  ⊢ T (N - 1 - i) (N - j) = D i j
    · rw [hT, if_neg (by omega)]; /-> ⊢ D (N - 1 - (N - 1 - i)) (N - (N - j)) = D i j -/ congr 1 <;> omega
    --> c : ¬(H ≤ i ∧ i < N)  ⊢ T i j = D i j
    · rw [hT, if_pos h]
  intro v
  --> v : ℝ  ⊢ v = D i j ∨ v = D j i
  by_cases h : j ≤ i
  --> h : j ≤ i
  · exact .inl ((if_pos h).trans (key i j h))
  --> h : ¬j ≤ i
  · exact .inr ((if_neg h).trans (key j i (by omega)))

structure HRec (F : ℕ → ℝ) (x y z : ℝ) (R : ℕ → ℕ → ℕ → ℕ → ℝ) : Prop where
  zero : ∀ n, R n 0 0 0 = F n
  sx : ∀ n t u v, R n (t + 1) u v = x * R (n + 1) t u v + t * R (n + 1) (t - 1) u v
  sy : ∀ n u v, R n 0 (u + 1) v = y * R (n + 1) 0 u v + u * R (n + 1) 0 (u - 1) v
  sz : ∀ n v, R n 0 0 (v + 1) = z * R (n + 1) 0 0 v + v * R (n + 1) 0 0 (v - 1)

theorem HRec.unique {F x y z R R'} (h : HRec F x y z R) (h' : HRec F x y z R') (t u v n : ℕ) : R n t u v = R' n t u v := by
  induction t using HermiteGaussian.two_steps generalizing n with
  --> a : ∀ (n : ℕ), R n t u v = R' n t u v;  b : ∀ (n : ℕ), R n (t - 1) u v = R' n (t - 1) u v
  --> ⊢ R n (t + 1) u v = R' n (t + 1) u v
  | succ t a b => rw [h.sx, h'.sx, a, b]
  | zero =>
    --> ⊢ R n 0 u v = R' n 0 u v
    induction u using HermiteGaussian.two_steps generalizing n with
    --> a : ∀ (n : ℕ), R n 0 t v = R' n 0 t v;  b : ∀ (n : ℕ), R n 0 (t - 1) v = R' n 0 (t - 1) v
    --> ⊢ R n 0 (t + 1) v = R' n 0 (t + 1) v
    | succ t a b => rw [h.sy, h'.sy, a, b]
    | zero =>
      --> ⊢ R n 0 0 v = R' n 0 0 v
      induction v using HermiteGaussian.two_steps generalizing n with
      --> a : ∀ (n : ℕ), R n 0 0 t = R' n 0 0 t;  b : ∀ (n : ℕ), R n 0 0 (t - 1) = R' n 0 0 (t - 1)
      --> ⊢ R n 0 0 (t + 1) = R' n 0 0 (t + 1)
      | succ t a b => rw [h.sz, h'.sz, a, b]
      --> ⊢ R n 0 0 0 = R' n 0 0 0
      | zero => rw [h.zero, h'.zero]

theorem HRec.const_mul {F x y z R} (h : HRec F x y z R) (c : ℝ) : HRec (fun n => c * F n) x y z fun n t u v => c * R n t u v :=
  ⟨fun n => by rw [h.zero], fun _ _ _ _ => by rw [h.sx]; ring, fun _ _ _ => by rw [h.sy]; ring, fun _ _ => by rw [h.sz]; /-> ⊢ c * (z * R (x✝¹ + 1) 0 0 x✝ + ↑x✝ * R (x✝¹ + 1) 0 0 (x✝ - 1)) = z * (c * R (x✝¹ + 1) 0 0 x✝) + ↑x✝ * (c * R (x✝¹ + 1) 0 0 (x✝ - 1)) -/ ring⟩

theorem HRec.add {F G x y z R S} (h : HRec F x y z R) (k : HRec G x y z S) : HRec (fun n => F n + G n) x y z fun n t u v => R n t u v + S n t u v :=
  ⟨fun n => by rw [h.zero, k.zero], fun _ _ _ _ => by rw [h.sx, k.sx]; ring, fun _ _ _ => by rw [h.sy, k.sy]; ring, fun _ _ => by rw [h.sz, k.sz]; /-> ⊢ z * R (x✝¹ + 1) 0 0 x✝ + ↑x✝ * R (x✝¹ + 1) 0 0 (x✝ - 1) + (z * S (x✝¹ + 1) 0 0 x✝ + ↑x✝ * S (x✝¹ + 1) 0 0 (x✝ - 1)) = z * (R (x✝¹ + 1) 0 0 x✝ + S (x✝¹ + 1) 0 0 x✝) + ↑x✝ * (R (x✝¹ + 1) 0 0 (x✝ - 1) + S (x✝¹ + 1) 0 0 (x✝ - 1)) -/ ring⟩

def pt (c : ℕ → ℝ) : Space := .toLp 2 fun k => c k

structure Radial (K : Space → ℝ) (Φ : ℝ → ℝ → ℕ → ℝ) : Prop where
  weight : ∀ C, Weight fun x => K (x - C)
  even : ∀ x, K (-x) = K x
  ex : ∀ p, 0 < p → ∀ P C : Space, ∃ R, HRec (Φ p ((P 0 - C 0) ^ 2 + (P 1 - C 1) ^ 2 + (P 2 - C 2) ^ 2)) (P 0 - C 0) (P 1 - C 1) (P 2 - C 2) R ∧
    ∀ t u v, ∫ x, K (x - C) * hermiteGauss p ![t, u, v] (P - x) = R 0 t u v

theorem Radial.w {K Φ} (h : Radial K Φ) : Weight K := by simpa using h.weight 0

theorem Radial.eval {K Φ} (h : Radial K Φ) {p : ℝ} (hp : 0 < p) (P C : ℕ → ℝ) (c : ℝ) {F R}
    (hR : HRec F (P 0 - C 0) (P 1 - C 1) (P 2 - C 2) R)
    (hF : ∀ n, F n = c * Φ p ((P 0 - C 0) ^ 2 + (P 1 - C 1) ^ 2 + (P 2 - C 2) ^ 2) n) (t u v : ℕ) :
    c * ∫ x, K (x - pt C) * hermiteGauss p ![t, u, v] (pt P - x) = R 0 t u v := by
  obtain ⟨S, a, b⟩ := h.ex p hp (pt P) (pt C)
  --> S : ℕ → ℕ → ℕ → ℕ → ℝ
  --> a : HRec (Φ p (((pt P).ofLp 0 - (pt C).ofLp 0) ^ 2 + ((pt P).ofLp 1 - (pt C).ofLp 1) ^ 2 + ((pt P).ofLp 2 - (pt C).ofLp 2) ^ 2)) ((pt P).ofLp 0 - (pt C).ofLp 0) ((pt P).ofLp 1 - (pt C).ofLp 1) ((pt P).ofLp 2 - (pt C).ofLp 2) S
  --> b : ∀ (t u v : ℕ), ∫ (x : Space), K (x - pt C) * hermiteGauss p ![t, u, v] (pt P - x) = S 0 t u v
  rw [b]; obtain rfl := funext hF
  --> hR : HRec (fun x => c * Φ p ((P 0 - C 0) ^ 2 + (P 1 - C 1) ^ 2 + (P 2 - C 2) ^ 2) x) (P 0 - C 0) (P 1 - C 1) (P 2 - C 2) R
  --> hF : ∀ (n : ℕ), (fun x => c * Φ p … x) n = c * Φ p ((P 0 - C 0) ^ 2 + (P 1 - C 1) ^ 2 + (P 2 - C 2) ^ 2) n
  --> ⊢ c * S 0 t u v = R 0 t u v
  exact (a.const_mul c).unique hR t u v 0

theorem weight_inv (C : Space) : Weight fun x : Space => 1 / ‖x - C‖ := by simpa using Weight.inv_norm (Onto.id.sub_const C)

def KC (x : Space) : ℝ := 1 / ‖x‖
theorem radC : Radial KC kerC := by
  refine ⟨weight_inv, fun x => by simp [KC], fun p hp P C => ⟨fun n t u v => 2 * π / p * hermiteCoulomb n p ![t, u, v] (P - C), ?_, fun t u v => hermiteGauss_coulomb hp⟩⟩
  --> p : ℝ;  hp : 0 < p;  P C : Space
  --> ⊢ HRec (kerC p ((P.ofLp 0 - C.ofLp 0) ^ 2 + (P.ofLp 1 - C.ofLp 1) ^ 2 + (P.ofLp 2 - C.ofLp 2) ^ 2)) (P.ofLp 0 - C.ofLp 0) (P.ofLp 1 - C.ofLp 1) (P.ofLp 2 - C.ofLp 2) fun n t u v => 2 * π / p * hermiteCoulomb n p ![t, u, v] (P - C)
  exact HRec.const_mul (R := fun n t u v => hermiteCoulomb n p ![t, u, v] (P - C))
    ⟨fun n => hermiteCoulomb_zero, fun _ _ _ _ => hermiteCoulomb_succ_x, fun _ _ _ => hermiteCoulomb_succ_y, fun _ _ => hermiteCoulomb_succ_z⟩ _

theorem radG {q : ℝ} (hq : 0 ≤ q) : Radial (fun x => exp (-q * ‖x‖ ^ 2)) (kerG q) := by
  refine ⟨fun C => by fun_prop (disch := positivity), fun x => by simp, fun p hp P C => ⟨fun n t u v => √(π / (p + q)) ^ 3 * ((-2 * (p * q / (p + q))) ^ n * hermiteGauss (p * q / (p + q)) ![t, u, v] (P - C)), ?_, fun t u v => by rw [hermiteGauss_gaussian hp hq]; /-> p : ℝ;  hp : 0 < p;  P C : Space;  t u v : ℕ  ⊢ √(π / (p + q)) ^ 3 * hermiteGauss (p * q / (p + q)) ![t, u, v] (P - C) = (fun n t u v => √(π / (p + q)) ^ 3 * ((-2 * (p * q / (p + q))) ^ n * hermiteGauss (p * q / (p + q)) ![t, u, v] (P - C))) 0 t u v -/ simp⟩⟩
  --> p : ℝ;  hp : 0 < p;  P C : Space
  --> ⊢ HRec (kerG q p ((P.ofLp 0 - C.ofLp 0) ^ 2 + (P.ofLp 1 - C.ofLp 1) ^ 2 + (P.ofLp 2 - C.ofLp 2) ^ 2)) (P.ofLp 0 - C.ofLp 0) (P.ofLp 1 - C.ofLp 1) (P.ofLp 2 - C.ofLp 2) fun n t u v => √(π / (p + q)) ^ 3 * ((-2 * (p * q / (p + q))) ^ n * hermiteGauss (p * q / (p + q)) ![t, u, v] (P - C))
  unfold kerG
  --> ⊢ HRec (fun n => have e := p * q / (p + q); √(π / (p + q)) ^ 3 * ((-2 * e) ^ n * rexp (-e * …))) (P.ofLp 0 - C.ofLp 0) (P.ofLp 1 - C.ofLp 1) (P.ofLp 2 - C.ofLp 2) …
  dsimp only
  --> ⊢ HRec (fun n => √(π / (p + q)) ^ 3 * ((-2 * (p * q / (p + q))) ^ n * rexp (-(p * q / (p + q)) * …))) (P.ofLp 0 - C.ofLp 0) (P.ofLp 1 - C.ofLp 1) (P.ofLp 2 - C.ofLp 2) …
  generalize p * q / (p + q) = e
  --> e : ℝ
  --> ⊢ HRec (fun n => √(π / (p + q)) ^ 3 * ((-2 * e) ^ n * rexp (-e * …))) (P.ofLp 0 - C.ofLp 0) (P.ofLp 1 - C.ofLp 1) (P.ofLp 2 - C.ofLp 2) fun n t u v => √(π / (p + q)) ^ 3 * ((-2 * e) ^ n * hermiteGauss e ![t, u, v] (P - C))
  refine HRec.const_mul (R := fun n t u v => (-2 * e) ^ n * hermiteGauss e ![t, u, v] (P - C)) ⟨fun n => ?_, ?_, ?_, ?_⟩ _
  --> n : ℕ  ⊢ (-2 * e) ^ n * hermiteGauss e ![0, 0, 0] (P - C) = (-2 * e) ^ n * …
  · simp [hermiteGauss_eq_prod, Fin.prod_univ_three, HermiteGaussian.D_zero, ← exp_add]; left; /-> ⊢ -(e * (P.ofLp 0 - C.ofLp 0) ^ 2) + -(e * (P.ofLp 1 - C.ofLp 1) ^ 2) + -(e * (P.ofLp 2 - C.ofLp 2) ^ 2) = -(e * …) -/ ring
  --> ⊢ ∀ (n t u v : ℕ), (-2 * e) ^ n * hermiteGauss e ![t + 1, u, v] (P - C) = (P.ofLp 0 - C.ofLp 0) * ((-2 * e) ^ (n + 1) * hermiteGauss e ![t, u, v] (P - C)) + ↑t * ((-2 * e) ^ (n + 1) * hermiteGauss e ![t - 1, u, v] (P - C))
  all_goals (intros; simp [hermiteGauss_eq_prod, Fin.prod_univ_three, HermiteGaussian.D_succ]; ring)

theorem Radial.sum {K : ℕ → Space → ℝ} {Φ : ℕ → ℝ → ℝ → ℕ → ℝ} (h : ∀ i, Radial (K i) (Φ i)) (c : ℕ → ℝ) (N : ℕ) :
    Radial (fun x => ∑ i ∈ range N, c i * K i x) fun p d n => ∑ i ∈ range N, c i * Φ i p d n := by
  have hw := fun i => (h i).weight
  --> hw : ∀ (i : ℕ) (C : Space), Weight fun x => K i (x - C)
  refine ⟨fun C => Weight.sum _ fun i _ => (hw i C).const_mul _, fun x => by simp only [(h _).even], fun p hp P C => ?_⟩
  --> p : ℝ;  hp : 0 < p;  P C : Space
  --> ⊢ ∃ R, HRec (fun n => ∑ i ∈ range N, c i * Φ i p ((P.ofLp 0 - C.ofLp 0) ^ 2 + (P.ofLp 1 - C.ofLp 1) ^ 2 + (P.ofLp 2 - C.ofLp 2) ^ 2) n) (P.ofLp 0 - C.ofLp 0) (P.ofLp 1 - C.ofLp 1) (P.ofLp 2 - C.ofLp 2) R ∧ ∀ (t u v : ℕ), ∫ (x : Space), (∑ i ∈ range N, c i * K i (x - C)) * hermiteGauss p ![t, u, v] (P - x) = R 0 t u v
  choose R a b using fun i => (h i).ex p hp P C
  --> R : ℕ → ℕ → ℕ → ℕ → ℕ → ℝ
  --> a : ∀ (i : ℕ), HRec (Φ i p ((P.ofLp 0 - C.ofLp 0) ^ 2 + (P.ofLp 1 - C.ofLp 1) ^ 2 + (P.ofLp 2 - C.ofLp 2) ^ 2)) (P.ofLp 0 - C.ofLp 0) (P.ofLp 1 - C.ofLp 1) (P.ofLp 2 - C.ofLp 2) (R i)
  --> b : ∀ (i t u v : ℕ), ∫ (x : Space), K i (x - C) * hermiteGauss p ![t, u, v] (P - x) = R i 0 t u v
  refine ⟨fun n t u v => ∑ i ∈ range N, c i * R i n t u v, ?_, fun t u v => ?_⟩
  --> ⊢ HRec … (P.ofLp 0 - C.ofLp 0) (P.ofLp 1 - C.ofLp 1) (P.ofLp 2 - C.ofLp 2) fun n t u v => ∑ i ∈ range N, c i * R i n t u v
  · induction N with
    --> ⊢ HRec (fun n => ∑ i ∈ range 0, …) (P.ofLp 0 - C.ofLp 0) (P.ofLp 1 - C.ofLp 1) (P.ofLp 2 - C.ofLp 2) fun n t u v => ∑ i ∈ range 0, c i * R i n t u v
    | zero => constructor <;> simp
    --> ih : HRec (fun n => ∑ i ∈ range N, c i * Φ i p ((P.ofLp 0 - C.ofLp 0) ^ 2 + (P.ofLp 1 - C.ofLp 1) ^ 2 + (P.ofLp 2 - C.ofLp 2) ^ 2) n) (P.ofLp 0 - C.ofLp 0) (P.ofLp 1 - C.ofLp 1) (P.ofLp 2 - C.ofLp 2) fun n t u v => ∑ i ∈ range N, c i * R i n t u v
    --> ⊢ HRec (fun n => ∑ i ∈ range (N + 1), …) (P.ofLp 0 - C.ofLp 0) (P.ofLp 1 - C.ofLp 1) (P.ofLp 2 - C.ofLp 2) fun n t u v => ∑ i ∈ range (N + 1), c i * R i n t u v
    | succ N ih => simpa only [sum_range_succ] using ih.add ((a N).const_mul (c N))
  --> t u v : ℕ  ⊢ … = (fun n t u v => ∑ i ∈ range N, c i * R i n t u v) 0 t u v
  · simp only [sum_mul, ← b, mul_assoc, ← integral_const_mul]
    --> ⊢ ∫ (x : Space), ∑ x_1 ∈ range N, c x_1 * (K x_1 (x - C) * hermiteGauss p ![t, u, v] (P - x)) = ∑ x ∈ range N, ∫ (a : Space), c x * (K x (a - C) * hermiteGauss p ![t, u, v] (P - a))
    refine integral_finsetSum _ fun i _ => Integrable.const_mul ?_ _
    --> i : ℕ;  x✝ : i ∈ range N
    --> ⊢ Integrable (fun x => K i (x - C) * hermiteGauss p ![t, u, v] (P - x)) volume
    have : Rapid fun x => hermiteGauss p ![t, u, v] (P - x) := by fun_prop (disch := positivity)
    exact ((hw i C).mul_rapid this).integrable

def KU (x : Space) : ℝ := ∑ i ∈ range nUg, uc i * exp (-|ug i| * ‖x‖ ^ 2)
def KW (x : Space) : ℝ := ∑ i ∈ range 2, wc i * exp (-wg i * ‖x‖ ^ 2)
theorem wg_pos (i : ℕ) : 0 < wg i := by unfold wg; /-> ⊢ 0 < if i = 0 then 6e-3 else 5e-4 -/ split_ifs <;> norm_num
theorem wc_pos (i : ℕ) : 0 < wc i := by unfold wc; /-> ⊢ 0 < if i = 0 then 0.12 else 3e-2 -/ split_ifs <;> norm_num
theorem radU : Radial KU kerU := Radial.sum (fun i => radG (abs_nonneg (ug i))) uc nUg
theorem radW : Radial KW kerW := Radial.sum (fun i => radG (wg_pos i).le) wc 2
theorem radWW : Radial (fun x => KW x ^ 2) kerWW := by
  have := Radial.sum (fun i => Radial.sum (fun j => radG (add_pos (wg_pos i) (wg_pos j)).le) wc 2) wc 2
  --> this : Radial (fun x => ∑ i ∈ range 2, wc i * ∑ i_1 ∈ range 2, wc i_1 * rexp (-(wg i + wg i_1) * ‖x‖ ^ 2)) fun p d n => ∑ i ∈ range 2, wc i * ∑ i_1 ∈ range 2, wc i_1 * kerG (wg i + wg i_1) p d n
  have e : (fun x => KW x ^ 2) = fun x => ∑ i ∈ range 2, wc i * ∑ j ∈ range 2, wc j * exp (-(wg i + wg j) * ‖x‖ ^ 2) := by
    ext x; simp only [KW, sum_range_succ, sum_range_zero, neg_add, add_mul, exp_add]; /-> x : Space  ⊢ (0 + wc 0 * rexp (-wg 0 * ‖x‖ ^ 2) + wc 1 * rexp (-wg 1 * ‖x‖ ^ 2)) ^ 2 = 0 + wc 0 * (0 + wc 0 * (rexp (-wg 0 * ‖x‖ ^ 2) * rexp (-wg 0 * ‖x‖ ^ 2)) + wc 1 * (rexp (-wg 0 * ‖x‖ ^ 2) * rexp (-wg 1 * ‖x‖ ^ 2))) + wc 1 * (0 + wc 0 * (rexp (-wg 1 * ‖x‖ ^ 2) * rexp (-wg 0 * ‖x‖ ^ 2)) + wc 1 * (rexp (-wg 1 * ‖x‖ ^ 2) * rexp (-wg 1 * ‖x‖ ^ 2))) -/ ring
  rw [e]; /-> ⊢ Radial (fun x => ∑ i ∈ range 2, wc i * ∑ j ∈ range 2, wc j * rexp (-(wg i + wg j) * ‖x‖ ^ 2)) kerWW -/ exact this

def inter (K ρ σ : Space → ℝ) : ℝ := ∫ x, ∫ y, ρ x * σ y * K (x - y)

theorem inter_comm {K Φ ρ σ} (h : Radial K Φ) (a : Rapid ρ) (b : Rapid σ) : inter K ρ σ = inter K σ ρ := by
  unfold inter
  --> ⊢ ∫ (x : Space) (y : Space), ρ x * σ y * K (x - y) = ∫ (x : Space) (y : Space), σ x * ρ y * K (x - y)
  simp only [← mul_comm (K _)]
  --> ⊢ ∫ (x : Space) (y : Space), K (x - y) * (ρ x * σ y) = ∫ (x : Space) (y : Space), K (x - y) * (σ x * ρ y)
  rw [integral_integral_swap (HermiteGaussian.integrable_pair h.w a b)]
  --> ⊢ ∫ (y : Space) (x : Space), K (x - y) * (ρ x * σ y) = ∫ (x : Space) (y : Space), K (x - y) * (σ x * ρ y)
  congr 1; ext x; congr 1; ext y
  --> x y : Space  ⊢ K (y - x) * (ρ y * σ x) = K (x - y) * (σ x * ρ y)
  rw [← h.even, neg_sub]; /-> ⊢ K (x - y) * (ρ y * σ x) = K (x - y) * (σ x * ρ y) -/ ring

theorem al_pos (s : ℕ) : 0 < al s := exp_pos _
theorem al_nn (s : ℕ) : 0 ≤ al s := (al_pos s).le
theorem al0_nn (s : ℕ) : 0 ≤ al0 s := by simp [al0]
def prim (a k : ℕ) : Space → ℝ := gto (al (ts a k)) (pt (sc (ts a k))) fun d => tl a k d
def prim0 (a k : ℕ) : Space → ℝ := gto (al0 (ts0 a k)) (pt (sc (ts0 a k))) fun d => tl0 a k d
def ao (a : ℕ) (x : Space) : ℝ := ∑ k ∈ range (nt a), tc a k * prim a k x
def ao0 (a : ℕ) (x : Space) : ℝ := ∑ k ∈ range (nt0 a), tc0 a k * prim0 a k x
theorem ao0_eq (a : ℕ) (x : Space) : ao0 a x = 1 := by simp [ao0, nt0, tc0, prim0, gto, al0, tl0]
@[fun_prop] theorem trial_prim (a k : ℕ) : Trial (prim a k) := trial_gto (al_pos _)
@[fun_prop] theorem trial_ao (a : ℕ) : Trial (ao a) := by unfold ao; /-> ⊢ Trial fun x => ∑ k ∈ range (nt a), tc a k * prim a k x -/ fun_prop
@[fun_prop] theorem rapid_ao (a : ℕ) : Rapid (ao a) := (trial_ao a).rapid

theorem merge_one (N : ℕ) (hit : ℕ → ℕ) (c H : ℝ) (f : ℕ → ℝ) (h : ∀ e, hit e = 1 → f e = H)
    (k : (∑ e ∈ range N, if hit e = 1 then 1 else 0) = 1 ∨ c = 0) : c * H = ∑ e ∈ range N, (if hit e = 1 then c else 0) * f e := by
  rcases k with k | k
  --> k : (∑ e ∈ range N, if hit e = 1 then 1 else 0) = 1
  · have : ∀ e, (if hit e = 1 then c else 0) * f e = ((if hit e = 1 then 1 else 0 : ℕ) : ℝ) * (c * H) := by
      intro e; /-> e : ℕ -/ split_ifs with a <;> simp [h e, a]
    simp only [this]; rw [← sum_mul, ← Nat.cast_sum, k]; /-> ⊢ c * H = ↑1 * (c * H) -/ simp
  --> k : c = 0
  · simp [k]

theorem pc_comm (a b : ℝ) (A B : Space) : productCentre a A b B = productCentre b B a A := by simp [productCentre, add_comm]
end W
end
end

-- Module Ana
section
noncomputable section
namespace W
open QM Real Finset MeasureTheory Numerics

theorem weight_dinv (c : Space) (k : Fin 3) : Weight fun x : Space => 1 / ‖x - c‖ ^ 2 * ((x - c) k / ‖x - c‖) := by
  refine Weight.mul_slow (by fun_prop) (Slow.of_bounded (C := 1) (by fun_prop) fun x => ?_)
  --> x : Space  ⊢ |(x - c).ofLp k / ‖x - c‖| ≤ 1
  rw [abs_div, abs_norm]
  --> ⊢ |(x - c).ofLp k| / ‖x - c‖ ≤ 1
  exact div_le_one_of_le₀ (PiLp.norm_apply_le (x - c) k) (norm_nonneg _)

theorem weak_inv (c : Space) (k : Fin 3) : WeakDeriv (unit k) (fun x : Space => 1 / ‖x - c‖) fun x => -(1 / ‖x - c‖ ^ 2 * ((x - c) k / ‖x - c‖)) := by
  refine .of_lines (weight_inv c) (weight_dinv c k).neg ?_
  --> ⊢ ∀ᵐ (x : Space), (Continuous fun t => 1 / ‖x + t • unit k - c‖) ∧ {t | ¬HasDerivAt (fun t => 1 / ‖x + t • unit k - c‖) (-(1 / ‖x + t • unit k - c‖ ^ 2 * ((x + t • unit k - c).ofLp k / ‖x + t • unit k - c‖))) t}.Countable
  filter_upwards [ae_line_misses (.id ℝ Space) Function.surjective_id c (unit k)] with x hx
  --> x : Space;  hx : ∀ (t : ℝ), (ContinuousLinearMap.id ℝ Space) (x + t • unit k) ≠ c
  have hr (t : ℝ) : 0 < ‖x + t • unit k - c‖ := norm_sub_pos_iff.2 (hx t)
  simp only [add_sub_right_comm x] at hr ⊢
  --> hr : ∀ (t : ℝ), 0 < ‖x - c + t • unit k‖
  --> ⊢ (Continuous fun t => 1 / ‖x - c + t • unit k‖) ∧ {t | ¬HasDerivAt (fun t => 1 / ‖x - c + t • unit k‖) (-(1 / ‖x - c + t • unit k‖ ^ 2 * ((x - c + t • unit k).ofLp k / ‖x - c + t • unit k‖))) t}.Countable
  generalize x - c = y at *
  --> y : Space;  hr : ∀ (t : ℝ), 0 < ‖y + t • unit k‖
  --> ⊢ (Continuous fun t => 1 / ‖y + t • unit k‖) ∧ {t | ¬HasDerivAt (fun t => 1 / ‖y + t • unit k‖) (-(1 / ‖y + t • unit k‖ ^ 2 * ((y + t • unit k).ofLp k / ‖y + t • unit k‖))) t}.Countable
  have d (t : ℝ) : HasDerivAt (fun t : ℝ => 1 / ‖y + t • unit k‖) (-(1 / ‖y + t • unit k‖ ^ 2 * ((y + t • unit k) k / ‖y + t • unit k‖))) t := by
    have h1 : HasDerivAt (fun t : ℝ => ‖y + t • unit k‖ ^ 2) (2 * (y k + t)) t := by
      simp only [Hardy.norm_line]
      --> ⊢ HasDerivAt (fun t => (y.ofLp k + t) ^ 2 + (‖y‖ ^ 2 - y.ofLp k ^ 2)) (2 * (y.ofLp k + t)) t
      simpa using (((hasDerivAt_id' t).const_add (y k)).fun_pow 2).add_const (‖y‖ ^ 2 - y k ^ 2)
    have h2 := h1.sqrt (pow_pos (hr t) 2).ne'
    --> h2 : HasDerivAt (fun y_1 => √(‖y + y_1 • unit k‖ ^ 2)) (2 * (y.ofLp k + t) / (2 * √(‖y + t • unit k‖ ^ 2))) t
    simp only [sqrt_sq (norm_nonneg _)] at h2
    --> h2 : HasDerivAt (fun y_1 => ‖y + y_1 • unit k‖) (2 * (y.ofLp k + t) / (2 * ‖y + t • unit k‖)) t
    have hk : (y + t • unit k) k = y k + t := by simp [unit]
    refine ((hasDerivAt_const t (1 : ℝ)).fun_div h2 (hr t).ne').congr_deriv ?_
    --> ⊢ (0 * ‖y + t • unit k‖ - 1 * (2 * (y.ofLp k + t) / (2 * ‖y + t • unit k‖))) / ‖y + t • unit k‖ ^ 2 = -…
    rw [hk]; /-> ⊢ … = -(1 / ‖y + t • unit k‖ ^ 2 * ((y.ofLp k + t) / ‖y + t • unit k‖)) -/ ring
  exact ⟨continuous_iff_continuousAt.2 fun t => (d t).continuousAt, by simp only [d, not_true_eq_false, Set.setOf_false, Set.countable_empty]⟩

theorem ray_int {g : Space → ℝ} (hg : Test g) (c : Space) (hF : Integrable fun x => pd x g (x + c) / ‖x‖ ^ 3) :
    ∫ x, pd x g (x + c) / ‖x‖ ^ 3 = -(4 * π) * g c := by
  have : IsFiniteMeasure solidAngle := (integrable_const_iff_isFiniteMeasure (one_ne_zero (α := ℝ))).1 (integrable_solidAngle continuous_const)
  have sm : ContDiff ℝ (⊤ : ℕ∞) g := hg.1
  obtain ⟨R, hR⟩ := hg.2.isCompact.isBounded.subset_closedBall c
  --> R : ℝ;  hR : tsupport g ⊆ Metric.closedBall c R
  have out {ω : Space} (hω : ‖ω‖ = 1) {r : ℝ} (hr : r ∉ Set.Icc (-R) R) : r • ω + c ∉ tsupport g := fun m =>
    hr (abs_le.1 (by simpa [norm_smul, hω] using hR m))
  let h (p : ℝ × Space) : ℝ := fderiv ℝ g (p.1 • p.2 + c) p.2
  have hc : Continuous h := by have := sm.continuous_fderiv (by simp); /-> this : Continuous (fderiv ℝ g) -/ fun_prop
  have cK : IsCompact (Set.Icc (-R) R ×ˢ Metric.sphere (0 : Space) 1) := isCompact_Icc.prod (isCompact_sphere _ _)
  let H := (Set.Icc (-R) R ×ˢ Metric.sphere (0 : Space) 1).indicator h
  have hH {ω : Space} (hω : ‖ω‖ = 1) (r : ℝ) : H (r, ω) = h (r, ω) := by
    refine Set.indicator_apply_eq_self.2 fun m => ?_
    --> m : (r, ω) ∉ Set.Icc (-R) R ×ˢ Metric.sphere 0 1  ⊢ h (r, ω) = 0
    simp only [h, fderiv_of_notMem_tsupport ℝ (out hω (r := r) fun a => m ⟨a, by simpa using hω⟩)]; /-> ⊢ 0 ω = 0 -/ rfl
  have iH : Integrable H ((volume.restrict (Set.Ioi (0 : ℝ))).prod solidAngle) :=
    (hc.continuousOn.integrableOn_compact cK).integrable_indicator cK.measurableSet
  rw [integral_radius_solidAngle hF, setIntegral_congr_fun (g := fun r => ∫ ω, H (r, ω) ∂solidAngle) measurableSet_Ioi,
    integral_integral_swap (f := fun r ω => H (r, ω)) iH, solidAngle_congr (g := fun _ => -g c), integral_solidAngle continuous_const]
  --> ⊢ ∫ (θ : ℝ) in 0..π, ∫ (φ : ℝ) in -π..π, sin θ * -g c = -(4 * π) * g c
  · simp only [intervalIntegral.integral_const, smul_eq_mul, intervalIntegral.integral_const_mul, intervalIntegral.integral_mul_const, integral_sin, cos_zero, cos_pi]; /-> ⊢ (1 - -1) * ((π - -π) * -g c) = -(4 * π) * g c -/ ring
  --> ⊢ ∀ (ω : Space), ‖ω‖ = 1 → ∫ (x : ℝ) in Set.Ioi 0, H (x, ω) = -g c
  · intro ω hω
    --> ω : Space;  hω : ‖ω‖ = 1
    have s : HasCompactSupport fun r : ℝ => g (r • ω + c) := .intro isCompact_Icc fun r hr => image_eq_zero_of_notMem_tsupport (out hω hr)
    have e := s.integral_Ioi_deriv_eq ((sm.of_le (by simp)).comp (by fun_prop)) 0
    --> e : ∫ (x : ℝ) in Set.Ioi 0, deriv (g ∘ fun r => r • ω + c) x = -(g ∘ fun r => r • ω + c) 0
    simp only [Function.comp_apply, zero_smul, zero_add] at e
    --> e : ∫ (x : ℝ) in Set.Ioi 0, deriv (g ∘ fun r => r • ω + c) x = -g c
    rw [← e]; congr 1; ext r; rw [hH hω]
    --> r : ℝ  ⊢ h (r, ω) = deriv (g ∘ fun r => r • ω + c) r
    have := (hg.differentiable (r • ω + c)).hasFDerivAt.comp_hasDerivAt r (((hasDerivAt_id' r).smul_const ω).add_const c)
    --> this : HasDerivAt (g ∘ fun x => x • ω + c) ((fderiv ℝ g (r • ω + c)) (1 • ω)) r
    rw [one_smul] at this; /-> this : HasDerivAt (g ∘ fun x => x • ω + c) ((fderiv ℝ g (r • ω + c)) ω) r -/ exact this.deriv.symm
  --> ⊢ Set.EqOn (fun r => r ^ 2 * ∫ (ω : Space), pd (r • ω) g (r • ω + c) / ‖r • ω‖ ^ 3 ∂solidAngle) (fun r => ∫ (ω : Space), H (r, ω) ∂solidAngle) (Set.Ioi 0)
  · intro r (hr : 0 < r)
    --> r : ℝ;  hr : 0 < r
    --> ⊢ (fun r => r ^ 2 * ∫ (ω : Space), pd (r • ω) g (r • ω + c) / ‖r • ω‖ ^ 3 ∂solidAngle) r = (fun r => ∫ (ω : Space), H (r, ω) ∂solidAngle) r
    dsimp only
    --> ⊢ … = ∫ (ω : Space), H (r, ω) ∂solidAngle
    rw [← integral_const_mul]; refine solidAngle_congr fun ω hω => ?_
    --> ω : Space;  hω : ‖ω‖ = 1  ⊢ r ^ 2 * (pd (r • ω) g (r • ω + c) / ‖r • ω‖ ^ 3) = H (r, ω)
    simp only [hH hω, h, pd, map_smul, norm_smul, hω, smul_eq_mul, norm_of_nonneg hr.le]; /-> ⊢ r ^ 2 * (r * (fderiv ℝ g (r • ω + c)) ω / (r * 1) ^ 3) = (fderiv ℝ g (r • ω + c)) ω -/ field_simp

theorem fundamental {g : Space → ℝ} (hg : Test g) (c : Space) : ∫ x, 1 / ‖x - c‖ * lap g x = -(4 * π) * g c := …  -- left out, as it's proved elsewhere

theorem sobolev {y f : Space → ℝ} (hy : Trial y) (hf : Trial f) :
    2 * (∫ x, y x * f x) - form₁ (fun _ => 0) f f ≤ inter KC y y / (2 * π) := by
  obtain ⟨F, hF⟩ := hf.exists_approximates
  --> F : ℕ → Space → ℝ;  hF : Approximates F f
  refine le_of_tendsto' (((hF.value.integral_mul hy.weight).const_mul 2).sub (hF.tendsto_form₁ hF (Weight.const 0))) fun n => ?_
  --> n : ℕ  ⊢ (2 * ∫ (x : Space), y x * F n x) - form₁ (fun x => 0) (F n) (F n) ≤ inter KC y y / (2 * π)
  have hg := hF.test n; generalize F n = g at hg
  --> g : Space → ℝ;  hg : Test g
  --> ⊢ (2 * ∫ (x : Space), y x * g x) - form₁ (fun x => 0) g g ≤ inter KC y y / (2 * π)
  have t := coulomb_tangent_le (g := fun x => -(1 / 2) * lap g x) hy.rapid (hg.lap.const_mul _).rapid
  --> t : (2 * ∫ (x : Space) (y_1 : Space), y x * (-(1 / 2) * lap g y_1) / ‖x - y_1‖) - ∫ (x : Space) (y : Space), -(1 / 2) * lap g x * (-(1 / 2) * lap g y) / ‖x - y‖ ≤ ∫ (x : Space) (y_1 : Space), y x * y y_1 / ‖x - y_1‖
  have e (a : ℝ) (x : Space) : ∫ z, a * (-(1 / 2) * lap g z) / ‖x - z‖ = 2 * π * (a * g x) := by
    rw [show 2 * π * (a * g x) = -(a / 2) * (-(4 * π) * g x) by ring, ← fundamental hg x, ← integral_const_mul]
    --> ⊢ ∫ (z : Space), a * (-(1 / 2) * lap g z) / ‖x - z‖ = ∫ (a_1 : Space), -(a / 2) * (1 / ‖a_1 - x‖ * lap g a_1)
    congr 1; ext z; rw [norm_sub_rev]; /-> z : Space  ⊢ a * (-(1 / 2) * lap g z) / ‖z - x‖ = -(a / 2) * (1 / ‖z - x‖ * lap g z) -/ ring
  have k : ∫ x, -(1 / 2) * lap g x * g x = form₁ (fun _ => 0) g g := by
    simp only [form₁, zero_mul, add_zero, lap, mul_assoc, integral_const_mul, sum_mul]
    --> ⊢ -(1 / 2) * ∫ (a : Space), ∑ i, pd (unit i) (pd (unit i) g) a * g a = ∫ (x : Space), ∑ k, pd (unit k) g x * pd (unit k) g x / 2
    simp (disch := fun_prop) only [integral_finsetSum, integral_div]
    --> ⊢ -(1 / 2) * ∑ i, ∫ (a : Space), pd (unit i) (pd (unit i) g) a * g a = ∑ x, (∫ (a : Space), pd (unit x) g a * pd (unit x) g a) / 2
    simp only [by_parts (hg.pd _).tempered hg.trial, Fin.sum_univ_three]; /-> ⊢ -(1 / 2) * (((∫ (a : Space), pd (unit 0) (pd (unit 0) g) a * g a) + ∫ (a : Space), pd (unit 1) (pd (unit 1) g) a * g a) + ∫ (a : Space), pd (unit 2) (pd (unit 2) g) a * g a) = (-∫ (x : Space), pd (unit 0) (pd (unit 0) g) x * g x) / 2 + (-∫ (x : Space), pd (unit 1) (pd (unit 1) g) x * g x) / 2 + (-∫ (x : Space), pd (unit 2) (pd (unit 2) g) x * g x) / 2 -/ ring
  --> k : ∫ (x : Space), -(1 / 2) * lap g x * g x = form₁ (fun x => 0) g g
  simp only [e, integral_const_mul, k] at t
  --> t : 2 * (2 * π * ∫ (a : Space), y a * g a) - 2 * π * form₁ (fun x => 0) g g ≤ …
  rw [le_div_iff₀ (by positivity)]
  --> ⊢ ((2 * ∫ (x : Space), y x * g x) - form₁ (fun x => 0) g g) * (2 * π) ≤ inter KC y y
  simp only [inter, KC, mul_one_div]; /-> ⊢ … ≤ ∫ (x : Space) (y_1 : Space), y x * y y_1 / ‖x - y_1‖ -/ linarith

theorem hydrogen_cut {κ b : ℝ} (hκ : 0 < κ) (hb : 0 < b) (c : Space) (n : ℕ) {v : Space → ℝ} (hv : Weight v)
    (h : ∀ x, x ≠ c → 0 ≤ exp (-b * ‖x - c‖ ^ 2) ^ 2 * (κ * (n + 1) / ‖x - c‖ - κ ^ 2 / 2 + 2 * b ^ 2 * ‖x - c‖ ^ 2 - 3 * b) + v x) :
    ∃ u : ℕ × ℤ × ℕ → Space → ℝ, (∀ q ∈ hydrogenShells n, Weight (u q)) ∧
      ∀ f, Trial f → (∀ q ∈ hydrogenShells n, ∫ x, u q x * f x = 0) → 0 ≤ form₁ v f f := by
  obtain ⟨φ, dφ⟩ : ∃ φ : Space → ℝ, φ = fun x => exp (-b * ‖x - c‖ ^ 2) := ⟨_, rfl⟩
  have hφ : Trial φ := by rw [dφ]; /-> ⊢ Trial fun x => rexp (-b * ‖x - c‖ ^ 2) -/ fun_prop (disch := assumption)
  have s0 : ContDiff ℝ (⊤ : ℕ∞) fun x : Space => -b * ‖x - c‖ ^ 2 := contDiff_const.mul ((contDiff_id.sub contDiff_const).norm_sq ℝ)
  have sφ : ContDiff ℝ (⊤ : ℕ∞) φ := by rw [dφ]; /-> ⊢ ContDiff ℝ ↑⊤ fun x => rexp (-b * ‖x - c‖ ^ 2) -/ exact s0.exp
  have d1 (k : Fin 3) : pd (unit k) φ = fun x => φ x * (-2 * b * (x k - c k)) := by
    ext x; rw [dφ, pd_exp (s0.differentiable (by simp) x), pd_const_mul, pd_norm_sq]; /-> x : Space  ⊢ rexp (-b * ‖x - c‖ ^ 2) * (-b * (2 * (x.ofLp k - c.ofLp k))) = (fun x => rexp (-b * ‖x - c‖ ^ 2)) x * (-2 * b * (x.ofLp k - c.ofLp k)) -/ ring
  have d2 (k : Fin 3) (x : Space) : pd (unit k) (pd (unit k) φ) x = φ x * (4 * b ^ 2 * (x k - c k) ^ 2 - 2 * b) := by
    rw [d1, pd_mul (sφ.differentiable (by simp) x) (by fun_prop), d1, pd_const_mul, pd_sub (by fun_prop) (by fun_prop), pd_coord, pd_const]; simp; /-> ⊢ φ x * (2 * b * (x.ofLp k - c.ofLp k)) * (2 * b * (x.ofLp k - c.ofLp k)) + -(φ x * (2 * b)) = … -/ ring
  have hu : ∀ q ∈ hydrogenShells n, Weight fun x => sturmian κ q (x - c) / ‖x - c‖ * φ x := by
    intro q hq; have := trial_sturmian hκ hq; /-> q : ℕ × ℤ × ℕ;  hq : q ∈ hydrogenShells n;  this : Trial (sturmian κ q) -/ fun_prop
  refine ⟨_, hu, fun f hf h0 => ?_⟩
  --> f : Space → ℝ;  hf : Trial f
  --> h0 : ∀ q ∈ hydrogenShells n, ∫ (x : Space), sturmian κ q (x - c) / ‖x - c‖ * φ x * f x = 0
  have := hf.le_form₁ (e := 0) (c := fun q => κ * (n - q.1 - q.2.2)) hv hu ?_
  --> this : (0 * ∫ (x : Space), f x ^ 2) - ∑ a ∈ hydrogenShells n, κ * (↑n - ↑a.1 - ↑a.2.2) * (∫ (x : Space), sturmian κ a (x - c) / ‖x - c‖ * φ x * f x) ^ 2 ≤ form₁ v f f
  · rwa [sum_eq_zero fun q hq => by rw [h0 q hq]; ring, zero_mul, sub_zero] at this
  --> ⊢ ∀ (g : Space → ℝ), Test g → (0 * ∫ (x : Space), g x ^ 2) - ∑ a ∈ hydrogenShells n, κ * (↑n - ↑a.1 - ↑a.2.2) * (∫ (x : Space), sturmian κ a (x - c) / ‖x - c‖ * φ x * g x) ^ 2 ≤ form₁ v g g
  intro g hg
  --> g : Space → ℝ;  hg : Test g
  have tg : Test fun x => φ x * g x := ⟨sφ.mul hg.1, hg.2.mul_left⟩
  have st := sturmian_shells hκ c n tg
  --> st : (-(κ ^ 2 / 2) * ∫ (x : Space), (φ x * g x) ^ 2) - ∑ q ∈ hydrogenShells n, κ * (↑n - ↑q.1 - ↑q.2.2) * (∫ (x : Space), sturmian κ q (x - c) / ‖x - c‖ * (φ x * g x)) ^ 2 ≤ form₁ (fun x => -(κ * (↑n + 1)) / ‖x - c‖) (fun x => φ x * g x) fun x => φ x * g x
  simp only [← mul_assoc _ (φ _) (g _)] at st
  --> st : … - ∑ x ∈ hydrogenShells n, κ * (↑n - ↑x.1 - ↑x.2.2) * (∫ (x_1 : Space), sturmian κ x (x_1 - c) / ‖x_1 - c‖ * φ x_1 * g x_1) ^ 2 ≤ …
  suffices form₁ (fun x => -(κ * (n + 1)) / ‖x - c‖) (fun x => φ x * g x) (fun x => φ x * g x) + κ ^ 2 / 2 * (∫ x, (φ x * g x) ^ 2) ≤ form₁ v g g by linarith
  rw [form₁_self (by fun_prop) tg.trial, form₁_self hv hg.trial]
  --> ⊢ ((∫ (x : Space), gradSq (fun x => φ x * g x) x) / 2 + ∫ (x : Space), -(κ * (↑n + 1)) / ‖x - c‖ * (φ x * g x) ^ 2) + … ≤ (∫ (x : Space), gradSq g x) / 2 + ∫ (x : Space), v x * g x ^ 2
  simp only [gradSq]
  --> ⊢ ((∫ (x : Space), ∑ k, pd (unit k) (fun x => φ x * g x) x ^ 2) / 2 + …) + … ≤ (∫ (x : Space), ∑ k, pd (unit k) g x ^ 2) / 2 + ∫ (x : Space), v x * g x ^ 2
  rw [integral_finsetSum _ fun k _ => by fun_prop]
  --> ⊢ ((∑ i, ∫ (a : Space), pd (unit i) (fun x => φ x * g x) a ^ 2) / 2 + …) + … ≤ …
  simp only [integral_pd_mul_sq sφ hg, d2, Fin.sum_univ_three]
  simp (disch := fun_prop) only [← integral_const_mul, ← integral_div, ← integral_add, ← integral_sub]
  refine integral_mono_ae (by fun_prop) (by fun_prop) ?_
  filter_upwards [Measure.ae_ne volume c] with x hx
  --> x : Space;  hx : x ≠ c  ⊢ (long)
  have a := mul_nonneg (h x hx) (sq_nonneg (g x))
  --> a : 0 ≤ (rexp (-b * ‖x - c‖ ^ 2) ^ 2 * (κ * (↑n + 1) / ‖x - c‖ - κ ^ 2 / 2 + 2 * b ^ 2 * ‖x - c‖ ^ 2 - 3 * b) + v x) * g x ^ 2
  --> ⊢ (long)
  have n2 : ‖x - c‖ ^ 2 = (x 0 - c 0) ^ 2 + (x 1 - c 1) ^ 2 + (x 2 - c 2) ^ 2 := by simp [EuclideanSpace.norm_sq_eq, Fin.sum_univ_three]
  have l : φ x ^ 2 ≤ 1 := by
    rw [dφ]; /-> ⊢ (fun x => rexp (-b * ‖x - c‖ ^ 2)) x ^ 2 ≤ 1 -/ exact pow_le_one₀ (exp_pos _).le (exp_le_one_iff.2 (by nlinarith [sq_nonneg ‖x - c‖]))
  rw [show exp (-b * ‖x - c‖ ^ 2) = φ x by rw [dφ], n2] at a
  --> a : 0 ≤ (φ x ^ 2 * (κ * (↑n + 1) / ‖x - c‖ - κ ^ 2 / 2 + 2 * b ^ 2 * ((x.ofLp 0 - c.ofLp 0) ^ 2 + (x.ofLp 1 - c.ofLp 1) ^ 2 + (x.ofLp 2 - c.ofLp 2) ^ 2) - 3 * b) + v x) * g x ^ 2
  --> ⊢ (long)
  have m : 0 ≤ (1 - φ x ^ 2) * (pd (unit 0) g x ^ 2 + pd (unit 1) g x ^ 2 + pd (unit 2) g x ^ 2) := mul_nonneg (sub_nonneg.2 l) (by positivity)
  linear_combination a + m / 2

def TV : Submodule ℝ (Space → ℝ) where
  carrier := {f | Trial f}
  add_mem' := Trial.add
  zero_mem' := Trial.zero
  smul_mem' c _ h := Trial.const_mul h c

abbrev BF := TV →ₗ[ℝ] TV →ₗ[ℝ] ℝ
def mkB (Q : (Space → ℝ) → (Space → ℝ) → ℝ) (s : ∀ f g, Trial f → Trial g → Q f g = Q g f)
    (a : ∀ f g h, Trial f → Trial g → Trial h → Q (fun x => f x + g x) h = Q f h + Q g h) (m : ∀ c f g, Q (fun x => c * f x) g = c * Q f g) : BF :=
  LinearMap.mk₂ ℝ (fun f g => Q f.1 g.1) (fun f g h => a _ _ _ f.2 g.2 h.2) (fun c f g => m c _ _)
    (fun f g h => by rw [s _ _ f.2 (g + h).2, s _ _ f.2 g.2, s _ _ f.2 h.2]; /-> ⊢ Q ↑(g + h) ↑f = Q ↑g ↑f + Q ↑h ↑f -/ exact a _ _ _ g.2 h.2 f.2)
    (fun c f g => by rw [s _ _ f.2 (c • g).2, s _ _ f.2 g.2]; /-> ⊢ Q ↑(c • g) ↑f = c • Q ↑g ↑f -/ exact m c _ _)

def FQ (h : ℕ) (f g : Space → ℝ) : ℝ := if h < 16 then ∫ x, (if h / 4 = 0 then KC (x - pt (nX (h % 4))) else if h / 4 = 1 then KW (x - pt (nX (h % 4))) else if h / 4 = 2 then KW (x - pt (nX (h % 4))) ^ 2 else ‖x - pt (nX (h % 4))‖) * (f x * g x)
  else if h = 16 then ∫ x, f x * g x else if h = 17 then form₁ (fun _ => 0) f g else inter KC f g / (2 * π)

theorem inter_add {K Φ f g h} (r : Radial K Φ) (hf : Rapid f) (hg : Rapid g) (hh : Rapid h) : inter K (fun x => f x + g x) h = inter K f h + inter K g h := by
  simpa [inter] using interaction_sum_sum (ρ := ![f, g]) (σ := ![h]) r.w univ univ (fun _ => 1) (fun _ => 1) (by simp [hf, hg]) (by simp [hh])
end W
end
end

-- Module IntO
def IntO.Facts : Prop :=
  (∀ «a» : ℕ, «a» < Numerics.«nA» → (∀ «k» : ℕ, «k» < (Numerics.«nt» «a») → (∀ «d» : ℕ, «d» < (3 : ℕ) → (((Numerics.«O_es» (Numerics.«te» «a» «k» «d»)) = (Numerics.«ts» «a» «k»)) ∧ ((Numerics.«O_ei» (Numerics.«te» «a» «k» «d»)) = (Numerics.«tl» «a» «k» «d»)))))) ∧
  (∀ «a» … (the rest restates the numerics in Lean)
section
noncomputable section
namespace W
open QM Real Finset MeasureTheory Numerics
theorem O_gp_pos (g : ℕ) : 0 < O_gp g := add_pos_of_pos_of_nonneg (al_pos _) (al_nn _)
def O_herm (j : ℕ) (x : Space) : ℝ := hermiteGauss (O_gp (O_hg j)) ![O_hl j 0, O_hl j 1, O_hl j 2] (pt (O_gc (O_hg j)) - x)
theorem O_rapid (j : ℕ) : Rapid (O_herm j) := by
  have := O_gp_pos (O_hg j); unfold O_herm; /-> this : 0 < O_gp (O_hg j)  ⊢ Rapid fun x => hermiteGauss (O_gp (O_hg j)) ![O_hl j 0, O_hl j 1, O_hl j 2] (pt (O_gc (O_hg j)) - x) -/ fun_prop (disch := assumption)
theorem O_hit_eq {j s r t u v : ℕ} (h : O_hit j s r t u v = 1) (x : Space) :
    O_herm j x = hermiteGauss (al s + al r) ![t, u, v] (productCentre (al s) (pt (sc s)) (al r) (pt (sc r)) - x) := by
  unfold O_hit at h
  --> h : (if O_hl j 0 = t ∧ O_hl j 1 = u ∧ O_hl j 2 = v ∧ (O_ga (O_hg j) = s ∧ O_gb (O_hg j) = r ∨ O_ga (O_hg j) = r ∧ O_gb (O_hg j) = s) then 1 else 0) = 1
  split_ifs at h with c
  --> c : O_hl j 0 = t ∧ O_hl j 1 = u ∧ O_hl j 2 = v ∧ (O_ga (O_hg j) = s ∧ O_gb (O_hg j) = r ∨ O_ga (O_hg j) = r ∧ O_gb (O_hg j) = s)
  --> h : 1 = 1
  obtain ⟨rfl, rfl, rfl, ⟨rfl, rfl⟩ | ⟨rfl, rfl⟩⟩ := c
  --> ⊢ O_herm j x = hermiteGauss (al (O_ga (O_hg j)) + al (O_gb (O_hg j))) ![O_hl j 0, O_hl j 1, O_hl j 2] (productCentre (al (O_ga (O_hg j))) (pt (sc (O_ga (O_hg j)))) (al (O_gb (O_hg j))) (pt (sc (O_gb (O_hg j)))) - x)
  · rfl
  --> ⊢ O_herm j x = hermiteGauss (al (O_gb (O_hg j)) + al (O_ga (O_hg j))) ![O_hl j 0, O_hl j 1, O_hl j 2] (productCentre (al (O_gb (O_hg j))) (pt (sc (O_gb (O_hg j)))) (al (O_ga (O_hg j))) (pt (sc (O_ga (O_hg j)))) - x)
  · rw [pc_comm, add_comm]; /-> ⊢ O_herm j x = hermiteGauss (al (O_ga (O_hg j)) + al (O_gb (O_hg j))) ![O_hl j 0, O_hl j 1, O_hl j 2] (productCentre (al (O_ga (O_hg j))) (pt (sc (O_ga (O_hg j)))) (al (O_gb (O_hg j))) (pt (sc (O_gb (O_hg j)))) - x) -/ rfl
theorem O_F_eq (g h n : ℕ) : O_F g h n = O_F0 g h n := by unfold O_F O_FT; /-> ⊢ (if n ≤ O_gL g + 2 then if n ≤ O_gL g + 2 then O_F0 g h n else 0 else O_F0 g h n) = O_F0 g h n -/ split_ifs <;> rfl
theorem O_rr_rec (g h : ℕ) (x y z : ℝ) : HRec (O_F g h) x y z (O_rr g h x y z) := by
  refine ⟨fun n => ?_, fun n t u v => ?_, fun n t v => ?_, fun n t => ?_⟩
  --> n : ℕ  ⊢ O_rr g h x y z n 0 0 0 = O_F g h n
  · rw [O_rr]; simp
  --> n t u v : ℕ
  --> ⊢ O_rr g h x y z n (t + 1) u v = x * O_rr g h x y z (n + 1) t u v + ↑t * O_rr g h x y z (n + 1) (t - 1) u v
  all_goals (rw [O_rr]; rcases t with _ | t <;> simp)
def HM (g : ℕ) (K : Space → ℝ) (J : ℕ → ℕ → ℕ → ℝ) : Prop :=
  Weight K ∧ ∀ t u v, J t u v = ∫ x, K x * hermiteGauss (O_gp g) ![t, u, v] (pt (O_gc g) - x)
theorem HM.int {g K J} (h : HM g K J) (t u v : ℕ) : Integrable fun x => K x * hermiteGauss (O_gp g) ![t, u, v] (pt (O_gc g) - x) := by
  have hp := O_gp_pos g
  --> hp : 0 < O_gp g
  exact (h.1.mul_rapid (by fun_prop (disch := assumption))).integrable
theorem ite_zero_cast (t : ℕ) (a : ℝ) : (if t = 0 then 0 else t * a) = t * a := by split_ifs with h <;> simp [h]
theorem HM.add {g K J K' J'} (h : HM g K J) (k : HM g K' J') : HM g (fun x => K x + K' x) fun t u v => J t u v + J' t u v :=
  ⟨h.1.add k.1, fun t u v => by simp only [add_mul, h.2, k.2]; /-> ⊢ (∫ (x : Space), K x * hermiteGauss (O_gp g) ![t, u, v] (pt (O_gc g) - x)) + ∫ (x : Space), K' x * hermiteGauss (O_gp g) ![t, u, v] (pt (O_gc g) - x) = ∫ (x : Space), K x * hermiteGauss (O_gp g) ![t, u, v] (pt (O_gc g) - x) + K' x * hermiteGauss (O_gp g) ![t, u, v] (pt (O_gc g) - x) -/ rw [integral_add (h.int _ _ _) (k.int _ _ _)]⟩
theorem HM.x {g K J} (h : HM g K J) (c : ℝ) : HM g (fun x => K x * (x 0 - c)) fun t u v =>
    (O_gc g 0 - c) * J t u v + J (t + 1) (u) (v) / (2 * O_gp g) + (if t = 0 then 0 else t * J (t - 1) (u) (v)) := by
  refine ⟨h.1.mul_slow (by fun_prop), fun t u v => ?_⟩
  --> t u v : ℕ
  --> ⊢ (fun t u v => …) t u v = ∫ (x : Space), (fun x => K x * (x.ofLp 0 - c)) x * hermiteGauss (O_gp g) ![t, u, v] (pt (O_gc g) - x)
  have i := h.int; have hp := O_gp_pos g
  --> i : ∀ (t u v : ℕ), Integrable (fun x => K x * hermiteGauss (O_gp g) ![t, u, v] (pt (O_gc g) - x)) volume
  --> hp : 0 < O_gp g
  simp only [ite_zero_cast]
  --> ⊢ … + ↑t * J (t - 1) u v = ∫ (x : Space), K x * (x.ofLp 0 - c) * …
  simp only [h.2, ← integral_const_mul, ← integral_div]
  --> ⊢ ((∫ (a : Space), (O_gc g 0 - c) * (K a * hermiteGauss (O_gp g) ![t, u, v] (pt (O_gc g) - a))) + ∫ (a : Space), K a * hermiteGauss (O_gp g) ![t + 1, u, v] (pt (O_gc g) - a) / (2 * O_gp g)) + ∫ (a : Space), ↑t * (K a * hermiteGauss (O_gp g) ![t - 1, u, v] (pt (O_gc g) - a)) = …
  rw [← integral_add ((i _ _ _).const_mul _) ((i _ _ _).div_const _), ← integral_add (by exact ((i _ _ _).const_mul _).add ((i _ _ _).div_const _)) ((i _ _ _).const_mul _)]
  --> ⊢ ∫ (a : Space), … + … + … = …
  congr 1; ext x
  --> x : Space
  --> ⊢ (O_gc g 0 - c) * (K x * …) + K x * hermiteGauss (O_gp g) ![t + 1, u, v] (pt (O_gc g) - x) / (2 * O_gp g) + ↑t * (K x * hermiteGauss (O_gp g) ![t - 1, u, v] (pt (O_gc g) - x)) = K x * (x.ofLp 0 - c) * hermiteGauss (O_gp g) ![t, u, v] (pt (O_gc g) - x)
  simp [hermiteGauss_eq_prod, Fin.prod_univ_three, HermiteGaussian.D_succ, pt]; field_simp; ring
theorem HM.y {g K J} (h : HM g K J) (c : ℝ) : HM g (fun x => K x * (x 1 - c)) fun t u v =>
    (O_gc g 1 - c) * J t u v + J (t) (u + 1) (v) / (2 * O_gp g) + (if u = 0 then 0 else u * J (t) (u - 1) (v)) := by
  refine ⟨h.1.mul_slow (by fun_prop), fun t u v => ?_⟩
  --> t u v : ℕ
  --> ⊢ (fun t u v => …) t u v = ∫ (x : Space), (fun x => K x * (x.ofLp 1 - c)) x * hermiteGauss (O_gp g) ![t, u, v] (pt (O_gc g) - x)
  have i := h.int; have hp := O_gp_pos g
  --> i : ∀ (t u v : ℕ), Integrable (fun x => K x * hermiteGauss (O_gp g) ![t, u, v] (pt (O_gc g) - x)) volume
  --> hp : 0 < O_gp g
  simp only [ite_zero_cast]
  --> ⊢ … + ↑u * J t (u - 1) v = ∫ (x : Space), K x * (x.ofLp 1 - c) * …
  simp only [h.2, ← integral_const_mul, ← integral_div]
  --> ⊢ ((∫ (a : Space), (O_gc g 1 - c) * (K a * hermiteGauss (O_gp g) ![t, u, v] (pt (O_gc g) - a))) + ∫ (a : Space), K a * hermiteGauss (O_gp g) ![t, u + 1, v] (pt (O_gc g) - a) / (2 * O_gp g)) + ∫ (a : Space), ↑u * (K a * hermiteGauss (O_gp g) ![t, u - 1, v] (pt (O_gc g) - a)) = …
  rw [← integral_add ((i _ _ _).const_mul _) ((i _ _ _).div_const _), ← integral_add (by exact ((i _ _ _).const_mul _).add ((i _ _ _).div_const _)) ((i _ _ _).const_mul _)]
  --> ⊢ ∫ (a : Space), … + … + … = …
  congr 1; ext x
  --> x : Space
  --> ⊢ (O_gc g 1 - c) * (K x * …) + K x * hermiteGauss (O_gp g) ![t, u + 1, v] (pt (O_gc g) - x) / (2 * O_gp g) + ↑u * (K x * hermiteGauss (O_gp g) ![t, u - 1, v] (pt (O_gc g) - x)) = K x * (x.ofLp 1 - c) * hermiteGauss (O_gp g) ![t, u, v] (pt (O_gc g) - x)
  simp [hermiteGauss_eq_prod, Fin.prod_univ_three, HermiteGaussian.D_succ, pt]; field_simp; ring
theorem HM.z {g K J} (h : HM g K J) (c : ℝ) : HM g (fun x => K x * (x 2 - c)) fun t u v =>
    (O_gc g 2 - c) * J t u v + J (t) (u) (v + 1) / (2 * O_gp g) + (if v = 0 then 0 else v * J (t) (u) (v - 1)) := by
  refine ⟨h.1.mul_slow (by fun_prop), fun t u v => ?_⟩
  --> t u v : ℕ
  --> ⊢ (fun t u v => …) t u v = ∫ (x : Space), (fun x => K x * (x.ofLp 2 - c)) x * hermiteGauss (O_gp g) ![t, u, v] (pt (O_gc g) - x)
  have i := h.int; have hp := O_gp_pos g
  --> i : ∀ (t u v : ℕ), Integrable (fun x => K x * hermiteGauss (O_gp g) ![t, u, v] (pt (O_gc g) - x)) volume
  --> hp : 0 < O_gp g
  simp only [ite_zero_cast]
  --> ⊢ … + ↑v * J t u (v - 1) = ∫ (x : Space), K x * (x.ofLp 2 - c) * …
  simp only [h.2, ← integral_const_mul, ← integral_div]
  --> ⊢ ((∫ (a : Space), (O_gc g 2 - c) * (K a * hermiteGauss (O_gp g) ![t, u, v] (pt (O_gc g) - a))) + ∫ (a : Space), K a * hermiteGauss (O_gp g) ![t, u, v + 1] (pt (O_gc g) - a) / (2 * O_gp g)) + ∫ (a : Space), ↑v * (K a * hermiteGauss (O_gp g) ![t, u, v - 1] (pt (O_gc g) - a)) = …
  rw [← integral_add ((i _ _ _).const_mul _) ((i _ _ _).div_const _), ← integral_add (by exact ((i _ _ _).const_mul _).add ((i _ _ _).div_const _)) ((i _ _ _).const_mul _)]
  --> ⊢ ∫ (a : Space), … + … + … = …
  congr 1; ext x
  --> x : Space
  --> ⊢ (O_gc g 2 - c) * (K x * …) + K x * hermiteGauss (O_gp g) ![t, u, v + 1] (pt (O_gc g) - x) / (2 * O_gp g) + ↑v * (K x * hermiteGauss (O_gp g) ![t, u, v - 1] (pt (O_gc g) - x)) = K x * (x.ofLp 2 - c) * hermiteGauss (O_gp g) ![t, u, v] (pt (O_gc g) - x)
  simp [hermiteGauss_eq_prod, Fin.prod_univ_three, HermiteGaussian.D_succ, pt]; field_simp; ring
def kern (c A : ℕ) (x : Space) : ℝ := if c = 0 then KC (x - pt (nX A)) else if c = 1 then KW (x - pt (nX A)) else if c = 2 then KW (x - pt (nX A)) ^ 2 else ‖x - pt (nX A)‖
theorem hm_K (g : ℕ) {c A : ℕ} (hc : c < 3) (hA : A < 4) : HM g (kern c A) (O_K g c A) := by
  have e1 : (4 * c + A) % 4 = A := by omega
  have e2 : (4 * c + A) / 4 = c := by omega
  have key {K Φ} (h : Radial K Φ) (e : ∀ p d n, (if c = 0 then kerC p d n else if c = 1 then kerW p d n else kerWW p d n) = Φ p d n) :
      HM g (fun x => K (x - pt (nX A))) (O_K g c A) :=
    ⟨h.weight _, fun t u v => (h.eval (O_gp_pos g) (O_gc g) (nX A) 1 (O_rr_rec g (4 * c + A) _ _ _)
      (fun n => by simp only [O_F_eq, O_F0, e1, e2, e, one_mul]) t u v).symm.trans (one_mul _)⟩
  interval_cases c
  --> hc : 0 < 3;  e1 : (4 * 0 + A) % 4 = A;  e2 : (4 * 0 + A) / 4 = 0
  --> key : ∀ {K : Space → ℝ} {Φ : ℝ → ℝ → ℕ → ℝ}, Radial K Φ → (∀ (p d : ℝ) (n : ℕ), (if 0 = 0 then kerC p d n else if 0 = 1 then kerW p d n else kerWW p d n) = Φ p d n) → HM g (fun x => K (x - pt (nX A))) (O_K g 0 A)
  --> ⊢ HM g (kern 0 A) (O_K g 0 A)
  · exact key radC fun _ _ _ => rfl
  --> hc : 1 < 3;  e1 : (4 * 1 + A) % 4 = A;  e2 : (4 * 1 + A) / 4 = 1
  --> key : ∀ {K : Space → ℝ} {Φ : ℝ → ℝ → ℕ → ℝ}, Radial K Φ → (∀ (p d : ℝ) (n : ℕ), (if 1 = 0 then kerC p d n else if 1 = 1 then kerW p d n else kerWW p d n) = Φ p d n) → HM g (fun x => K (x - pt (nX A))) (O_K g 1 A)
  --> ⊢ HM g (kern 1 A) (O_K g 1 A)
  · exact key radW fun _ _ _ => rfl
  --> hc : 2 < 3;  e1 : (4 * 2 + A) % 4 = A;  e2 : (4 * 2 + A) / 4 = 2
  --> key : ∀ {K : Space → ℝ} {Φ : ℝ → ℝ → ℕ → ℝ}, Radial K Φ → (∀ (p d : ℝ) (n : ℕ), (if 2 = 0 then kerC p d n else if 2 = 1 then kerW p d n else kerWW p d n) = Φ p d n) → HM g (fun x => K (x - pt (nX A))) (O_K g 2 A)
  --> ⊢ HM g (kern 2 A) (O_K g 2 A)
  · exact key radWW fun _ _ _ => rfl
theorem hm_H (g c : ℕ) {A : ℕ} (hA : A < 4) : HM g (kern c A) (O_H g c A) := by
  unfold O_H
  --> ⊢ HM g (kern c A) fun t u v => if c < 3 then O_K g c A t u v else O_Jxx g A t u v + O_Jyy g A t u v + O_Jzz g A t u v
  by_cases hc : c < 3
  --> hc : c < 3
  · simpa only [hc, if_true] using hm_K g hc hA
  --> hc : ¬c < 3
  · have h : HM g (kern 0 A) (O_J g A) := hm_K g (by norm_num) hA
    have := (((h.x (nX A 0)).x (nX A 0)).add ((h.y (nX A 1)).y (nX A 1))).add ((h.z (nX A 2)).z (nX A 2))
    have e : kern c A = fun x => kern 0 A x * (x 0 - nX A 0) * (x 0 - nX A 0) + kern 0 A x * (x 1 - nX A 1) * (x 1 - nX A 1) + kern 0 A x * (x 2 - nX A 2) * (x 2 - nX A 2) := by
      ext x
      --> x : Space  ⊢ kern c A x = …
      have n : ‖x - pt (nX A)‖ ^ 2 = (x 0 - nX A 0) ^ 2 + (x 1 - nX A 1) ^ 2 + (x 2 - nX A 2) ^ 2 := by
        simp [EuclideanSpace.norm_sq_eq, Fin.sum_univ_three, pt]
      rw [kern, if_neg (by omega), if_neg (by omega), if_neg (by omega), kern, if_pos rfl, KC]
      --> ⊢ ‖x - pt (nX A)‖ = 1 / ‖x - pt (nX A)‖ * (x.ofLp 0 - nX A 0) * (x.ofLp 0 - nX A 0) + 1 / ‖x - pt (nX A)‖ * (x.ofLp 1 - nX A 1) * (x.ofLp 1 - nX A 1) + 1 / ‖x - pt (nX A)‖ * (x.ofLp 2 - nX A 2) * (x.ofLp 2 - nX A 2)
      generalize ‖x - pt (nX A)‖ = r at n
      --> r : ℝ;  n : r ^ 2 = (x.ofLp 0 - nX A 0) ^ 2 + (x.ofLp 1 - nX A 1) ^ 2 + (x.ofLp 2 - nX A 2) ^ 2
      --> ⊢ r = 1 / r * (x.ofLp 0 - nX A 0) * (x.ofLp 0 - nX A 0) + 1 / r * (x.ofLp 1 - nX A 1) * (x.ofLp 1 - nX A 1) + 1 / r * (x.ofLp 2 - nX A 2) * (x.ofLp 2 - nX A 2)
      have : r = 1 / r * r ^ 2 := by by_cases h : r = 0 <;> [simp [h]; field_simp]
      conv_lhs => rw [this, n]
      --> ⊢ 1 / r * ((x.ofLp 0 - nX A 0) ^ 2 + (x.ofLp 1 - nX A 1) ^ 2 + (x.ofLp 2 - nX A 2) ^ 2) = …
      ring
    simp only [hc, if_false]; rw [e]; /-> ⊢ HM g (fun x => kern 0 A x * (x.ofLp 0 - nX A 0) * (x.ofLp 0 - nX A 0) + kern 0 A x * (x.ofLp 1 - nX A 1) * (x.ofLp 1 - nX A 1) + kern 0 A x * (x.ofLp 2 - nX A 2) * (x.ofLp 2 - nX A 2)) fun t u v => … -/ exact this
@[fun_prop] theorem weight_kern (c A : ℕ) : Weight (kern c A) := by
  unfold kern; split_ifs
  --> h✝ : c = 0  ⊢ Weight fun x => KC (x - pt (nX A))
  exacts [radC.weight _, radW.weight _, radWW.weight _, by fun_prop]

theorem O_pv_eq (h : IntO.Facts) {a k b l A : ℕ} (c : ℕ) (ha : a < nA) (hb : b < nA) (hk : k < nt a) (hl : l < nt b) (hA : A < 4) :
    O_pv a k b l c A = ∫ x, kern c A x * (prim a k x * prim b l x) := by
  have hp := add_pos (al_pos (ts a k)) (al_pos (ts b l))
  --> hp : 0 < al (ts a k) + al (ts b l)
  have i (m : Fin 3 → ℕ) (P : Space) : Integrable fun x => kern c A x * hermiteGauss (al (ts a k) + al (ts b l)) m (P - x) :=
    ((weight_kern c A).mul_rapid (by fun_prop (disch := assumption))).integrable
  have step (n : ℕ) (e e' v : ℕ → ℝ) (f : ℕ → Space → ℝ) (he : ∀ t < n, e t = e' t) (hv : ∀ t < n, (Integrable fun x => kern c A x * f t x) ∧ v t = ∫ x, kern c A x * f t x) :
      (Integrable fun x => kern c A x * ∑ t ∈ range n, e' t * f t x) ∧ ∑ t ∈ range n, e t * v t = ∫ x, kern c A x * ∑ t ∈ range n, e' t * f t x := by
    simp only [mul_sum, mul_left_comm (kern c A _)]
    --> ⊢ Integrable (fun x => ∑ x_1 ∈ range n, e' x_1 * (kern c A x * f x_1 x)) volume ∧ ∑ t ∈ range n, e t * v t = ∫ (x : Space), ∑ x_1 ∈ range n, e' x_1 * (kern c A x * f x_1 x)
    have j := fun t (ht : t ∈ range n) => (hv t (mem_range.1 ht)).1.const_mul (e' t)
    --> j : ∀ t ∈ range n, Integrable (fun x => e' t * (kern c A x * f t x)) volume
    refine ⟨integrable_finsetSum _ j, ?_⟩
    --> ⊢ ∑ t ∈ range n, e t * v t = ∫ (x : Space), ∑ x_1 ∈ range n, e' x_1 * (kern c A x * f x_1 x)
    rw [integral_finsetSum _ j]
    --> ⊢ ∑ t ∈ range n, e t * v t = ∑ i ∈ range n, ∫ (a : Space), e' i * (kern c A a * f i a) ∂volume
    exact sum_congr rfl fun t ht => by rw [integral_const_mul, he t (mem_range.1 ht), (hv t (mem_range.1 ht)).2]
  have E (d : ℕ) (hd : d < 3) (t : ℕ) (ht : t < tl a k d + tl b l d + 1) : O_E (te a k d) (te b l d) d t =
      qm_product (al (ts a k)) (sc (ts a k) d) (tl a k d) (al (ts b l)) (sc (ts b l) d) (tl b l d) t := by
    simp only [O_E, h.1 a ha k hk d hd, h.1 b hb l hl d hd, ht, if_true]
  simp only [prim, gto_mul hp, hermiteSum]
  refine (step _ _ _ _ _ (E 0 (by norm_num)) fun t ht => step _ _ _ _ _ (E 1 (by norm_num)) fun u hu => step _ _ _ _ _ (E 2 (by norm_num)) fun v hv => ⟨i _ _, ?_⟩).2
  --> t : ℕ;  ht : t < tl a k 0 + tl b l 0 + 1;  u : ℕ;  hu : u < tl a k 1 + tl b l 1 + 1;  v : ℕ
  --> hv : v < tl a k 2 + tl b l 2 + 1
  --> ⊢ O_V (O_ho (ts a k) (ts b l) + O_ix t u v) c A = ∫ (x : Space), kern c A x * hermiteGauss (al (ts a k) + al (ts b l)) ![t, u, v] (productCentre (al (ts a k)) (pt (sc (ts a k))) (al (ts b l)) (pt (sc (ts b l))) - x)
  simp only [← O_hit_eq (h.2.1 a ha b hb k hk l hl t ht u hu v hv)]
  --> ⊢ … = ∫ (x : Space), kern c A x * O_herm (O_ho (ts a k) (ts b l) + O_ix t u v) x
  exact (hm_H _ c hA).2 _ _ _

theorem O_pw_eq (a k b l c A : ℕ) : O_pw a k b l c A = O_pv a k b l c A := by
  unfold O_pw; split_ifs with h
  --> h : O_ok a k = 1 ∧ O_ok b l = 1 ∧ O_tm b l ≤ O_tm a k + 21
  --> ⊢ O_MT (O_tm a k) (O_tm b l) c A = O_pv a k b l c A
  · obtain ⟨p, q, r⟩ := h
    --> p : O_ok a k = 1;  q : O_ok b l = 1;  r : O_tm b l ≤ O_tm a k + 21
    have one {P : Prop} [Decidable P] (h : (if P then 1 else 0) = 1) : P := by by_contra n; /-> n : ¬P  ⊢ False -/ simp [n] at h
    have p := one p; have q := one q
    --> p : ts (O_ma (O_tm a k)) (O_mk (O_tm a k)) = ts a k ∧ te (O_ma (O_tm a k)) (O_mk (O_tm a k)) 0 = te a k 0 ∧ te (O_ma (O_tm a k)) (O_mk (O_tm a k)) 1 = te a k 1 ∧ te (O_ma (O_tm a k)) (O_mk (O_tm a k)) 2 = te a k 2 ∧ tl (O_ma (O_tm a k)) (O_mk (O_tm a k)) 0 = tl a k 0 ∧ tl (O_ma (O_tm a k)) (O_mk (O_tm a k)) 1 = tl a k 1 ∧ tl (O_ma (O_tm a k)) (O_mk (O_tm a k)) 2 = tl a k 2
    --> q : ts (O_ma (O_tm b l)) (O_mk (O_tm b l)) = ts b l ∧ te (O_ma (O_tm b l)) (O_mk (O_tm b l)) 0 = te b l 0 ∧ te (O_ma (O_tm b l)) (O_mk (O_tm b l)) 1 = te b l 1 ∧ te (O_ma (O_tm b l)) (O_mk (O_tm b l)) 2 = te b l 2 ∧ tl (O_ma (O_tm b l)) (O_mk (O_tm b l)) 0 = tl b l 0 ∧ tl (O_ma (O_tm b l)) (O_mk (O_tm b l)) 1 = tl b l 1 ∧ tl (O_ma (O_tm b l)) (O_mk (O_tm b l)) 2 = tl b l 2
    simp only [O_MT, r, if_true, O_pv, p, q]
  --> h : ¬(O_ok a k = 1 ∧ O_ok b l = 1 ∧ O_tm b l ≤ O_tm a k + 21)  ⊢ O_pv a k b l c A = O_pv a k b l c A
  · rfl
theorem Pot_eq (h : IntO.Facts) {a b A : ℕ} (c : ℕ) (hA : A < 4) (ha : a < nA) (hb : b < nA) :
    O_Pot (4 * c + A) a b = ∫ x, kern c A x * (ao a x * ao b x) := by
  have key {a b : ℕ} (ha : a < nA) (hb : b < nA) (o : b ≤ a) : O_PT a b c A = ∫ x, kern c A x * (ao a x * ao b x) := by
    have := integral_sum_mul_sum (μ := volume) (u := fun k x => kern c A x * prim a k x) (w := prim b) (range (nt a)) (range (nt b)) (tc a) (tc b) (fun _ _ _ _ => by fun_prop)
    --> this : ∫ (x : Space), (∑ i ∈ range (nt a), tc a i * (kern c A x * prim a i x)) * ∑ j ∈ range (nt b), tc b j * prim b j x = ∑ i ∈ range (nt a), ∑ j ∈ range (nt b), (tc a i * ∫ (x : Space), kern c A x * prim a i x * prim b j x) * tc b j
    simp only [mul_left_comm (tc a _), ← mul_sum, mul_assoc (kern c A _)] at this
    --> this : ∫ (x : Space), kern c A x * ((∑ i ∈ range (nt a), tc a i * prim a i x) * …) = ∑ x ∈ range (nt a), ∑ x_1 ∈ range (nt b), (tc a x * ∫ (x_2 : Space), kern c A x_2 * (prim a x x_2 * prim b x_1 x_2)) * tc b x_1
    simp only [O_PT, o, if_true, ao, this]
    --> ⊢ ∑ k ∈ range (nt a), ∑ l ∈ range (nt b), tc a k * O_pw a k b l c A * tc b l = ∑ x ∈ range (nt a), ∑ x_1 ∈ range (nt b), (tc a x * ∫ (x_2 : Space), kern c A x_2 * (prim a x x_2 * prim b x_1 x_2)) * tc b x_1
    exact sum_congr rfl fun k hk => sum_congr rfl fun l hl => by rw [O_pw_eq, O_pv_eq h c ha hb (mem_range.1 hk) (mem_range.1 hl) hA]
  have e1 : (4 * c + A) % 4 = A := by omega
  have e2 : (4 * c + A) / 4 = c := by omega
  rw [O_Pot, e1, e2]; split_ifs with o
  --> o : b ≤ a  ⊢ O_PT a b c A = ∫ (x : Space), kern c A x * (ao a x * ao b x)
  · exact key ha hb o
  --> o : ¬b ≤ a  ⊢ O_PT b a c A = ∫ (x : Space), kern c A x * (ao a x * ao b x)
  · rw [key hb ha (by omega)]; /-> ⊢ ∫ (x : Space), kern c A x * (ao b x * ao a x) = ∫ (x : Space), kern c A x * (ao a x * ao b x) -/ simp only [mul_comm]

theorem O_S_eq (h : IntO.Facts) {a k b l d : ℕ} (t : ℕ) (ha : a < nA) (hb : b < nA) (hk : k ∈ range (nt a)) (hl : l ∈ range (nt b)) (hd : d < 3) :
    O_S (te a k d) (te b l d) d t = if t = 0 then qm_overlap (al (ts a k)) (sc (ts a k) d) (tl a k d) (al (ts b l)) (sc (ts b l) d) (tl b l d)
      else qm_slopes (al (ts a k)) (sc (ts a k) d) (tl a k d) (al (ts b l)) (sc (ts b l) d) (tl b l d) := by
  simp only [O_S, h.1 a ha k (mem_range.1 hk) d hd, h.1 b hb l (mem_range.1 hl) d hd]

theorem Ov_eq (h : IntO.Facts) {a b : ℕ} (ha : a < nA) (hb : b < nA) : Ov a b = ∫ x, ao a x * ao b x := by
  unfold ao; rw [integral_sum_mul_sum _ _ _ _ (fun _ _ _ _ => by fun_prop)]
  --> ⊢ Ov a b = ∑ i ∈ range (nt a), ∑ j ∈ range (nt b), (tc a i * ∫ (x : Space), prim a i x * prim b j x) * tc b j
  refine sum_congr rfl fun k hk => sum_congr rfl fun l hl => ?_
  --> k : ℕ;  hk : k ∈ range (nt a);  l : ℕ;  hl : l ∈ range (nt b)
  --> ⊢ tc a k * (O_S (te a k 0) (te b l 0) 0 0 * O_S (te a k 1) (te b l 1) 1 0 * O_S (te a k 2) (te b l 2) 2 0) * tc b l = (tc a k * ∫ (x : Space), prim a k x * prim b l x) * tc b l
  rw [prim, prim, gto_overlap (add_pos (al_pos _) (al_pos _))]
  --> ⊢ … = (tc a k * ∏ k_1, qm_overlap (al (ts a k)) ((pt (sc (ts a k))).ofLp k_1) (tl a k ↑k_1) (al (ts b l)) ((pt (sc (ts b l))).ofLp k_1) (tl b l ↑k_1)) * tc b l
  simp [O_S_eq h _ ha hb hk hl, Fin.prod_univ_three, pt]

theorem Kin_eq (h : IntO.Facts) {a b : ℕ} (ha : a < nA) (hb : b < nA) : Kin a b = form₁ (fun _ => 0) (ao a) (ao b) := by
  unfold ao; rw [form₁_sum_sum (by fun_prop) _ _ _ _ (fun _ _ => trial_prim _ _) (fun _ _ => trial_prim _ _)]
  --> ⊢ Kin a b = ∑ i ∈ range (nt a), ∑ j ∈ range (nt b), tc a i * form₁ (fun x => 0) (prim a i) (prim b j) * tc b j
  refine sum_congr rfl fun k hk => sum_congr rfl fun l hl => ?_
  --> k : ℕ;  hk : k ∈ range (nt a);  l : ℕ;  hl : l ∈ range (nt b)
  --> ⊢ tc a k * ((O_S (te a k 0) (te b l 0) 0 1 * O_S (te a k 1) (te b l 1) 1 0 * O_S (te a k 2) (te b l 2) 2 0 + O_S (te a k 0) (te b l 0) 0 0 * O_S (te a k 1) (te b l 1) 1 1 * O_S (te a k 2) (te b l 2) 2 0 + O_S (te a k 0) (te b l 0) 0 0 * O_S (te a k 1) (te b l 1) 1 0 * O_S (te a k 2) (te b l 2) 2 1) / 2) * tc b l = tc a k * form₁ (fun x => 0) (prim a k) (prim b l) * tc b l
  congr 2
  --> ⊢ (O_S (te a k 0) (te b l 0) 0 1 * O_S (te a k 1) (te b l 1) 1 0 * O_S (te a k 2) (te b l 2) 2 0 + O_S (te a k 0) (te b l 0) 0 0 * O_S (te a k 1) (te b l 1) 1 1 * O_S (te a k 2) (te b l 2) 2 0 + O_S (te a k 0) (te b l 0) 0 0 * O_S (te a k 1) (te b l 1) 1 0 * O_S (te a k 2) (te b l 2) 2 1) / 2 = form₁ (fun x => 0) (prim a k) (prim b l)
  simp only [form₁, zero_mul, add_zero]
  --> ⊢ … = ∫ (x : Space), ∑ k_1, pd (unit k_1) (prim a k) x * pd (unit k_1) (prim b l) x / 2
  simp (disch := fun_prop) only [integral_finsetSum, integral_div]
  --> ⊢ … = ∑ x, (∫ (a_1 : Space), pd (unit x) (prim a k) a_1 * pd (unit x) (prim b l) a_1) / 2
  simp only [prim, gto_slopes (add_pos (al_pos _) (al_pos _))]
  --> ⊢ … = ∑ x, (∏ x_1, if x_1 = x then qm_slopes (al (ts a k)) ((pt (sc (ts a k))).ofLp x_1) (tl a k ↑x_1) (al (ts b l)) ((pt (sc (ts b l))).ofLp x_1) (tl b l ↑x_1) else qm_overlap (al (ts a k)) ((pt (sc (ts a k))).ofLp x_1) (tl a k ↑x_1) (al (ts b l)) ((pt (sc (ts b l))).ofLp x_1) (tl b l ↑x_1)) / 2
  simp [O_S_eq h _ ha hb hk hl, Fin.prod_univ_three, Fin.sum_univ_three, pt, add_div]
end W
end
end

-- Module IntC
def IntC.Facts : Prop :=
  (∀ «c» : ℕ, «c» < Numerics.«C_nP» → (∀ «k» : ℕ, «k» < (Numerics.«nt» (Numerics.«C_pa» «c»)) → (∀ «l» : ℕ, «l» < (Numerics.«nt0» (Numerics.«C_pb» «c»)) → (∀ «t» : ℕ, «t» < (((Numerics.«tl» (Numerics.«C_pa» «c») «k» (0 : ℕ)) + (Numerics.«tl0» (Numerics.«C_pb» «c») «l» (0 : … (the rest restates the numerics in Lean)
section
noncomputable section
namespace W
open QM Real Finset MeasureTheory Numerics
theorem C_gp_pos (g : ℕ) : 0 < C_gp g := add_pos_of_pos_of_nonneg (al_pos _) (al0_nn _)
def C_herm (j : ℕ) (x : Space) : ℝ := hermiteGauss (C_gp (C_hg j)) ![C_hl j 0, C_hl j 1, C_hl j 2] (pt (C_gc (C_hg j)) - x)
theorem C_rapid (j : ℕ) : Rapid (C_herm j) := by
  have := C_gp_pos (C_hg j); unfold C_herm; /-> this : 0 < C_gp (C_hg j)  ⊢ Rapid fun x => hermiteGauss (C_gp (C_hg j)) ![C_hl j 0, C_hl j 1, C_hl j 2] (pt (C_gc (C_hg j)) - x) -/ fun_prop (disch := assumption)
theorem C_hit_eq {j s r t u v : ℕ} (h : C_hit j s r t u v = 1) (x : Space) :
    C_herm j x = hermiteGauss (al s + al0 r) ![t, u, v] (productCentre (al s) (pt (sc s)) (al0 r) (pt (sc r)) - x) := by
  unfold C_hit at h
  --> h : (if C_hl j 0 = t ∧ C_hl j 1 = u ∧ C_hl j 2 = v ∧ C_ga (C_hg j) = s ∧ C_gb (C_hg j) = r then 1 else 0) = 1
  split_ifs at h with c
  --> c : C_hl j 0 = t ∧ C_hl j 1 = u ∧ C_hl j 2 = v ∧ C_ga (C_hg j) = s ∧ C_gb (C_hg j) = r;  h : 1 = 1
  obtain ⟨rfl, rfl, rfl, rfl, rfl⟩ := c
  --> ⊢ C_herm j x = hermiteGauss (al (C_ga (C_hg j)) + al0 (C_gb (C_hg j))) ![C_hl j 0, C_hl j 1, C_hl j 2] (productCentre (al (C_ga (C_hg j))) (pt (sc (C_ga (C_hg j)))) (al0 (C_gb (C_hg j))) (pt (sc (C_gb (C_hg j)))) - x)
  rfl
theorem C_F_eq (g h n i j : ℕ) : C_F1 g h n i j = C_F0 g h n := by
  unfold C_F1; split_ifs with c
  --> c : C_fg i = g ∧ C_fg j = h ∧ C_fn i + C_fn j = n ∧ h ≤ g ∧ (C_fn j = 0 ∨ C_fn i = C_gL g)
  --> ⊢ C_FT i j = C_F0 g h n
  · obtain ⟨rfl, rfl, rfl, c⟩ := c; /-> c : C_fg j ≤ C_fg i ∧ (C_fn j = 0 ∨ C_fn i = C_gL (C_fg i))  ⊢ C_FT i j = C_F0 (C_fg i) (C_fg j) (C_fn i + C_fn j) -/ exact if_pos c
  --> c : ¬(C_fg i = g ∧ C_fg j = h ∧ C_fn i + C_fn j = n ∧ h ≤ g ∧ (C_fn j = 0 ∨ C_fn i = C_gL g))
  --> ⊢ C_F0 g h n = C_F0 g h n
  · rfl
theorem C_rr_rec (g h : ℕ) (x y z : ℝ) : HRec (C_F g h) x y z (C_rr g h x y z) := by
  refine ⟨fun n => ?_, fun n t u v => ?_, fun n t v => ?_, fun n t => ?_⟩
  --> n : ℕ  ⊢ C_rr g h x y z n 0 0 0 = C_F g h n
  · rw [C_rr]; simp
  --> n t u v : ℕ
  --> ⊢ C_rr g h x y z n (t + 1) u v = x * C_rr g h x y z (n + 1) t u v + ↑t * C_rr g h x y z (n + 1) (t - 1) u v
  all_goals (rw [C_rr]; rcases t with _ | t <;> simp)
theorem C_R0_eq (i j : ℕ) : C_R0 i j = inter KC (C_herm i) (C_herm j) := by
  have hp := C_gp_pos (C_hg i); have hq := C_gp_pos (C_hg j)
  --> hp : 0 < C_gp (C_hg i);  hq : 0 < C_gp (C_hg j)
  have := radC.eval (div_pos (mul_pos hp hq) (add_pos hp hq)) (C_gc (C_hg i)) (C_gc (C_hg j)) (√(π / (C_gp (C_hg i) + C_gp (C_hg j))) ^ 3)
    (C_rr_rec (C_hg i) (C_hg j) _ _ _) (fun n => (C_F_eq _ _ n _ _)) (C_hl i 0 + C_hl j 0) (C_hl i 1 + C_hl j 1) (C_hl i 2 + C_hl j 2)
  unfold inter C_herm
  --> ⊢ C_R0 i j = ∫ (x : Space) (y : Space), hermiteGauss (C_gp (C_hg i)) ![C_hl i 0, C_hl i 1, C_hl i 2] (pt (C_gc (C_hg i)) - x) * hermiteGauss (C_gp (C_hg j)) ![C_hl j 0, C_hl j 1, C_hl j 2] (pt (C_gc (C_hg j)) - y) * KC (x - y)
  rw [hermiteGauss_interaction hp hq radC.w, mul_assoc]
  --> ⊢ C_R0 i j = (-1) ^ (![C_hl j 0, C_hl j 1, C_hl j 2] 0 + ![C_hl j 0, C_hl j 1, C_hl j 2] 1 + ![C_hl j 0, C_hl j 1, C_hl j 2] 2) * (√(π / (C_gp (C_hg i) + C_gp (C_hg j))) ^ 3 * ∫ (x : Space), KC (x - pt (C_gc (C_hg j))) * hermiteGauss (C_gp (C_hg i) * C_gp (C_hg j) / (C_gp (C_hg i) + C_gp (C_hg j))) (![C_hl i 0, C_hl i 1, C_hl i 2] + ![C_hl j 0, C_hl j 1, C_hl j 2]) (pt (C_gc (C_hg i)) - x))
  simp only [Matrix.cons_add_cons, Matrix.empty_add_empty]
  --> ⊢ C_R0 i j = … * (… * ∫ (x : Space), KC (x - pt (C_gc (C_hg j))) * hermiteGauss … ![C_hl i 0 + C_hl j 0, C_hl i 1 + C_hl j 1, C_hl i 2 + C_hl j 2] (pt (C_gc (C_hg i)) - x))
  rw [this, C_R0, C_R1, neg_one_pow_eq_ite]
  simp [Nat.even_iff]
theorem C_R_or (i j : ℕ) : C_R i j = C_R0 i j ∨ C_R i j = C_R0 j i := fold_or C_nH C_RH C_R0 C_RT (fun _ _ => rfl) i j
theorem C_R_eq (i j : ℕ) : C_R i j = inter KC (C_herm i) (C_herm j) := by
  rcases C_R_or i j with h | h <;> rw [h, C_R0_eq]
  --> h : C_R i j = C_R0 j i  ⊢ inter KC (C_herm j) (C_herm i) = inter KC (C_herm i) (C_herm j)
  exact inter_comm radC (C_rapid _) (C_rapid _)
def C_rho (c : ℕ) (x : Space) : ℝ := ao (C_pa c) x * ao0 (C_pb c) x
theorem C_rho_eq (h : IntC.Facts) {c : ℕ} (hc : c < C_nP) : C_rho c = fun x => ∑ e ∈ range (C_en c), C_ec c e * C_herm (C_ej c e) x := by
  ext x
  --> x : Space  ⊢ C_rho c x = ∑ e ∈ range (C_en c), C_ec c e * C_herm (C_ej c e) x
  rw [sum_congr rfl fun e he => by rw [C_ec, if_pos (mem_range.1 he)]]
  --> ⊢ C_rho c x = ∑ e ∈ range (C_en c), (∑ k ∈ range (nt (C_pa c)), ∑ l ∈ range (nt0 (C_pb c)), ∑ t ∈ range (tl (C_pa c) k 0 + tl0 (C_pb c) l 0 + 1), ∑ u ∈ range (tl (C_pa c) k 1 + tl0 (C_pb c) l 1 + 1), ∑ v ∈ range (tl (C_pa c) k 2 + tl0 (C_pb c) l 2 + 1), if C_hit (C_ej c e) (ts (C_pa c) k) (ts0 (C_pb c) l) t u v = 1 then C_term (C_pa c) (C_pb c) k l t u v else 0) * C_herm (C_ej c e) x
  rw [C_rho, ao, ao0, sum_mul_sum]
  --> ⊢ ∑ i ∈ range (nt (C_pa c)), ∑ j ∈ range (nt0 (C_pb c)), tc (C_pa c) i * prim (C_pa c) i x * (tc0 (C_pb c) j * prim0 (C_pb c) j x) = …
  simp only [sum_mul]
  --> ⊢ … = ∑ x_1 ∈ range (C_en c), ∑ x_2 ∈ range (nt (C_pa c)), ∑ x_3 ∈ range (nt0 (C_pb c)), ∑ x_4 ∈ range (tl (C_pa c) x_2 0 + tl0 (C_pb c) x_3 0 + 1), ∑ x_5 ∈ range (tl (C_pa c) x_2 1 + tl0 (C_pb c) x_3 1 + 1), ∑ i ∈ range (tl (C_pa c) x_2 2 + tl0 (C_pb c) x_3 2 + 1), (if C_hit (C_ej c x_1) (ts (C_pa c) x_2) (ts0 (C_pb c) x_3) x_4 x_5 i = 1 then C_term (C_pa c) (C_pb c) x_2 x_3 x_4 x_5 i else 0) * C_herm (C_ej c x_1) x
  rw [sum_comm (s := range (C_en c))]; refine sum_congr rfl fun k hk => ?_
  --> k : ℕ;  hk : k ∈ range (nt (C_pa c))  ⊢ (long)
  rw [sum_comm (s := range (C_en c))]; refine sum_congr rfl fun l hl => ?_
  --> l : ℕ;  hl : l ∈ range (nt0 (C_pb c))
  --> ⊢ tc (C_pa c) k * prim (C_pa c) k x * (tc0 (C_pb c) l * prim0 (C_pb c) l x) = ∑ x_1 ∈ range (C_en c), ∑ x_2 ∈ range (tl (C_pa c) k 0 + tl0 (C_pb c) l 0 + 1), ∑ x_3 ∈ range (tl (C_pa c) k 1 + tl0 (C_pb c) l 1 + 1), ∑ i ∈ range (tl (C_pa c) k 2 + tl0 (C_pb c) l 2 + 1), (if C_hit (C_ej c x_1) (ts (C_pa c) k) (ts0 (C_pb c) l) x_2 x_3 i = 1 then C_term (C_pa c) (C_pb c) k l x_2 x_3 i else 0) * C_herm (C_ej c x_1) x
  rw [mul_mul_mul_comm, prim, prim0, gto_mul (add_pos_of_pos_of_nonneg (al_pos _) (al0_nn _)), hermiteSum]
  simp only [mul_sum]
  rw [sum_comm (s := range (C_en c))]; refine sum_congr rfl fun t ht => ?_
  --> t : ℕ;  ht : t ∈ range (tl (C_pa c) k 0 + tl0 (C_pb c) l 0 + 1)  ⊢ (long)
  rw [sum_comm (s := range (C_en c))]; refine sum_congr rfl fun u hu => ?_
  --> u : ℕ;  hu : u ∈ range (tl (C_pa c) k 1 + tl0 (C_pb c) l 1 + 1)  ⊢ (long)
  rw [sum_comm (s := range (C_en c))]; refine sum_congr rfl fun v hv => ?_
  --> v : ℕ;  hv : v ∈ range (tl (C_pa c) k 2 + tl0 (C_pb c) l 2 + 1)  ⊢ (long)
  rw [← merge_one _ _ _ _ _ (fun e he => C_hit_eq he x) (h.1 c hc k (mem_range.1 hk) l (mem_range.1 hl) t (mem_range.1 ht) u (mem_range.1 hu) v (mem_range.1 hv))]
  simp only [C_term, mul_assoc]; rfl
theorem C_rho_rapid (h : IntC.Facts) {c : ℕ} (hc : c < C_nP) : Rapid (C_rho c) := by
  rw [C_rho_eq h hc]; have := C_rapid; /-> this : ∀ (j : ℕ), Rapid (C_herm j)  ⊢ Rapid fun x => ∑ e ∈ range (C_en c), C_ec c e * C_herm (C_ej c e) x -/ fun_prop
theorem C_G0_eq (h : IntC.Facts) {b c : ℕ} (hb : b < C_nP) (hc : c < C_nP) : C_G0 b c = inter KC (C_rho b) (C_rho c) := by
  rw [C_rho_eq h hb, C_rho_eq h hc, inter, interaction_sum_sum radC.w _ _ _ _ (fun _ _ => C_rapid _) (fun _ _ => C_rapid _)]
  --> ⊢ C_G0 b c = ∑ i ∈ range (C_en b), C_ec b i * ∑ j ∈ range (C_en c), C_ec c j * ∫ (x : Space) (y : Space), C_herm (C_ej b i) x * C_herm (C_ej c j) y * KC (x - y)
  simp only [C_G0, C_R_eq, inter]
theorem C_G_or (i j : ℕ) : C_G i j = C_G0 i j ∨ C_G i j = C_G0 j i := fold_or C_nP C_GH C_G0 C_GT (fun _ _ => rfl) i j
theorem C_G_eq (h : IntC.Facts) {b c : ℕ} (hb : b < C_nP) (hc : c < C_nP) : C_G b c = inter KC (C_rho b) (C_rho c) := by
  rcases C_G_or b c with e | e
  --> e : C_G b c = C_G0 b c
  · rw [e, C_G0_eq h hb hc]
  --> e : C_G b c = C_G0 c b
  · rw [e, C_G0_eq h hc hb]; /-> ⊢ inter KC (C_rho c) (C_rho b) = inter KC (C_rho b) (C_rho c) -/ exact inter_comm radC (C_rho_rapid h hc) (C_rho_rapid h hb)
end W
end
end

-- Module One
def One.Facts : Prop :=
  ((Numerics.«nM» ≤ Numerics.«ny») ∧ ((Numerics.«nM» ≤ Numerics.«nB») ∧ ((Numerics.«nB» ≤ Numerics.«nA») ∧ (Numerics.«nB» ≤ Numerics.«C_nP»)))) ∧
  (∀ «a» : ℕ, «a» < Numerics.«nB» → ((Numerics.«C_pa» «a») = «a»)) ∧
  (((0 : ℝ) < (Numerics.«par» (0 : ℕ))) ∧ (((0 : ℝ) < … (the rest restates the numerics in Lean)
section
noncomputable section
namespace W
open QM Real Finset MeasureTheory Numerics

theorem FQ_def (h f g) : FQ h f g = if h < 16 then ∫ x, kern (h / 4) (h % 4) x * (f x * g x)
  else if h = 16 then ∫ x, f x * g x else if h = 17 then form₁ (fun _ => 0) f g else inter KC f g / (2 * π) := rfl

def FB (h : ℕ) : BF := mkB (FQ h)
  (fun f g hf hg => by
    --> ⊢ FQ h f g = FQ h g f
    simp only [FQ_def, mul_comm (f _), form₁_comm (φ := f), inter_comm radC hf.rapid hg.rapid])
  (fun f g k hf hg hk => by
    --> ⊢ FQ h (fun x => f x + g x) k = FQ h f k + FQ h g k
    simp only [FQ_def]; split_ifs
    --> h✝ : h < 16
    --> ⊢ ∫ (x : Space), kern (h / 4) (h % 4) x * ((f x + g x) * k x) = (∫ (x : Space), kern (h / 4) (h % 4) x * (f x * k x)) + ∫ (x : Space), kern (h / 4) (h % 4) x * (g x * k x)
    · simp (disch := fun_prop) only [add_mul, mul_add, integral_add]
    --> h✝¹ : ¬h < 16;  h✝ : h = 16
    --> ⊢ ∫ (x : Space), (f x + g x) * k x = (∫ (x : Space), f x * k x) + ∫ (x : Space), g x * k x
    · simp (disch := fun_prop) only [add_mul, mul_add, integral_add]
    --> h✝² : ¬h < 16;  h✝¹ : ¬h = 16;  h✝ : h = 17
    --> ⊢ form₁ (fun x => 0) (fun x => f x + g x) k = form₁ (fun x => 0) f k + form₁ (fun x => 0) g k
    · exact form₁_add (Weight.const 0) hf hg hk
    --> h✝² : ¬h < 16;  h✝¹ : ¬h = 16;  h✝ : ¬h = 17
    --> ⊢ inter KC (fun x => f x + g x) k / (2 * π) = inter KC f k / (2 * π) + inter KC g k / (2 * π)
    · rw [inter_add radC hf.rapid hg.rapid hk.rapid, add_div])
  (fun c f g => by
    --> ⊢ FQ h (fun x => c * f x) g = c * FQ h f g
    simp only [FQ_def]; split_ifs
    --> h✝ : h < 16
    --> ⊢ ∫ (x : Space), kern (h / 4) (h % 4) x * (c * f x * g x) = c * ∫ (x : Space), kern (h / 4) (h % 4) x * (f x * g x)
    · rw [← integral_const_mul]; congr 1; ext x; /-> x : Space  ⊢ kern (h / 4) (h % 4) x * (c * f x * g x) = c * (kern (h / 4) (h % 4) x * (f x * g x)) -/ ring
    --> h✝¹ : ¬h < 16;  h✝ : h = 16  ⊢ ∫ (x : Space), c * f x * g x = c * ∫ (x : Space), f x * g x
    · simp only [mul_assoc, integral_const_mul]
    --> h✝² : ¬h < 16;  h✝¹ : ¬h = 16;  h✝ : h = 17
    --> ⊢ form₁ (fun x => 0) (fun x => c * f x) g = c * form₁ (fun x => 0) f g
    · exact form₁_const_mul c
    --> h✝² : ¬h < 16;  h✝¹ : ¬h = 16;  h✝ : ¬h = 17
    --> ⊢ inter KC (fun x => c * f x) g / (2 * π) = c * (inter KC f g / (2 * π))
    · simp only [inter, mul_assoc, integral_const_mul, mul_div_assoc])
theorem FB_def (h) (f g : TV) : FB h f g = FQ h f.1 g.1 := rfl
theorem FB_comm (h) (f g : TV) : FB h f g = FB h g f := by
  have hf : Trial f.1 := f.2
  have hg : Trial g.1 := g.2
  simp only [FB_def, FQ_def, mul_comm (f.1 _), form₁_comm (φ := f.1), inter_comm radC hf.rapid hg.rapid]
theorem FB_k (c : ℕ) {A} (hc : c < 4) (hA : A < 4) (f g : TV) : FB (4 * c + A) f g = ∫ x, kern c A x * (f.1 x * g.1 x) := by
  rw [FB_def, FQ_def, if_pos (by omega), show (4 * c + A) / 4 = c by omega, show (4 * c + A) % 4 = A by omega]
theorem FB_16 (f g : TV) : FB 16 f g = ∫ x, f.1 x * g.1 x := rfl
theorem FB_17 (f g : TV) : FB 17 f g = form₁ (fun _ => 0) f.1 g.1 := rfl
def AO (a : ℕ) : TV := ⟨ao a, show Trial (ao a) by fun_prop⟩
def lin (c : ℕ → ℝ) : TV := ∑ a ∈ range nB, c a • AO a
def om (t j : ℕ) : ℕ := if j = 0 then 17 else if j % 2 = 1 then o_A t j else 16
def aB (t : ℕ) : BF := ∑ j ∈ range (o_no t + 1), o_k t j • FB (o_o t j) + o_e t • FB 16
def mB (t : ℕ) (f : TV) : ℝ := ∑ j ∈ range (o_no t + 1), o_mu t j * FB (om t j) f f
theorem aB_def (t f g) : aB t f g = ∑ j ∈ range (o_no t + 1), o_k t j * FB (o_o t j) f g + o_e t * FB 16 f g := by simp [aB]

theorem triple (t j : ℕ) (x y f : TV) : 2 * (FB (o_o t j) x f - FB 16 y f) ≤
    FB (om t j) f f + (FB (o_0 t j) x x + (FB (o_2 t j) y y - 2 * FB (o_1 t j) y x)) := by
  have hA : o_A t j < 4 := Nat.mod_lt _ (by norm_num)
  have hx : Trial x.1 := x.2
  have hy : Trial y.1 := y.2
  have hf : Trial f.1 := f.2
  have k0 := FB_k 0 (by norm_num) hA
  --> k0 : ∀ (f g : ↥TV), ((FB (4 * 0 + o_A t j)) f) g = ∫ (x : Space), kern 0 (o_A t j) x * (↑f x * ↑g x)
  have k1 := FB_k 1 (by norm_num) hA
  --> k1 : ∀ (f g : ↥TV), ((FB (4 * 1 + o_A t j)) f) g = ∫ (x : Space), kern 1 (o_A t j) x * (↑f x * ↑g x)
  have k2 := FB_k 2 (by norm_num) hA
  --> k2 : ∀ (f g : ↥TV), ((FB (4 * 2 + o_A t j)) f) g = ∫ (x : Space), kern 2 (o_A t j) x * (↑f x * ↑g x)
  have k3 := FB_k 3 (by norm_num) hA
  --> k3 : ∀ (f g : ↥TV), ((FB (4 * 3 + o_A t j)) f) g = ∫ (x : Space), kern 3 (o_A t j) x * (↑f x * ↑g x)
  simp only [Nat.reduceMul, zero_add] at k0 k1 k2 k3
  --> k1 : ∀ (f g : ↥TV), ((FB (4 + o_A t j)) f) g = ∫ (x : Space), kern 1 (o_A t j) x * (↑f x * ↑g x)
  --> k2 : ∀ (f g : ↥TV), ((FB (8 + o_A t j)) f) g = ∫ (x : Space), kern 2 (o_A t j) x * (↑f x * ↑g x)
  --> k3 : ∀ (f g : ↥TV), ((FB (12 + o_A t j)) f) g = ∫ (x : Space), kern 3 (o_A t j) x * (↑f x * ↑g x)
  --> k0 : ∀ (f g : ↥TV), ((FB (o_A t j)) f) g = ∫ (x : Space), kern 0 (o_A t j) x * (↑f x * ↑g x)
  simp only [o_o, om, o_0, o_1, o_2]; split_ifs
  --> h✝ : j = 0
  --> ⊢ 2 * (((FB 17) x) f - ((FB 16) y) f) ≤ ((FB 17) f) f + (((FB 17) x) x + (((FB 18) y) y - 2 * ((FB 16) y) x))
  · have : 2 * FB 16 y (x - f) - FB 17 (x - f) (x - f) ≤ FB 18 y y := sobolev hy (x - f).2
    simp only [map_sub, LinearMap.sub_apply, FB_comm 17 f x] at this; /-> this : 2 * (((FB 16) y) x - ((FB 16) y) f) - (((FB 17) x) x - ((FB 17) x) f - (((FB 17) x) f - ((FB 17) f) f)) ≤ ((FB 18) y) y -/ linarith
  --> h✝¹ : ¬j = 0;  h✝ : j % 2 = 1
  --> ⊢ 2 * (((FB (o_A t j)) x) f - ((FB 16) y) f) ≤ ((FB (o_A t j)) f) f + (((FB (o_A t j)) x) x + (((FB (12 + o_A t j)) y) y - 2 * ((FB 16) y) x))
  · simp only [k0, k3, FB_16]
    --> ⊢ 2 * ((∫ (x_1 : Space), kern 0 (o_A t j) x_1 * (↑x x_1 * ↑f x_1)) - ∫ (x : Space), ↑y x * ↑f x) ≤ (∫ (x : Space), kern 0 (o_A t j) x * (↑f x * ↑f x)) + ((∫ (x_1 : Space), kern 0 (o_A t j) x_1 * (↑x x_1 * ↑x x_1)) + ((∫ (x : Space), kern 3 (o_A t j) x * (↑y x * ↑y x)) - 2 * ∫ (x_1 : Space), ↑y x_1 * ↑x x_1))
    generalize x.1 = x at *; generalize y.1 = y at *; generalize f.1 = f at *
    --> x : Space → ℝ;  hx : Trial x;  y : Space → ℝ;  hy : Trial y;  f : Space → ℝ;  hf : Trial f
    --> ⊢ 2 * ((∫ (x_1 : Space), kern 0 (o_A t j) x_1 * (x x_1 * f x_1)) - ∫ (x : Space), y x * f x) ≤ (∫ (x : Space), kern 0 (o_A t j) x * (f x * f x)) + ((∫ (x_1 : Space), kern 0 (o_A t j) x_1 * (x x_1 * x x_1)) + ((∫ (x : Space), kern 3 (o_A t j) x * (y x * y x)) - 2 * ∫ (x_1 : Space), y x_1 * x x_1))
    simp (disch := fun_prop) only [← integral_const_mul, ← integral_add, ← integral_sub]
    --> ⊢ ∫ (a : Space), 2 * (kern 0 (o_A t j) a * (x a * f a) - y a * f a) ≤ ∫ (a : Space), kern 0 (o_A t j) a * (f a * f a) + (kern 0 (o_A t j) a * (x a * x a) + (kern 3 (o_A t j) a * (y a * y a) - 2 * (y a * x a)))
    refine integral_mono_ae (by fun_prop) (by fun_prop) ?_
    --> ⊢ (fun a => …) ≤ᵐ[volume] fun a => …
    filter_upwards [Measure.ae_ne volume (pt (nX (o_A t j)))] with z hz
    --> z : Space;  hz : z ≠ pt (nX (o_A t j))
    --> ⊢ 2 * (kern 0 (o_A t j) z * (x z * f z) - y z * f z) ≤ kern 0 (o_A t j) z * (f z * f z) + (kern 0 (o_A t j) z * (x z * x z) + (kern 3 (o_A t j) z * (y z * y z) - 2 * (y z * x z)))
    have r := norm_sub_pos_iff.2 hz
    --> r : 0 < ‖z - pt (nX (o_A t j))‖
    simp only [kern, KC]; norm_num
    --> ⊢ 2 * (‖z - pt (nX (o_A t j))‖⁻¹ * (x z * f z) - y z * f z) ≤ ‖z - pt (nX (o_A t j))‖⁻¹ * (f z * f z) + (‖z - pt (nX (o_A t j))‖⁻¹ * (x z * x z) + (‖z - pt (nX (o_A t j))‖ * (y z * y z) - 2 * (y z * x z)))
    generalize ‖z - pt (nX (o_A t j))‖ = q at *
    --> q : ℝ;  r : 0 < q
    --> ⊢ 2 * (q⁻¹ * (x z * f z) - y z * f z) ≤ q⁻¹ * (f z * f z) + (q⁻¹ * (x z * x z) + (q * (y z * y z) - 2 * (y z * x z)))
    have a : 0 ≤ q⁻¹ * (x z - f z - q * y z) ^ 2 := by positivity
    have b : q⁻¹ * q = 1 := inv_mul_cancel₀ r.ne'
    linear_combination a + (q * y z ^ 2 - 2 * (x z - f z) * y z) * b
  --> h✝¹ : ¬j = 0;  h✝ : ¬j % 2 = 1
  --> ⊢ 2 * (((FB (4 + o_A t j)) x) f - ((FB 16) y) f) ≤ ((FB 16) f) f + (((FB (8 + o_A t j)) x) x + (((FB 16) y) y - 2 * ((FB (4 + o_A t j)) y) x))
  · simp only [k1, k2, FB_16]
    --> ⊢ 2 * ((∫ (x_1 : Space), kern 1 (o_A t j) x_1 * (↑x x_1 * ↑f x_1)) - ∫ (x : Space), ↑y x * ↑f x) ≤ (∫ (x : Space), ↑f x * ↑f x) + ((∫ (x_1 : Space), kern 2 (o_A t j) x_1 * (↑x x_1 * ↑x x_1)) + ((∫ (x : Space), ↑y x * ↑y x) - 2 * ∫ (x_1 : Space), kern 1 (o_A t j) x_1 * (↑y x_1 * ↑x x_1)))
    generalize x.1 = x at *; generalize y.1 = y at *; generalize f.1 = f at *
    --> x : Space → ℝ;  hx : Trial x;  y : Space → ℝ;  hy : Trial y;  f : Space → ℝ;  hf : Trial f
    --> ⊢ 2 * ((∫ (x_1 : Space), kern 1 (o_A t j) x_1 * (x x_1 * f x_1)) - ∫ (x : Space), y x * f x) ≤ (∫ (x : Space), f x * f x) + ((∫ (x_1 : Space), kern 2 (o_A t j) x_1 * (x x_1 * x x_1)) + ((∫ (x : Space), y x * y x) - 2 * ∫ (x_1 : Space), kern 1 (o_A t j) x_1 * (y x_1 * x x_1)))
    simp (disch := fun_prop) only [← integral_const_mul, ← integral_add, ← integral_sub]
    --> ⊢ ∫ (a : Space), 2 * (kern 1 (o_A t j) a * (x a * f a) - y a * f a) ≤ ∫ (a : Space), f a * f a + (kern 2 (o_A t j) a * (x a * x a) + (y a * y a - 2 * (kern 1 (o_A t j) a * (y a * x a))))
    refine integral_mono (by fun_prop) (by fun_prop) fun z => ?_
    --> z : Space
    --> ⊢ 2 * (kern 1 (o_A t j) z * (x z * f z) - y z * f z) ≤ f z * f z + (kern 2 (o_A t j) z * (x z * x z) + (y z * y z - 2 * (kern 1 (o_A t j) z * (y z * x z))))
    simp only [kern]; norm_num
    --> ⊢ 2 * (KW (z - pt (nX (o_A t j))) * (x z * f z) - y z * f z) ≤ f z * f z + (KW (z - pt (nX (o_A t j))) ^ 2 * (x z * x z) + (y z * y z - 2 * (KW (z - pt (nX (o_A t j))) * (y z * x z))))
    linarith [sq_nonneg (KW (z - pt (nX (o_A t j))) * x z - y z - f z)]

theorem bil_lin (B : BF) (c d : ℕ → ℝ) : B (lin c) (lin d) = ∑ a ∈ range nB, c a * ∑ b ∈ range nB, B (AO a) (AO b) * d b := by
  simp only [lin, map_sum, map_smul, LinearMap.sum_apply, LinearMap.smul_apply, smul_eq_mul, mul_sum]
  --> ⊢ ∑ x ∈ range nB, ∑ i ∈ range nB, d x * (c i * (B (AO i)) (AO x)) = ∑ x ∈ range nB, ∑ i ∈ range nB, c x * ((B (AO x)) (AO i) * d i)
  rw [sum_comm]; /-> ⊢ ∑ y ∈ range nB, ∑ x ∈ range nB, d x * (c y * (B (AO y)) (AO x)) = … -/ exact sum_congr rfl fun _ _ => sum_congr rfl fun _ _ => by ring
def cmb (n : ℕ) (c : ℕ → ℝ) (u : ℕ → TV) : TV := ∑ i ∈ range n, c i • u i
theorem cmb_l (B : BF) (n c u f) : B (cmb n c u) f = ∑ i ∈ range n, c i * B (u i) f := by simp [cmb]
theorem cmb_r (B : BF) (n c u f) : B f (cmb n c u) = ∑ i ∈ range n, c i * B f (u i) := by simp [cmb]
theorem quad_bil (B : BF) (n c) (u v : ℕ → TV) : quad n (fun i l => B (u i) (v l)) c = B (cmb n c u) (cmb n c v) := by
  rw [cmb_l]; simp only [cmb_r, quad, mul_sum]; /-> ⊢ ∑ x ∈ range n, ∑ x_1 ∈ range n, c x * (B (u x)) (v x_1) * c x_1 = ∑ x ∈ range n, ∑ i ∈ range n, c x * (c i * (B (u x)) (v i)) -/ exact sum_congr rfl fun _ _ => sum_congr rfl fun _ _ => by ring
theorem quad_cg {n A B} (h : ∀ i < n, ∀ j < n, A i j = B i j) (x) : quad n A x = quad n B x :=
  sum_congr rfl fun i hi => sum_congr rfl fun j hj => by rw [h i (mem_range.1 hi) j (mem_range.1 hj)]
theorem quad_sym {n} {A B : ℕ → ℕ → ℝ} (h : ∀ i < n, ∀ j < n, A i j + A j i = B i j + B j i) (x) : quad n A x = quad n B x := by
  have s (B : ℕ → ℕ → ℝ) : quad n (fun i j => B j i) x = quad n B x := by
    unfold quad; rw [sum_comm]; exact sum_congr rfl fun _ _ => sum_congr rfl fun _ _ => by ring
  have := quad_cg h x
  rw [quad_add, quad_add, s A, s B] at this; linarith
theorem quad_conj (n) (U A : ℕ → ℕ → ℝ) (x) : quad n (fun a b => ∑ l ∈ range n, U l a * ∑ k ∈ range n, A l k * U k b) x = quad n A fun l => ∑ b ∈ range n, U l b * x b := by
  simp only [quad, mul_sum, sum_mul]
  --> ⊢ ∑ x_1 ∈ range n, ∑ x_2 ∈ range n, ∑ x_3 ∈ range n, ∑ i ∈ range n, x x_1 * (U x_3 x_1 * (A x_3 i * U i x_2)) * x x_2 = ∑ x_1 ∈ range n, ∑ x_2 ∈ range n, ∑ x_3 ∈ range n, ∑ i ∈ range n, U x_1 i * x i * A x_1 x_2 * (U x_2 x_3 * x x_3)
  simp only [← sum_product']
  --> ⊢ ∑ x_1 ∈ range n ×ˢ range n ×ˢ range n ×ˢ range n, x x_1.1 * (U x_1.2.2.1 x_1.1 * (A x_1.2.2.1 x_1.2.2.2 * U x_1.2.2.2 x_1.2.1)) * x x_1.2.1 = ∑ x_1 ∈ range n ×ˢ range n ×ˢ range n ×ˢ range n, U x_1.1 x_1.2.2.2 * x x_1.2.2.2 * A x_1.1 x_1.2.1 * (U x_1.2.1 x_1.2.2.1 * x x_1.2.2.1)
  refine sum_bij' (fun p _ => (p.2.2.1, p.2.2.2, p.2.1, p.1)) (fun p _ => (p.2.2.2, p.2.2.1, p.1, p.2.1)) (by simp +contextual) (by simp +contextual) (by simp) (by simp) fun _ _ => by ring
def trf (n : ℕ) (M : ℕ → ℕ → ℝ) (c d : ℕ → ℝ) : ℝ := ∑ a ∈ range n, c a * (2 * ∑ b ∈ range a, M a b * d b + M a a * d a)
theorem trf_eq (B : BF) (M : ℕ → ℕ → ℝ) (hB : ∀ f g, B f g = B g f) (hM : ∀ a ∈ range nB, ∀ b ∈ range nB, M a b = B (AO a) (AO b)) (c d : ℕ → ℝ) :
    trf nB M c d + trf nB M d c = B (lin c) (lin d) + B (lin d) (lin c) := by
  suffices ∀ n ≤ nB, trf n M c d + trf n M d c = B (cmb n c AO) (cmb n d AO) + B (cmb n d AO) (cmb n c AO) from this nB le_rfl
  intro n; induction n with
  --> ⊢ 0 ≤ nB → trf 0 M c d + trf 0 M d c = (B (cmb 0 c AO)) (cmb 0 d AO) + (B (cmb 0 d AO)) (cmb 0 c AO)
  | zero => simp [trf, cmb]
  | succ n ih =>
    --> n : ℕ
    --> ih : n ≤ nB → trf n M c d + trf n M d c = (B (cmb n c AO)) (cmb n d AO) + (B (cmb n d AO)) (cmb n c AO)
    --> ⊢ n + 1 ≤ nB → trf (n + 1) M c d + trf (n + 1) M d c = (B (cmb (n + 1) c AO)) (cmb (n + 1) d AO) + (B (cmb (n + 1) d AO)) (cmb (n + 1) c AO)
    intro hn
    --> hn : n + 1 ≤ nB
    have t (c d : ℕ → ℝ) : trf (n + 1) M c d = trf n M c d + c n * (2 * B (AO n) (cmb n d AO) + B (AO n) (AO n) * d n) := by
      rw [trf, sum_range_succ, cmb_r, hM n (mem_range.2 hn) n (mem_range.2 hn)]; congr 4
      --> ⊢ ∑ b ∈ range n, M n b * d b = ∑ i ∈ range n, d i * (B (AO n)) (AO i)
      exact sum_congr rfl fun b hb => by rw [hM n (mem_range.2 hn) b (mem_range.2 ((mem_range.1 hb).trans hn)), mul_comm]
    have u (c : ℕ → ℝ) : cmb (n + 1) c AO = cmb n c AO + c n • AO n := sum_range_succ _ _
    simp only [t, u, map_add, map_smul, LinearMap.add_apply, LinearMap.smul_apply, smul_eq_mul, hB (cmb _ _ _) (AO n)]
    --> ⊢ trf n M c d + c n * (2 * (B (AO n)) (cmb n d AO) + (B (AO n)) (AO n) * d n) + (trf n M d c + d n * (2 * (B (AO n)) (cmb n c AO) + (B (AO n)) (AO n) * c n)) = (B (cmb n c AO)) (cmb n d AO) + c n * (B (AO n)) (cmb n d AO) + d n * ((B (AO n)) (cmb n c AO) + c n * (B (AO n)) (AO n)) + ((B (cmb n d AO)) (cmb n c AO) + d n * (B (AO n)) (cmb n c AO) + c n * ((B (AO n)) (cmb n d AO) + d n * (B (AO n)) (AO n)))
    linear_combination ih (by omega)
def Xv (t i : ℕ) : TV := lin (o_X i t)
def Yf (i : ℕ) : TV := cmb ny (OC i) fun l => lin (o_Yc l)

section
variable (hO : IntO.Facts) (hC : IntC.Facts) (h : One.Facts)
include hO hC h
theorem oM_eq (k : ℕ) {a b} (ha : a ∈ range nB) (hb : b ∈ range nB) : o_M k a b = FB k (AO a) (AO b) := by
  obtain ⟨⟨_, _, _, _⟩, p, -⟩ := h
  --> left✝² : nM ≤ ny;  left✝¹ : nM ≤ nB;  left✝ : nB ≤ nA;  right✝ : nB ≤ C_nP;  p : ∀ a < nB, C_pa a = a
  rw [mem_range] at ha hb
  --> ha : a < nB;  hb : b < nB
  rw [o_M, FB_def, FQ_def]; split_ifs
  --> h✝ : k < 16  ⊢ O_Pot k a b = ∫ (x : Space), kern (k / 4) (k % 4) x * (↑(AO a) x * ↑(AO b) x)
  · have := Pot_eq hO (a := a) (b := b) (A := k % 4) (k / 4) (by omega) (by omega) (by omega)
    --> this : O_Pot (4 * (k / 4) + k % 4) a b = ∫ (x : Space), kern (k / 4) (k % 4) x * (ao a x * ao b x)
    rwa [Nat.div_add_mod] at this
  --> h✝¹ : ¬k < 16;  h✝ : k = 16  ⊢ Ov a b = ∫ (x : Space), ↑(AO a) x * ↑(AO b) x
  · exact Ov_eq hO (by omega) (by omega)
  --> h✝² : ¬k < 16;  h✝¹ : ¬k = 16;  h✝ : k = 17  ⊢ Kin a b = form₁ (fun x => 0) ↑(AO a) ↑(AO b)
  · exact Kin_eq hO (by omega) (by omega)
  --> h✝² : ¬k < 16;  h✝¹ : ¬k = 16;  h✝ : ¬k = 17
  --> ⊢ C_G a b / (2 * π) = inter KC ↑(AO a) ↑(AO b) / (2 * π)
  · rw [C_G_eq hC (by omega) (by omega)]; unfold C_rho; simp only [ao0_eq, mul_one, p a ha, p b hb]; /-> ⊢ (inter KC (fun x => ao a x) fun x => ao b x) / (2 * π) = inter KC ↑(AO a) ↑(AO b) / (2 * π) -/ rfl
theorem oM_lin (k c d) : FB k (lin c) (lin d) = ∑ a ∈ range nB, c a * ∑ b ∈ range nB, o_M k a b * d b := by
  rw [bil_lin]; refine sum_congr rfl fun a ha => ?_; congr 1; /-> a : ℕ;  ha : a ∈ range nB  ⊢ ∑ b ∈ range nB, ((FB k) (AO a)) (AO b) * d b = ∑ b ∈ range nB, o_M k a b * d b -/ exact sum_congr rfl fun b hb => by rw [oM_eq hO hC h k ha hb]

theorem RR_eq (t) (c : ℕ → ℝ) : quad (o_nv t) (fun i l => o_RR i t l) c = quad (o_nv t) (fun i l => ∑ j ∈ range (o_no t + 1), o_k t j ^ 2 / o_mu t j *
    (FB (o_0 t j) (Xv t i) (Xv t l) + (FB (o_2 t j) (lin (o_Y i t j)) (lin (o_Y l t j)) - 2 * FB (o_1 t j) (lin (o_Y i t j)) (Xv t l))) + o_sg t * aB t (Xv t i) (Xv t l)) c := by
  have e {i l} (hi : i < o_nv t) (hl : l < o_nv t) : o_RR i t l = trf nB (fun a b => o_MM a t b) (o_X i t) (o_X l t) + ∑ j ∈ range (o_no t + 1), o_k t j ^ 2 / o_mu t j *
      (trf nB (o_M (o_2 t j)) (o_Y i t j) (o_Y l t j) - 2 * FB (o_1 t j) (lin (o_Y i t j)) (Xv t l)) := by
    rw [o_RR, if_pos ⟨hi, hl⟩]; congr 1
    --> ⊢ ∑ a ∈ range nB, o_X i t a * o_ZX l t a = trf nB (fun a b => o_MM a t b) (o_X i t) (o_X l t)
    · simp only [trf, o_ZX, hl, if_true]
    --> ⊢ ∑ j ∈ range (o_no t + 1), o_k t j ^ 2 / o_mu t j * ∑ a ∈ range nB, o_Y i t j a * o_ZY l t j a = …
    refine sum_congr rfl fun j hj => ?_
    --> j : ℕ;  hj : j ∈ range (o_no t + 1)
    --> ⊢ o_k t j ^ 2 / o_mu t j * ∑ a ∈ range nB, o_Y i t j a * o_ZY l t j a = o_k t j ^ 2 / o_mu t j * (trf nB (o_M (o_2 t j)) (o_Y i t j) (o_Y l t j) - 2 * ((FB (o_1 t j)) (lin (o_Y i t j))) (Xv t l))
    congr 1
    --> ⊢ ∑ a ∈ range nB, o_Y i t j a * o_ZY l t j a = trf nB (o_M (o_2 t j)) (o_Y i t j) (o_Y l t j) - 2 * ((FB (o_1 t j)) (lin (o_Y i t j))) (Xv t l)
    rw [Xv, oM_lin hO hC h, trf, mul_sum, ← sum_sub_distrib]; refine sum_congr rfl fun a _ => ?_
    --> a : ℕ;  x✝ : a ∈ range nB
    --> ⊢ o_Y i t j a * o_ZY l t j a = o_Y i t j a * (2 * ∑ b ∈ range a, o_M (o_2 t j) a b * o_Y l t j b + o_M (o_2 t j) a a * o_Y l t j a) - 2 * (o_Y i t j a * ∑ b ∈ range nB, o_M (o_1 t j) a b * o_X l t b)
    simp only [o_ZY, o_SX, hl, mem_range.1 hj, and_self, if_true]
    --> ⊢ o_Y i t j a * (… + o_M (o_2 t j) a a * o_Y l t j a - 2 * if o_1 t j = 16 then ∑ b ∈ range nB, o_M 16 a b * o_X l t b else …) = o_Y i t j a * (2 * ∑ b ∈ range a, o_M (o_2 t j) a b * o_Y l t j b + o_M (o_2 t j) a a * o_Y l t j a) - 2 * (o_Y i t j a * ∑ b ∈ range nB, o_M (o_1 t j) a b * o_X l t b)
    split_ifs with e
    --> e : o_1 t j = 16  ⊢ o_Y i t j a * (… - 2 * …) = …
    · rw [e]; /-> ⊢ … = … - 2 * (o_Y i t j a * ∑ b ∈ range nB, o_M 16 a b * o_X l t b) -/ ring
    --> e : ¬o_1 t j = 16  ⊢ o_Y i t j a * (… - 2 * …) = …
    · ring
  refine quad_sym (fun i hi l hl => ?_) c
  --> i : ℕ;  hi : i < o_nv t;  l : ℕ;  hl : l < o_nv t
  --> ⊢ o_RR i t l + o_RR l t i = … + (∑ j ∈ range (o_no t + 1), o_k t j ^ 2 / o_mu t j * (((FB (o_0 t j)) (Xv t l)) (Xv t i) + (((FB (o_2 t j)) (lin (o_Y l t j))) (lin (o_Y i t j)) - 2 * ((FB (o_1 t j)) (lin (o_Y l t j))) (Xv t i))) + o_sg t * ((aB t) (Xv t l)) (Xv t i))
  have e1 := trf_eq (∑ j ∈ range (o_no t + 1), (o_k t j ^ 2 / o_mu t j) • FB (o_0 t j) + o_sg t • aB t) (fun a b => o_MM a t b)
    (fun f g => by simp only [LinearMap.add_apply, LinearMap.sum_apply, LinearMap.smul_apply, aB_def, FB_comm _ f g])
    (fun a ha b hb => by simp only [o_MM, oM_eq hO hC h _ ha hb, LinearMap.add_apply, LinearMap.sum_apply, LinearMap.smul_apply, smul_eq_mul, aB_def]) (o_X i t) (o_X l t)
  --> e1 : trf nB (fun a b => o_MM a t b) (o_X i t) (o_X l t) + trf nB (fun a b => o_MM a t b) (o_X l t) (o_X i t) = ((∑ j ∈ range (o_no t + 1), (o_k t j ^ 2 / o_mu t j) • FB (o_0 t j) + o_sg t • aB t) (lin (o_X i t))) (lin (o_X l t)) + ((∑ j ∈ range (o_no t + 1), (o_k t j ^ 2 / o_mu t j) • FB (o_0 t j) + o_sg t • aB t) (lin (o_X l t))) (lin (o_X i t))
  have e2 (j) := trf_eq (FB (o_2 t j)) (o_M (o_2 t j)) (FB_comm _) (fun a ha b hb => oM_eq hO hC h _ ha hb) (o_Y i t j) (o_Y l t j)
  --> e2 : ∀ (j : ℕ), trf nB (o_M (o_2 t j)) (o_Y i t j) (o_Y l t j) + trf nB (o_M (o_2 t j)) (o_Y l t j) (o_Y i t j) = ((FB (o_2 t j)) (lin (o_Y i t j))) (lin (o_Y l t j)) + ((FB (o_2 t j)) (lin (o_Y l t j))) (lin (o_Y i t j))
  rw [e hi hl, e hl hi, eq_sub_of_add_eq e1]
  simp only [fun j => eq_sub_of_add_eq (e2 j)]
  simp only [LinearMap.add_apply, LinearMap.sum_apply, LinearMap.smul_apply, smul_eq_mul, Xv, mul_add, mul_sub, sum_add_distrib, sum_sub_distrib]
  ring

theorem step {t} (ht : t < 5) (c : ℕ → ℝ) (f : TV) : 2 * (aB t (cmb (o_nv t) c (Xv t)) f - ∑ i ∈ range (o_nv t), c i * FB 16 (Yf (t * nR + i)) f) ≤
    mB t f + quad (o_nv t) (fun i l => o_RR i t l) c - o_sg t * aB t (cmb (o_nv t) c (Xv t)) (cmb (o_nv t) c (Xv t)) := by
  have y : ∀ i ∈ range (o_nv t), Yf (t * nR + i) = ∑ j ∈ range (o_no t + 1), o_k t j • lin (o_Y i t j) + o_e t • Xv t i := by
    intro i hi
    --> i : ℕ;  hi : i ∈ range (o_nv t)
    have k : o_k t 0 ≠ 0 := by have := h.2.2.1.1; simp only [o_k, if_true]; /-> this : 0 < par 0  ⊢ (if t < 4 then par 0 else 1) ≠ 0 -/ split_ifs <;> positivity
    simp only [Yf, cmb, Xv, lin, smul_sum, smul_smul]
    --> ⊢ ∑ i_1 ∈ range ny, ∑ x ∈ range nB, (OC (t * nR + i) i_1 * o_Yc i_1 x) • AO x = ∑ j ∈ range (o_no t + 1), ∑ x ∈ range nB, (o_k t j * o_Y i t j x) • AO x + ∑ x ∈ range nB, (o_e t * o_X i t x) • AO x
    rw [sum_comm, sum_comm (s := range (o_no t + 1)), ← sum_add_distrib]; refine sum_congr rfl fun a _ => ?_
    --> a : ℕ;  x✝ : a ∈ range nB
    --> ⊢ ∑ x ∈ range ny, (OC (t * nR + i) x * o_Yc x a) • AO a = ∑ x ∈ range (o_no t + 1), (o_k t x * o_Y i t x a) • AO a + (o_e t * o_X i t a) • AO a
    rw [← sum_smul, ← sum_smul, ← add_smul, sum_range_succ']; congr 1
    --> ⊢ ∑ i_1 ∈ range ny, OC (t * nR + i) i_1 * o_Yc i_1 a = ∑ k ∈ range (o_no t), o_k t (k + 1) * o_Y i t (k + 1) a + o_k t 0 * o_Y i t 0 a + o_e t * o_X i t a
    rw [sum_congr rfl (g := fun j => o_k t (j + 1) * o_Yd i t j a) (s₁ := range (o_no t)) fun j hj => by simp [o_Y, mem_range.1 hi, mem_range.1 hj]]
    --> ⊢ … = ∑ j ∈ range (o_no t), o_k t (j + 1) * o_Yd i t j a + o_k t 0 * o_Y i t 0 a + o_e t * o_X i t a
    simp [o_Y, mem_range.1 hi, mul_div_cancel₀ _ k]; /-> ⊢ … = … + (∑ l ∈ range ny, OC (t * nR + i) l * o_Yc l a - ∑ j ∈ range (o_no t), o_k t (j + 1) * o_Yd i t j a - o_e t * o_X i t a) + o_e t * o_X i t a -/ ring
  have y2 : cmb (o_nv t) c (fun i => Yf (t * nR + i)) = ∑ j ∈ range (o_no t + 1), o_k t j • cmb (o_nv t) c (fun i => lin (o_Y i t j)) + o_e t • cmb (o_nv t) c (Xv t) := by
    rw [cmb, sum_congr rfl fun i hi => by rw [y i hi]]
    --> ⊢ ∑ i ∈ range (o_nv t), c i • (∑ j ∈ range (o_no t + 1), o_k t j • lin (o_Y i t j) + o_e t • Xv t i) = …
    simp only [cmb, smul_add, smul_sum, sum_add_distrib, smul_comm (c _)]; /-> ⊢ ∑ x ∈ range (o_nv t), ∑ x_1 ∈ range (o_no t + 1), o_k t x_1 • c x • lin (o_Y x t x_1) + ∑ x ∈ range (o_nv t), o_e t • c x • Xv t x = ∑ x ∈ range (o_no t + 1), ∑ x_1 ∈ range (o_nv t), o_k t x • c x_1 • lin (o_Y x_1 t x) + ∑ x ∈ range (o_nv t), o_e t • c x • Xv t x -/ rw [sum_comm]
  rw [RR_eq hO hC h t, ← cmb_l, y2]
  simp only [quad_add, quad_sum, quad_mul, quad_sub, quad_bil]
  generalize cmb (o_nv t) c (Xv t) = X
  --> X : ↥TV  ⊢ (long)
  rw [aB_def t X f]
  simp only [map_add, map_sum, map_smul, LinearMap.add_apply, LinearMap.sum_apply, LinearMap.smul_apply, smul_eq_mul]
  rw [add_sub_add_right_eq_sub, add_sub_assoc, add_sub_cancel_right, mB, ← sum_add_distrib, ← sum_sub_distrib, mul_sum]
  --> ⊢ ∑ i ∈ range (o_no t + 1), 2 * (o_k t i * ((FB (o_o t i)) X) f - o_k t i * ((FB 16) (cmb (o_nv t) c fun i_1 => lin (o_Y i_1 t i))) f) ≤ ∑ x ∈ range (o_no t + 1), (o_mu t x * ((FB (om t x)) f) f + o_k t x ^ 2 / o_mu t x * (((FB (o_0 t x)) X) X + (((FB (o_2 t x)) (cmb (o_nv t) c fun i => lin (o_Y i t x))) (cmb (o_nv t) c fun i => lin (o_Y i t x)) - 2 * ((FB (o_1 t x)) (cmb (o_nv t) c fun i => lin (o_Y i t x))) X)))
  refine sum_le_sum fun j hj => ?_
  --> j : ℕ;  hj : j ∈ range (o_no t + 1)
  --> ⊢ 2 * (o_k t j * ((FB (o_o t j)) X) f - o_k t j * ((FB 16) (cmb (o_nv t) c fun i => lin (o_Y i t j))) f) ≤ o_mu t j * ((FB (om t j)) f) f + o_k t j ^ 2 / o_mu t j * (((FB (o_0 t j)) X) X + (((FB (o_2 t j)) (cmb (o_nv t) c fun i => lin (o_Y i t j))) (cmb (o_nv t) c fun i => lin (o_Y i t j)) - 2 * ((FB (o_1 t j)) (cmb (o_nv t) c fun i => lin (o_Y i t j))) X))
  have m := h.2.2.2.1 t ht j (mem_range.1 hj)
  --> m : 0 < o_mu t j
  generalize cmb (o_nv t) c (fun i => lin (o_Y i t j)) = Y
  --> Y : ↥TV
  --> ⊢ 2 * (o_k t j * ((FB (o_o t j)) X) f - o_k t j * ((FB 16) Y) f) ≤ o_mu t j * ((FB (om t j)) f) f + o_k t j ^ 2 / o_mu t j * (((FB (o_0 t j)) X) X + (((FB (o_2 t j)) Y) Y - 2 * ((FB (o_1 t j)) Y) X))
  have := mul_le_mul_of_nonneg_left (triple t j ((o_k t j / o_mu t j) • X) ((o_k t j / o_mu t j) • Y) f) m.le
  --> this : o_mu t j * (2 * (((FB (o_o t j)) ((o_k t j / o_mu t j) • X)) f - ((FB 16) ((o_k t j / o_mu t j) • Y)) f)) ≤ o_mu t j * (((FB (om t j)) f) f + (((FB (o_0 t j)) ((o_k t j / o_mu t j) • X)) ((o_k t j / o_mu t j) • X) + (((FB (o_2 t j)) ((o_k t j / o_mu t j) • Y)) ((o_k t j / o_mu t j) • Y) - 2 * ((FB (o_1 t j)) ((o_k t j / o_mu t j) • Y)) ((o_k t j / o_mu t j) • X))))
  simp only [map_smul, LinearMap.smul_apply, smul_eq_mul] at this
  --> this : o_mu t j * (2 * (o_k t j / o_mu t j * ((FB (o_o t j)) X) f - o_k t j / o_mu t j * ((FB 16) Y) f)) ≤ o_mu t j * (((FB (om t j)) f) f + (o_k t j / o_mu t j * (o_k t j / o_mu t j * ((FB (o_0 t j)) X) X) + (o_k t j / o_mu t j * (o_k t j / o_mu t j * ((FB (o_2 t j)) Y) Y) - 2 * (o_k t j / o_mu t j * (o_k t j / o_mu t j * ((FB (o_1 t j)) Y) X)))))
  refine le_trans (le_of_eq ?_) (this.trans (le_of_eq ?_)) <;> field_simp

omit hO hC in
theorem radial {r : ℝ} (hr : 0 < r) : 0 ≤ par 0 * (o_E r * (-o_ka ^ 2 / 2 + 2 * par 3 ^ 2 * r ^ 2 - 3 * par 3)) - par 1 * ((1 - o_E r) / r) + 7 * o_w r + par 2 := by
  obtain ⟨-, -, ⟨p0, p1, p3⟩, -, c, t, -⟩ := h
  --> p0 : 0 < par 0;  p1 : 0 < par 1;  p3 : 0 < par 3
  --> c : ∀ i < 100000, 0 ≤ o_cell (↑i / 1000) ((↑i + 1) / 1000) (if i = 0 then 2 * par 3 / 1000 else (1 - o_E ((↑i + 1) / 1000)) / (↑i / 1000))
  --> t : par 0 * ((o_ka ^ 2 / 2 + 3 * par 3) * o_E 100) + par 1 * (1 / 100) ≤ par 2
  have mE {a b : ℝ} (h0 : 0 ≤ a) (h : a ≤ b) : o_E b ≤ o_E a := by simp only [o_E, neg_mul]; /-> ⊢ rexp (-(par 3 * b ^ 2)) ^ 2 ≤ rexp (-(par 3 * a ^ 2)) ^ 2 -/ gcongr
  have mw {a b : ℝ} (h0 : 0 ≤ a) (h : a ≤ b) : o_w b ≤ o_w a := sum_le_sum fun i _ => by
    --> a b : ℝ;  h0 : 0 ≤ a;  h : a ≤ b;  i : ℕ;  x✝ : i ∈ range 2
    --> ⊢ wc i * rexp (-wg i * b ^ 2) ≤ wc i * rexp (-wg i * a ^ 2)
    have := wc_pos i; have := wg_pos i; simp only [neg_mul]; /-> this✝ : 0 < wc i;  this : 0 < wg i  ⊢ wc i * rexp (-(wg i * b ^ 2)) ≤ wc i * rexp (-(wg i * a ^ 2)) -/ gcongr
  have E0 (a) : 0 ≤ o_E a := sq_nonneg _
  have E1 {a} (h : 0 ≤ a) : 0 ≤ 1 - o_E a := by have := mE le_rfl h; /-> this : o_E a ≤ o_E 0 -/ simpa [o_E] using this
  have w0 : 0 ≤ o_w r := sum_nonneg fun i _ => by have := wc_pos i; /-> i : ℕ;  x✝ : i ∈ range 2;  this : 0 < wc i  ⊢ 0 ≤ wc i * rexp (-wg i * r ^ 2) -/ positivity
  rcases le_or_gt 100 r with l | l
  --> l : 100 ≤ r
  · have a : par 0 * ((o_ka ^ 2 / 2 + 3 * par 3) * o_E r) ≤ par 0 * ((o_ka ^ 2 / 2 + 3 * par 3) * o_E 100) := by gcongr; /-> ⊢ o_E r ≤ o_E 100 -/ exact mE (by norm_num) l
    have b : par 1 * ((1 - o_E r) / r) ≤ par 1 * (1 / 100) := by gcongr; /-> ⊢ 1 - o_E r ≤ 1 -/ linarith [E0 r]
    have d : 0 ≤ par 0 * o_E r * par 3 ^ 2 * r ^ 2 := by have := E0 r; /-> this : 0 ≤ o_E r -/ positivity
    linarith
  --> l : r < 100
  · have a1 := Nat.floor_le (show 0 ≤ r * 1000 by positivity)
    --> a1 : ↑⌊r * 1000⌋₊ ≤ r * 1000
    have a2 := Nat.lt_floor_add_one (r * 1000)
    --> a2 : r * 1000 < ↑⌊r * 1000⌋₊ + 1
    generalize ⌊r * 1000⌋₊ = i at *
    --> i : ℕ;  a1 : ↑i ≤ r * 1000;  a2 : r * 1000 < ↑i + 1
    have c := c i (by exact_mod_cast (show (i : ℝ) < 100000 by linarith))
    --> c : 0 ≤ o_cell (↑i / 1000) ((↑i + 1) / 1000) (if i = 0 then 2 * par 3 / 1000 else (1 - o_E ((↑i + 1) / 1000)) / (↑i / 1000))
    have b1 : (i : ℝ) / 1000 ≤ r := by linarith
    have b2 : r ≤ ((i : ℝ) + 1) / 1000 := by linarith
    have q : (1 - o_E r) / r ≤ if i = 0 then 2 * par 3 / 1000 else (1 - o_E ((i + 1) / 1000)) / (i / 1000) := by
      split_ifs with e
      --> e : i = 0  ⊢ (1 - o_E r) / r ≤ 2 * par 3 / 1000
      · rw [div_le_iff₀ hr, o_E, sq, ← exp_add]
        --> ⊢ 1 - rexp (-par 3 * r ^ 2 + -par 3 * r ^ 2) ≤ 2 * par 3 / 1000 * r
        have := add_one_le_exp (-par 3 * r ^ 2 + -par 3 * r ^ 2)
        --> this : -par 3 * r ^ 2 + -par 3 * r ^ 2 + 1 ≤ rexp (-par 3 * r ^ 2 + -par 3 * r ^ 2)
        simp only [e, Nat.cast_zero] at b2
        --> b2 : r ≤ (0 + 1) / 1000
        linarith [mul_le_mul_of_nonneg_left b2 (mul_pos p3 hr).le]
      --> e : ¬i = 0  ⊢ (1 - o_E r) / r ≤ (1 - o_E ((↑i + 1) / 1000)) / (↑i / 1000)
      · exact div_le_div₀ (E1 (by positivity)) (by linarith [mE hr.le b2]) (by positivity) b1
    have a : par 0 * ((o_ka ^ 2 / 2 + 3 * par 3) * o_E r) ≤ par 0 * ((o_ka ^ 2 / 2 + 3 * par 3) * o_E (i / 1000)) := by gcongr; /-> ⊢ o_E r ≤ o_E (↑i / 1000) -/ exact mE (by positivity) b1
    have d : par 0 * par 3 ^ 2 * (((i : ℝ) / 1000) ^ 2 * o_E ((i + 1) / 1000)) ≤ par 0 * par 3 ^ 2 * (r ^ 2 * o_E r) := by
      have := E0 ((i + 1) / 1000); gcongr; /-> this : 0 ≤ o_E ((↑i + 1) / 1000)  ⊢ o_E ((↑i + 1) / 1000) ≤ o_E r -/ exact mE hr.le b2
    rw [o_cell] at c
    --> c : 0 ≤ (par 0 * (2 * par 3 ^ 2 * (↑i / 1000) ^ 2 * o_E ((↑i + 1) / 1000) - (o_ka ^ 2 / 2 + 3 * par 3) * o_E (↑i / 1000)) - par 1 * if i = 0 then 2 * par 3 / 1000 else …) + 7 * o_w ((↑i + 1) / 1000) + par 2
    linarith [mul_le_mul_of_nonneg_left q p1.le, mw hr.le b2]

omit hO hC in
theorem rough_index {t} (ht : t < 4) : IndexLE (fun _ : TV => True) (fun f => aB t f f) nR := by
  obtain ⟨p0, p1, p3⟩ := h.2.2.1
  --> p0 : 0 < par 0;  p1 : 0 < par 1;  p3 : 0 < par 3
  obtain ⟨u, hu, H⟩ := hydrogen_cut (κ := o_ka) (by unfold o_ka; positivity) p3 (pt (nX t)) n0
    (v := fun x => (par 0)⁻¹ * (-par 1 * kern 0 t x + 7 * kern 1 t x + par 2)) (by fun_prop) fun x hx => by
      --> x : Space;  hx : x ≠ pt (nX t)
      --> ⊢ 0 ≤ rexp (-par 3 * ‖x - pt (nX t)‖ ^ 2) ^ 2 * (o_ka * (↑n0 + 1) / ‖x - pt (nX t)‖ - o_ka ^ 2 / 2 + 2 * par 3 ^ 2 * ‖x - pt (nX t)‖ ^ 2 - 3 * par 3) + (par 0)⁻¹ * (-par 1 * kern 0 t x + 7 * kern 1 t x + par 2)
      have r := norm_sub_pos_iff.2 hx
      --> r : 0 < ‖x - pt (nX t)‖
      refine (div_nonneg (radial h r) p0.le).trans (le_of_eq ?_)
      --> ⊢ (par 0 * (o_E ‖x - pt (nX t)‖ * (-o_ka ^ 2 / 2 + 2 * par 3 ^ 2 * ‖x - pt (nX t)‖ ^ 2 - 3 * par 3)) - par 1 * ((1 - o_E ‖x - pt (nX t)‖) / ‖x - pt (nX t)‖) + 7 * o_w ‖x - pt (nX t)‖ + par 2) / par 0 = …
      have : o_ka * (n0 + 1) = par 1 / par 0 := by unfold o_ka; /-> ⊢ par 1 / par 0 / (↑n0 + 1) * (↑n0 + 1) = par 1 / par 0 -/ field_simp
      rw [this, show kern 1 t x = o_w ‖x - pt (nX t)‖ from rfl, show kern 0 t x = 1 / ‖x - pt (nX t)‖ from rfl, o_E]
      generalize exp _ = E; field_simp; /-> E : ℝ  ⊢ (long) -/ ring
  --> u : ℕ × ℤ × ℕ → Space → ℝ;  hu : ∀ q ∈ hydrogenShells n0, Weight (u q)
  --> H : ∀ (f : Space → ℝ), Trial f → (∀ q ∈ hydrogenShells n0, ∫ (x : Space), u q x * f x = 0) → 0 ≤ form₁ (fun x => (par 0)⁻¹ * (-par 1 * kern 0 t x + 7 * kern 1 t x + par 2)) f f
  refine .of_conditions ⟨trivial, by simp⟩ (hydrogenShells n0) (fun q f => ∫ x, u q x * f.1 x) ?_ ?_ fun f _ z => ?_
  --> ⊢ ∀ a ∈ hydrogenShells n0, LinearOn (fun x => True) fun f => ∫ (x : Space), u a x * ↑f x
  · rintro q hq s ⟨f, hf : Trial f⟩ ⟨g, hg : Trial g⟩ - -
    --> q : ℕ × ℤ × ℕ;  hq : q ∈ hydrogenShells n0;  s : ℝ;  f : Space → ℝ;  hf : Trial f;  g : Space → ℝ
    --> hg : Trial g
    --> ⊢ (fun f => ∫ (x : Space), u q x * ↑f x) (s • ⟨f, hf⟩ + ⟨g, hg⟩) = s * (fun f => ∫ (x : Space), u q x * ↑f x) ⟨f, hf⟩ + (fun f => ∫ (x : Space), u q x * ↑f x) ⟨g, hg⟩
    have := hu q hq
    --> this : Weight (u q)
    show ∫ x, u q x * (s * f x + g x) = _
    --> ⊢ ∫ (x : Space), u q x * (s * f x + g x) = …
    simp (disch := fun_prop) only [mul_add, mul_left_comm _ s, integral_add, integral_const_mul]
  --> ⊢ #(hydrogenShells n0) ≤ nR
  · have := sum_hydrogenShells n0 fun _ => 1
    --> this : ∑ q ∈ hydrogenShells n0, 1 = ∑ l ∈ range n0, ∑ k ∈ range (2 * l + 1), ∑ j ∈ range (n0 - l), 1
    rw [card_eq_sum_ones, nR]; /-> ⊢ ∑ x ∈ hydrogenShells n0, 1 ≤ ∑ l ∈ range n0, ∑ k ∈ range (2 * l + 1), ∑ j ∈ range (n0 - l), 1 -/ exact le_of_eq (by exact_mod_cast this)
  --> f : ↥TV;  x✝ : True;  z : ∀ a ∈ hydrogenShells n0, ∫ (x : Space), u a x * ↑f x = 0
  --> ⊢ 0 ≤ ((aB t) f) f
  · have hf : Trial f.1 := f.2
    refine (mul_nonneg p0.le (H f.1 hf z)).trans (le_of_eq ?_)
    --> ⊢ par 0 * form₁ (fun x => (par 0)⁻¹ * (-par 1 * kern 0 t x + 7 * kern 1 t x + par 2)) ↑f ↑f = ((aB t) f) f
    have k0 := FB_k 0 (by norm_num) ht f f
    --> k0 : ((FB (4 * 0 + t)) f) f = ∫ (x : Space), kern 0 t x * (↑f x * ↑f x)
    have k1 := FB_k 1 (by norm_num) ht f f
    --> k1 : ((FB (4 * 1 + t)) f) f = ∫ (x : Space), kern 1 t x * (↑f x * ↑f x)
    simp only [Nat.reduceMul, zero_add] at k0 k1
    --> k1 : ((FB (4 + t)) f) f = ∫ (x : Space), kern 1 t x * (↑f x * ↑f x)
    --> k0 : ((FB t) f) f = ∫ (x : Space), kern 0 t x * (↑f x * ↑f x)
    have : aB t f f = par 0 * FB 17 f f + -par 1 * FB t f f + 7 * FB (4 + t) f f + par 2 * FB 16 f f := by
      simp [aB_def, o_no, ht, sum_range_succ, o_k, o_o, o_e, o_A, Nat.mod_eq_of_lt ht]
    rw [this, k0, k1, FB_16, FB_17]; generalize f.1 = f at *
    --> this : ((aB t) f✝) f✝ = par 0 * ((FB 17) f✝) f✝ + -par 1 * ((FB t) f✝) f✝ + 7 * ((FB (4 + t)) f✝) f✝ + par 2 * ((FB 16) f✝) f✝
    --> f : Space → ℝ;  z : ∀ a ∈ hydrogenShells n0, ∫ (x : Space), u a x * f x = 0;  hf : Trial f
    --> k1 : ((FB (4 + t)) f✝) f✝ = ∫ (x : Space), kern 1 t x * (f x * f x)
    --> k0 : ((FB t) f✝) f✝ = ∫ (x : Space), kern 0 t x * (f x * f x)
    --> ⊢ par 0 * form₁ … f f = ((par 0 * form₁ (fun x => 0) f f + -par 1 * ∫ (x : Space), kern 0 t x * (f x * f x)) + 7 * ∫ (x : Space), kern 1 t x * (f x * f x)) + par 2 * ∫ (x : Space), f x * f x
    simp (disch := fun_prop) only [form₁, zero_mul, add_zero, ← integral_const_mul, ← integral_add]
    --> ⊢ ∫ (a : Space), par 0 * (∑ k, pd (unit k) f a * pd (unit k) f a / 2 + (par 0)⁻¹ * (-par 1 * kern 0 t a + 7 * kern 1 t a + par 2) * (f a * f a)) = ∫ (a : Space), par 0 * ∑ k, pd (unit k) f a * pd (unit k) f a / 2 + -par 1 * (kern 0 t a * (f a * f a)) + 7 * (kern 1 t a * (f a * f a)) + par 2 * (f a * f a)
    congr 1; ext x; field_simp; /-> x : Space  ⊢ par 0 * ∑ x_1, pd (unit x_1) f x ^ 2 / 2 + (-(par 1 * kern 0 t x) + 7 * kern 1 t x + par 2) * f x ^ 2 = par 0 * ∑ x_1, pd (unit x_1) f x ^ 2 / 2 + -(par 1 * kern 0 t x * f x ^ 2) + 7 * kern 1 t x * f x ^ 2 + par 2 * f x ^ 2 -/ ring

theorem rough {t} (ht : t < 4) (f : TV) : 0 ≤ aB t f f + (mB t f + ∑ i ∈ range nR, FB 16 (Yf (t * nR + i)) f ^ 2) := by
  have F : IsForm (fun _ : TV => True) fun f g => aB t f g :=
    ⟨⟨trivial, by simp⟩, fun f g _ _ => by simp only [aB_def, FB_comm _ f g], fun f _ s g k _ _ => by simp⟩
  --> F : IsForm (fun x => True) fun f g => ((aB t) f) g
  refine indexLE_zero.1 (F.goerisch (k := 0) (n := nR) (u := Xv t) (r := fun f => mB t f + ∑ i ∈ range nR, FB 16 (Yf (t * nR + i)) f ^ 2)
    (by simpa using rough_index h ht) (by simp) (ε := 0.000001) (G := fun i l => o_RR i t l - aB t (Xv t i) (Xv t l) + if i = l then 1 else 0)
    (by norm_num) (by simp [mB]) (fun f _ c => ?_) (psd_congr (h.2.2.2.2.2.2.1 t ht) fun i _ l _ => by split_ifs <;> ring)) f trivial
  --> x✝ : True;  c : ℕ → ℝ
  --> ⊢ 2 * ∑ i ∈ range nR, c i * ((aB t) (Xv t i)) f - quad nR (fun i l => o_RR i t l - ((aB t) (Xv t i)) (Xv t l) + if i = l then 1 else 0) c ≤ mB t f + …
  have s := step hO hC h (t := t) (by omega) c f
  --> s : 2 * (((aB t) (cmb (o_nv t) c (Xv t))) f - ∑ i ∈ range (o_nv t), c i * ((FB 16) (Yf (t * nR + i))) f) ≤ mB t f + quad (o_nv t) (fun i l => o_RR i t l) c - o_sg t * ((aB t) (cmb (o_nv t) c (Xv t))) (cmb (o_nv t) c (Xv t))
  simp only [o_nv, o_sg, ht, if_true] at s
  --> s : 2 * (((aB t) (cmb nR c (Xv t))) f - ∑ x ∈ range nR, c x * ((FB 16) (Yf (t * nR + x))) f) ≤ mB t f + quad nR (fun i l => o_RR i t l) c - 1 * ((aB t) (cmb nR c (Xv t))) (cmb nR c (Xv t))
  rw [cmb_l _ _ _ _ f] at s
  --> s : 2 * (∑ i ∈ range nR, c i * ((aB t) (Xv t i)) f - …) ≤ …
  rw [quad_add, quad_sub, quad_bil, quad_diagonal]
  --> ⊢ … - (quad nR (fun i => o_RR i t) c - ((aB t) (cmb nR c (Xv t))) (cmb nR c (Xv t)) + ∑ i ∈ range nR, 1 * c i ^ 2) ≤ …
  have : 2 * ∑ i ∈ range nR, c i * FB 16 (Yf (t * nR + i)) f ≤ ∑ i ∈ range nR, (1 * c i ^ 2 + FB 16 (Yf (t * nR + i)) f ^ 2) := by
    rw [mul_sum]; /-> ⊢ ∑ i ∈ range nR, 2 * (c i * ((FB 16) (Yf (t * nR + i))) f) ≤ … -/ exact sum_le_sum fun i _ => by linarith [sq_nonneg (c i - FB 16 (Yf (t * nR + i)) f)]
  rw [sum_add_distrib] at this; /-> this : … ≤ ∑ x ∈ range nR, 1 * c x ^ 2 + ∑ x ∈ range nR, ((FB 16) (Yf (t * nR + x))) f ^ 2 -/ linarith

theorem sharp (f : TV) : quad nM OAA (fun a => FB 16 (AO a) f) ≤ aB 4 f f := by
  obtain ⟨s, ds⟩ : ∃ s : ℕ → ℝ, ∀ l, FB 16 (lin (o_Yc l)) f = s l := ⟨_, fun _ => rfl⟩
  obtain ⟨l1, l2, -⟩ := h.1
  --> l1 : nM ≤ ny;  l2 : nM ≤ nB
  have q := quad_le h.2.2.2.2.2.2.2.1 s
  --> q : quad ny (fun i j => if i < nM ∧ j < nM then OAB i j else 0) s ≤ quad ny o_A2 s
  have e : quad ny (fun l k => if l < nM ∧ k < nM then OAB l k else 0) s = quad nM OAA (fun a => FB 16 (AO a) f) := by
    have s0 : ∀ a < nM, s a = ∑ b ∈ range nM, OW a b * FB 16 (AO b) f := fun a ha => by
      --> a : ℕ;  ha : a < nM  ⊢ s a = ∑ b ∈ range nM, OW a b * ((FB 16) (AO b)) f
      rw [← ds]; refine (cmb_l _ nB _ AO f).trans ?_
      --> ⊢ ∑ i ∈ range nB, o_Yc a i * ((FB 16) (AO i)) f = ∑ b ∈ range nM, OW a b * ((FB 16) (AO b)) f
      rw [← sum_subset (range_mono l2) fun l _ hl => by simp [o_Yc, ha, mem_range.not.1 hl]]
      --> ⊢ ∑ x ∈ range nM, o_Yc a x * ((FB 16) (AO x)) f = ∑ b ∈ range nM, OW a b * ((FB 16) (AO b)) f
      exact sum_congr rfl fun b hb => by simp [o_Yc, ha, mem_range.1 hb]
    rw [show quad nM OAA (fun a => FB 16 (AO a) f) = _ from quad_conj nM OW OAB _]
    --> ⊢ … = quad nM OAB fun l => ∑ b ∈ range nM, OW l b * ((FB 16) (AO b)) f
    unfold quad
    --> ⊢ ∑ i ∈ range ny, ∑ j ∈ range ny, s i * … i j * s j = ∑ i ∈ range nM, ∑ j ∈ range nM, (fun l => …) i * OAB i j * (fun l => ∑ b ∈ range nM, OW l b * ((FB 16) (AO b)) f) j
    rw [← sum_subset (range_mono l1) fun l _ hl => by simp [mem_range.not.1 hl]]; refine sum_congr rfl fun l hl => ?_
    --> l : ℕ;  hl : l ∈ range nM  ⊢ ∑ j ∈ range ny, s l * … l j * s j = ∑ j ∈ range nM, … l * OAB l j * …
    rw [← sum_subset (range_mono l1) fun l _ hl => by simp [mem_range.not.1 hl]]; refine sum_congr rfl fun k hk => ?_
    --> k : ℕ;  hk : k ∈ range nM  ⊢ s l * … l k * s k = … * OAB l k * … k
    rw [mem_range] at hl hk; /-> hl : l < nM;  hk : k < nM -/ simp only [hl, hk, s0, and_self, if_true]
  rw [e] at q; refine q.trans ?_
  --> q : (quad nM OAA fun a => ((FB 16) (AO a)) f) ≤ quad ny o_A2 s  ⊢ quad ny o_A2 s ≤ ((aB 4) f) f
  obtain ⟨X, dX⟩ : ∃ X, X = cmb ny s (Xv 4) := ⟨_, rfl⟩
  have J (i) : FB 16 (Yf i) (f - X) = ∑ k ∈ range ny, o_CJ i k * s k := by
    rw [Yf, cmb_l]; simp only [o_CJ, sum_mul]; rw [sum_comm]; refine sum_congr rfl fun l hl => ?_
    --> l : ℕ;  hl : l ∈ range ny
    --> ⊢ OC i l * ((FB 16) (lin (o_Yc l))) (f - X) = ∑ x ∈ range ny, OC i l * o_J l x * s x
    simp only [mul_assoc, ← mul_sum, o_J, Nat.cast_ite, Nat.cast_one, Nat.cast_zero, sub_mul, sum_sub_distrib, ite_mul, one_mul, zero_mul, sum_ite_eq, hl, if_true]
    --> ⊢ … = OC i l * (s l - ∑ x ∈ range ny, (∑ a ∈ range nB, o_Yc l a * o_SX x 4 a) * s x)
    rw [map_sub, ds, dX, cmb_r]; refine congrArg (OC i l * ·) (congrArg (s l - ·) (sum_congr rfl fun k hk => ?_))
    --> k : ℕ;  hk : k ∈ range ny
    --> ⊢ s k * ((FB 16) (lin (o_Yc l))) (Xv 4 k) = (∑ a ∈ range nB, o_Yc l a * o_SX k 4 a) * s k
    rw [Xv, oM_lin hO hC h, mul_comm]; /-> ⊢ (∑ a ∈ range nB, o_Yc l a * ∑ b ∈ range nB, o_M 16 a b * o_X k 4 b) * s k = … -/ simp [o_SX, o_nv, mem_range.1 hk]
  have st := step hO hC h (t := 4) (by omega) s (-(f - X))
  --> st : 2 * (((aB 4) (cmb (o_nv 4) s (Xv 4))) (-(f - X)) - ∑ i ∈ range (o_nv 4), s i * ((FB 16) (Yf (4 * nR + i))) (-(f - X))) ≤ mB 4 (-(f - X)) + quad (o_nv 4) (fun i l => o_RR i 4 l) s - o_sg 4 * ((aB 4) (cmb (o_nv 4) s (Xv 4))) (cmb (o_nv 4) s (Xv 4))
  simp only [o_nv, o_sg, lt_irrefl, if_false, ← dX] at st
  --> st : 2 * (((aB 4) X) (-(f - X)) - ∑ x ∈ range ny, s x * ((FB 16) (Yf (4 * nR + x))) (-(f - X))) ≤ mB 4 (-(f - X)) + quad ny (fun i l => o_RR i 4 l) s - -1 * ((aB 4) X) X
  have A : quad ny o_A2 s = 2 * ∑ i ∈ range ny, s i * FB 16 (Yf (4 * nR + i)) (f - X) - quad ny (fun i l => o_RR i 4 l) s -
      ∑ t ∈ range 4, nZ t / 9 * ∑ i ∈ range nR, FB 16 (Yf (t * nR + i)) (f - X) ^ 2 := by
    unfold o_A2; simp only [quad_sub, quad_mul, quad_sum, quad_outer, J]
    --> ⊢ 2 * quad ny (fun i => o_CJ (4 * nR + i)) s - quad ny (fun i => o_RR i 4) s - ∑ x ∈ range 4, nZ x / 9 * ∑ x_1 ∈ range nR, (∑ i ∈ range ny, o_CJ (x * nR + x_1) i * s i) * ∑ i ∈ range ny, o_CJ (x * nR + x_1) i * s i = 2 * ∑ x ∈ range ny, s x * ∑ k ∈ range ny, o_CJ (4 * nR + x) k * s k - quad ny (fun i l => o_RR i 4 l) s - ∑ x ∈ range 4, nZ x / 9 * ∑ x_1 ∈ range nR, (∑ k ∈ range ny, o_CJ (x * nR + x_1) k * s k) ^ 2
    simp only [sq, quad, mul_assoc, mul_sum]
  obtain ⟨g, rfl⟩ : ∃ g, f = g + X := ⟨f - X, by simp⟩
  --> ⊢ quad ny o_A2 s ≤ ((aB 4) (g + X)) (g + X)
  rw [add_sub_cancel_right] at st A
  --> st : 2 * (((aB 4) X) (-g) - ∑ x ∈ range ny, s x * ((FB 16) (Yf (4 * nR + x))) (-g)) ≤ mB 4 (-g) + quad ny (fun i l => o_RR i 4 l) s - -1 * ((aB 4) X) X
  --> A : quad ny o_A2 s = 2 * ∑ i ∈ range ny, s i * ((FB 16) (Yf (4 * nR + i))) g - quad ny (fun i l => o_RR i 4 l) s - ∑ t ∈ range 4, nZ t / 9 * ∑ i ∈ range nR, ((FB 16) (Yf (t * nR + i))) g ^ 2
  have r := sum_nonneg (s := range 4) fun t ht => mul_nonneg (a := nZ t / 9) (by unfold nZ; split_ifs <;> norm_num) (rough hO hC h (mem_range.1 ht) g)
  --> r : 0 ≤ ∑ i ∈ range 4, nZ i / 9 * (((aB i) g) g + (mB i g + ∑ i_1 ∈ range nR, ((FB 16) (Yf (i * nR + i_1))) g ^ 2))
  have k : ∑ t ∈ range 4, nZ t / 9 * aB t g g + ∑ t ∈ range 4, nZ t / 9 * mB t g = aB 4 g g - mB 4 g := by
    simp [aB_def, mB, o_no, sum_range_succ, o_k, o_o, o_e, o_A, om, o_mu, nZ]; ring
  have c : aB 4 g X = aB 4 X g := by simp only [aB_def, FB_comm _ g X]
  have m : mB 4 (-g) = mB 4 g := by simp [mB]
  simp only [mul_add, sum_add_distrib] at r
  --> r : 0 ≤ ∑ x ∈ range 4, nZ x / 9 * ((aB x) g) g + (∑ x ∈ range 4, nZ x / 9 * mB x g + ∑ x ∈ range 4, nZ x / 9 * ∑ i ∈ range nR, ((FB 16) (Yf (x * nR + i))) g ^ 2)
  simp only [map_neg, mul_neg, sum_neg_distrib, m] at st
  --> st : 2 * (-((aB 4) X) g - -∑ x ∈ range ny, s x * ((FB 16) (Yf (4 * nR + x))) g) ≤ mB 4 g + quad ny (fun i l => o_RR i 4 l) s - -1 * ((aB 4) X) X
  simp only [map_add, LinearMap.add_apply]; /-> ⊢ quad ny o_A2 s ≤ ((aB 4) g) g + ((aB 4) X) g + (((aB 4) g) X + ((aB 4) X) X) -/ linarith
end

def vf (x : Space) : ℝ := ∑ A ∈ range 4, (7 * nZ A / 9 * kern 1 A x - nZ A * kern 0 A x) + par 4
@[fun_prop] theorem weight_vf : Weight vf := by unfold vf; simp only [sum_range_succ, sum_range_zero]; /-> ⊢ Weight fun x => 0 + (7 * nZ 0 / 9 * kern 1 0 x - nZ 0 * kern 0 0 x) + (7 * nZ 1 / 9 * kern 1 1 x - nZ 1 * kern 0 1 x) + (7 * nZ 2 / 9 * kern 1 2 x - nZ 2 * kern 0 2 x) + (7 * nZ 3 / 9 * kern 1 3 x - nZ 3 * kern 0 3 x) + par 4 -/ fun_prop
theorem one_body (hO : IntO.Facts) (hC : IntC.Facts) (h : One.Facts) {f} (hf : Trial f) : quad nM OAA (fun a => ∫ x, ao a x * f x) ≤ form₁ vf f f := by
  refine (sharp hO hC h ⟨f, hf⟩).trans (le_of_eq ?_)
  --> ⊢ ((aB 4) ⟨f, hf⟩) ⟨f, hf⟩ = form₁ vf f f
  have : aB 4 ⟨f, hf⟩ ⟨f, hf⟩ = form₁ (fun _ => 0) f f + ∑ A ∈ range 4, (7 * nZ A / 9 * (∫ x, kern 1 A x * (f x * f x)) - nZ A * ∫ x, kern 0 A x * (f x * f x)) + par 4 * ∫ x, f x * f x := by
    simp [aB_def, o_no, sum_range_succ, o_k, o_o, o_e, o_A, FB_def, FQ_def]; ring
  --> this : ((aB 4) ⟨f, hf⟩) ⟨f, hf⟩ = form₁ (fun x => 0) f f + ∑ A ∈ range 4, ((7 * nZ A / 9 * ∫ (x : Space), kern 1 A x * (f x * f x)) - nZ A * ∫ (x : Space), kern 0 A x * (f x * f x)) + par 4 * ∫ (x : Space), f x * f x
  rw [this]
  --> ⊢ form₁ (fun x => 0) f f + ∑ A ∈ range 4, ((7 * nZ A / 9 * ∫ (x : Space), kern 1 A x * (f x * f x)) - nZ A * ∫ (x : Space), kern 0 A x * (f x * f x)) + par 4 * ∫ (x : Space), f x * f x = form₁ vf f f
  simp (disch := fun_prop) only [sum_range_succ, sum_range_zero, zero_add, form₁, zero_mul, add_zero, ← integral_const_mul, ← integral_add, ← integral_sub]
  congr 1; ext x; simp only [vf, sum_range_succ, sum_range_zero]; ring
end W
end
end

-- Module Pw
def Pw.Facts : Prop :=
  (∀ «i» : ℕ, «i» < (Numerics.«dims» (7 : ℕ)) → ((0 : ℝ) ≤ (Numerics.«pw_ok» (Numerics.«pw_u» ((Numerics.«pw_r» «i») ^ (2 : ℕ)) (((Numerics.«pw_r» («i» + (1 : ℕ))) ^ (2 : ℕ)) - ((Numerics.«pw_r» «i») ^ (2 : ℕ)))) ((((1 : ℝ) / (Numerics.«pw_r» («i» + (1 : ℕ)))) + (Numerics.«par» (5 : ℕ))) - (Numerics.«o_w» (Numerics.«pw_r» «i»)))))) ∧
  ((0 : ℝ) ≤ (Numerics.«pw_ok» (∑ «i» ∈ Finset.range Numerics.«nUg», (if ((Numerics.«ug» «i») = (0 : ℝ)) then (Numerics.«uc» «i») else ((-(|(Numerics.«uc» «i»)|)) * (Real.exp ((-(|(Numerics.«ug» «i»)|)) * ((Numerics.«pw_r» (Numerics.«dims» (7 : ℕ))) ^ (2 : ℕ))))))) ((Numerics.«par» (5 : ℕ)) - (Numerics.«o_w» (Numerics.«pw_r» (Numerics.«dims» (7 : ℕ))))))) ∧
  True
section
noncomputable section
namespace W
open QM Real Finset MeasureTheory Numerics
def uu (s : ℝ) : ℝ := ∑ i ∈ range nUg, uc i * exp (-|ug i| * s)
theorem pw_u_le {s t d : ℝ} (h0 : 0 ≤ t) (h : t ≤ d) : pw_u s d ≤ uu (s + t) := by
  have a : t * ∑ i ∈ range nUg, uc i * |ug i| * exp (-|ug i| * s) ≤ d * |∑ i ∈ range nUg, uc i * |ug i| * exp (-|ug i| * s)| :=
    (mul_le_mul_of_nonneg_left (le_abs_self _) h0).trans (by gcongr)
  simp only [pw_u]
  --> ⊢ ∑ x ∈ range nUg, uc x * rexp (-|ug x| * s) - d * |∑ x ∈ range nUg, uc x * |ug x| * rexp (-|ug x| * s)| - d ^ 2 * ∑ x ∈ range nUg, |uc x| * |ug x| ^ 2 * rexp (-|ug x| * s) ≤ uu (s + t)
  refine (sub_le_sub_right (sub_le_sub_left a _) _).trans ?_
  --> ⊢ … - t * ∑ i ∈ range nUg, uc i * |ug i| * rexp (-|ug i| * s) - … ≤ uu (s + t)
  simp only [mul_sum, ← sum_sub_distrib]; refine sum_le_sum fun i _ => ?_
  --> i : ℕ;  x✝ : i ∈ range nUg
  --> ⊢ uc i * rexp (-|ug i| * s) - t * (uc i * |ug i| * rexp (-|ug i| * s)) - d ^ 2 * (|uc i| * |ug i| ^ 2 * rexp (-|ug i| * s)) ≤ uc i * rexp (-|ug i| * (s + t))
  have g := abs_nonneg (ug i); generalize |ug i| = q at *
  --> q : ℝ;  g : 0 ≤ q
  --> ⊢ uc i * rexp (-q * s) - t * (uc i * q * rexp (-q * s)) - d ^ 2 * (|uc i| * q ^ 2 * rexp (-q * s)) ≤ uc i * rexp (-q * (s + t))
  rw [mul_add, exp_add]; have E := exp_pos (-q * s); generalize exp (-q * s) = e at *
  --> e : ℝ;  E : 0 < e
  --> ⊢ uc i * e - t * (uc i * q * e) - d ^ 2 * (|uc i| * q ^ 2 * e) ≤ uc i * (e * rexp (-q * t))
  have x := mul_nonneg g h0
  --> x : 0 ≤ q * t
  have l := add_one_le_exp (-q * t)
  --> l : -q * t + 1 ≤ rexp (-q * t)
  have u : exp (-q * t) ≤ 1 - q * t + (q * t) ^ 2 := by
    rw [neg_mul, exp_neg]; refine (inv_anti₀ (by linarith) (add_one_le_exp _)).trans ?_
    --> ⊢ (q * t + 1)⁻¹ ≤ 1 - q * t + (q * t) ^ 2
    rw [inv_le_iff_one_le_mul₀ (by linarith)]; /-> ⊢ 1 ≤ (1 - q * t + (q * t) ^ 2) * (q * t + 1) -/ linarith [pow_nonneg x 3]
  have v : (q * t) ^ 2 ≤ (q * d) ^ 2 := by gcongr
  have w1 : 0 ≤ e * ((|uc i| + uc i) * (exp (-q * t) - (-q * t + 1))) := mul_nonneg E.le (mul_nonneg (by linarith [neg_abs_le (uc i)]) (by linarith))
  have w2 : 0 ≤ e * (|uc i| * (1 - q * t + (q * d) ^ 2 - exp (-q * t))) := mul_nonneg E.le (mul_nonneg (abs_nonneg _) (by linarith))
  linarith

theorem pw_main (h : Pw.Facts) {r : ℝ} (hr : 0 ≤ r) : 0.000001 ≤ uu (r ^ 2) ∧ (0 < r → 1 / uu (r ^ 2) ≤ 1 / r + par 5 - o_w r) := by
  have mw {a : ℝ} (h0 : 0 ≤ a) (h : a ≤ r) : o_w r ≤ o_w a := sum_le_sum fun i _ => by
    --> a : ℝ;  h0 : 0 ≤ a;  h : a ≤ r;  i : ℕ;  x✝ : i ∈ range 2
    --> ⊢ wc i * rexp (-wg i * r ^ 2) ≤ wc i * rexp (-wg i * a ^ 2)
    have := wc_pos i; have := wg_pos i; simp only [neg_mul]; /-> this✝ : 0 < wc i;  this : 0 < wg i  ⊢ wc i * rexp (-(wg i * r ^ 2)) ≤ wc i * rexp (-(wg i * a ^ 2)) -/ gcongr
  have p (i) : 0 ≤ pw_r i := abs_nonneg _
  suffices ∃ u v, 0 ≤ pw_ok u v ∧ u ≤ uu (r ^ 2) ∧ (0 < r → v ≤ 1 / r + par 5 - o_w r) by
    --> this : ∃ u v, 0 ≤ pw_ok u v ∧ u ≤ uu (r ^ 2) ∧ (0 < r → v ≤ 1 / r + par 5 - o_w r)
    obtain ⟨u, v, a, b, c⟩ := this
    --> u v : ℝ;  a : 0 ≤ pw_ok u v;  b : u ≤ uu (r ^ 2);  c : 0 < r → v ≤ 1 / r + par 5 - o_w r
    simp only [pw_ok, le_min_iff, sub_nonneg] at a
    --> a : 1e-6 ≤ u ∧ 1 ≤ u * v
    have u0 : 0 < u := lt_of_lt_of_le (by norm_num) a.1
    exact ⟨by linarith [a.1], fun z => ((one_div_le_one_div_of_le u0 b).trans ((div_le_iff₀' u0).2 a.2)).trans (c z)⟩
  rcases le_or_gt (pw_r (dims 7)) r with l | l
  --> l : pw_r (dims 7) ≤ r
  · refine ⟨_, _, h.2.1, sum_le_sum fun i _ => ?_, fun z => by linarith [mw (p _) l, one_div_pos.2 z]⟩
    --> i : ℕ;  x✝ : i ∈ range nUg
    --> ⊢ (if ug i = 0 then uc i else -|uc i| * rexp (-|ug i| * pw_r (dims 7) ^ 2)) ≤ uc i * rexp (-|ug i| * r ^ 2)
    split_ifs with e
    --> e : ug i = 0  ⊢ uc i ≤ uc i * rexp (-|ug i| * r ^ 2)
    · simp [e]
    --> e : ¬ug i = 0  ⊢ -|uc i| * rexp (-|ug i| * pw_r (dims 7) ^ 2) ≤ uc i * rexp (-|ug i| * r ^ 2)
    · refine le_trans ?_ (mul_le_mul_of_nonneg_right (neg_abs_le _) (exp_pos _).le)
      --> ⊢ -|uc i| * rexp (-|ug i| * pw_r (dims 7) ^ 2) ≤ -|uc i| * rexp (-|ug i| * r ^ 2)
      have := p (dims 7); simp only [neg_mul]; /-> this : 0 ≤ pw_r (dims 7)  ⊢ -(|uc i| * rexp (-(|ug i| * pw_r (dims 7) ^ 2))) ≤ -(|uc i| * rexp (-(|ug i| * r ^ 2))) -/ gcongr
  --> l : r < pw_r (dims 7)
  · have this (n : ℕ) : r < pw_r n → ∃ i < n, pw_r i ≤ r ∧ r < pw_r (i + 1) := by
      induction n with
      --> ⊢ r < pw_r 0 → ∃ i < 0, pw_r i ≤ r ∧ r < pw_r (i + 1)
      | zero => simpa [pw_r] using hr
      | succ n ih =>
        --> ih : r < pw_r n → ∃ i < n, pw_r i ≤ r ∧ r < pw_r (i + 1)
        --> ⊢ r < pw_r (n + 1) → ∃ i < n + 1, pw_r i ≤ r ∧ r < pw_r (i + 1)
        intro a; rcases le_or_gt (pw_r n) r with l | l
        --> a : r < pw_r (n + 1);  l : pw_r n ≤ r
        · exact ⟨n, by omega, l, a⟩
        --> a : r < pw_r (n + 1);  l : r < pw_r n
        · obtain ⟨i, a, b⟩ := ih l; /-> i : ℕ;  a : i < n;  b : pw_r i ≤ r ∧ r < pw_r (i + 1) -/ exact ⟨i, by omega, b⟩
    obtain ⟨i, hi, a, b⟩ := this _ l
    --> i : ℕ;  hi : i < dims 7;  a : pw_r i ≤ r;  b : r < pw_r (i + 1)
    refine ⟨_, _, h.1 i hi, ?_, fun z => by linarith [mw (p _) a, one_div_le_one_div_of_le z b.le]⟩
    --> ⊢ pw_u (pw_r i ^ 2) (pw_r (i + 1) ^ 2 - pw_r i ^ 2) ≤ uu (r ^ 2)
    have := p i
    --> this : 0 ≤ pw_r i
    refine le_of_le_of_eq ?_ (congrArg uu (add_sub_cancel (pw_r i ^ 2) (r ^ 2)))
    --> ⊢ pw_u (pw_r i ^ 2) (pw_r (i + 1) ^ 2 - pw_r i ^ 2) ≤ uu (pw_r i ^ 2 + (r ^ 2 - pw_r i ^ 2))
    exact pw_u_le (s := pw_r i ^ 2) (t := r ^ 2 - pw_r i ^ 2) (d := pw_r (i + 1) ^ 2 - pw_r i ^ 2) (sub_nonneg.2 (by gcongr)) (by gcongr)

theorem KU_pos (h : Pw.Facts) (x) : 0 < KU x := lt_of_lt_of_le (by norm_num) (pw_main h (norm_nonneg x)).1
@[fun_prop] theorem cont_KU : Continuous KU := by unfold KU; /-> ⊢ Continuous fun x => ∑ i ∈ range nUg, uc i * rexp (-|ug i| * ‖x‖ ^ 2) -/ fun_prop
theorem slow_iKU (h : Pw.Facts) {N} (i j : Fin N) : Slow fun x : Config N => 1 / KU (x i - x j) :=
  Slow.of_bounded (C := 1 / 0.000001) (by fun_prop) fun x => by
    --> ⊢ |1 / KU (x i - x j)| ≤ 1 / 1e-6
    rw [abs_of_pos (one_div_pos.2 (KU_pos h _))]; /-> ⊢ 1 / KU (x i - x j) ≤ 1 / 1e-6 -/ exact one_div_le_one_div_of_le (by norm_num) (pw_main h (norm_nonneg _)).1
theorem KU_comm (x y : Space) : KU (x - y) = KU (y - x) := by simp only [KU, norm_sub_rev x]
theorem nuclei_eq : nuclei = nucleiOf 4 nZ nX := by
  simp [nuclei, nucleiOf, List.range_succ, nZ, nX] <;> norm_num
theorem enuc_eq : nuclearRepulsion nuclei = ENUC := by rw [nuclei_eq, nuclearRepulsion_nucleiOf]; /-> ⊢ ∑ a ∈ range 4, ∑ b ∈ range a, nZ a * nZ b / √(∑ k ∈ range 3, (nX a k - nX b k) ^ 2) = ENUC -/ rfl
theorem att_eq (x : Space) : (nuclei.map fun n => n.1 / ‖x - n.2‖).sum = ∑ A ∈ range 4, nZ A * kern 0 A x := by
  rw [nuclei_eq, sum_nucleiOf]; refine sum_congr rfl fun A _ => ?_
  --> A : ℕ;  x✝ : A ∈ range 4
  --> ⊢ (nZ A, !₂[nX A 0, nX A 1, nX A 2]).1 / ‖x - (nZ A, !₂[nX A 0, nX A 1, nX A 2]).2‖ = nZ A * kern 0 A x
  have e : !₂[nX A 0, nX A 1, nX A 2] = pt (nX A) := by ext k; /-> k : Fin 3  ⊢ !₂[nX A 0, nX A 1, nX A 2].ofLp k = (pt (nX A)).ofLp k -/ fin_cases k <;> rfl
  simp only [e]; rw [← mul_one_div]; /-> ⊢ nZ A * (1 / ‖x - pt (nX A)‖) = nZ A * kern 0 A x -/ rfl

theorem pot_ge (h : Pw.Facts) (x : Config 7) (hx : ∀ i j, i ≠ j → x i ≠ x j) :
    K0 + ∑ i, vf (x i) + ∑ i, ∑ j ∈ Iio i, 1 / KU (x i - x j) ≤ coulomb nuclei x + nuclearRepulsion nuclei := by
  have P : PosKernel fun x y : Space => KW (x - y) := .sum fun i _ => (posKernel_gaussian (wg_pos i).le).const_mul (wc_pos i).le
  have o := P.onsager x (range 4) (fun a => 7 * nZ a / 9) fun a => pt (nX a)
  --> o : ∑ i, (∑ a ∈ range 4, 7 * nZ a / 9 * KW (x i - pt (nX a)) - KW (x i - x i) / 2) - (∑ a ∈ range 4, ∑ b ∈ range 4, 7 * nZ a / 9 * KW (pt (nX a) - pt (nX b)) * (7 * nZ b / 9)) / 2 ≤ ∑ i, ∑ j < i, KW (x i - x j)
  have e (a b) : KW (pt (nX a) - pt (nX b)) = o_w (if a = b then 0 else nD a b) := by
    show o_w _ = _; congr 1; split_ifs with e
    --> e : a = b  ⊢ ‖pt (nX a) - pt (nX b)‖ = 0
    · simp [e]
    --> e : ¬a = b  ⊢ ‖pt (nX a) - pt (nX b)‖ = nD a b
    · simp [nD, EuclideanSpace.norm_eq, pt, Fin.sum_univ_three, sum_range_succ]
  have e0 (y : Space) : KW (y - y) = o_w 0 := by simp [KW, o_w]
  have e1 (y : Space) (a) : KW (y - pt (nX a)) = kern 1 a y := rfl
  simp only [e, e0] at o; simp only [e1] at o
  --> o : ∑ x_1, (∑ x_2 ∈ range 4, 7 * nZ x_2 / 9 * kern 1 x_2 (x x_1) - o_w 0 / 2) - (∑ x ∈ range 4, ∑ x_1 ∈ range 4, 7 * nZ x / 9 * o_w (if x = x_1 then 0 else nD x x_1) * (7 * nZ x_1 / 9)) / 2 ≤ ∑ i, ∑ j < i, KW (x i - x j)
  have p : ∑ i : Fin 7, ∑ j ∈ Iio i, 1 / KU (x i - x j) ≤ ∑ i : Fin 7, ∑ j ∈ Iio i, (1 / ‖x i - x j‖ + par 5 - KW (x i - x j)) :=
    sum_le_sum fun i _ => sum_le_sum fun j hj => (pw_main h (norm_nonneg _)).2 (norm_sub_pos_iff.2 (hx _ _ (mem_Iio.1 hj).ne'))
  have c : ∑ i : Fin 7, ∑ _j ∈ Iio i, par 5 = 21 * par 5 := by simp [Fin.sum_univ_succ]; /-> ⊢ par 5 + ((1 + 1) * par 5 + ((1 + 1 + 1) * par 5 + ((1 + 1 + 1 + 1) * par 5 + ((1 + 1 + 1 + 1 + 1) * par 5 + (1 + 1 + 1 + 1 + 1 + 1) * par 5)))) = 21 * par 5 -/ ring
  simp only [coulomb, enuc_eq, att_eq, K0, vf]
  --> ⊢ ENUC - 21 * par 5 - 7 * par 4 - 7 * o_w 0 / 2 - (∑ a ∈ range 4, ∑ b ∈ range 4, 7 * nZ a / 9 * o_w (if a = b then 0 else nD a b) * (7 * nZ b / 9)) / 2 + ∑ i, (∑ A ∈ range 4, (7 * nZ A / 9 * kern 1 A (x i) - nZ A * kern 0 A (x i)) + par 4) + ∑ i, ∑ j < i, 1 / KU (x i - x j) ≤ ∑ x_1, (∑ j < x_1, 1 / ‖x x_1 - x j‖ - ∑ A ∈ range 4, nZ A * kern 0 A (x x_1)) + ENUC
  simp only [sum_add_distrib, sum_sub_distrib, c] at o p ⊢
  --> o : ∑ x_1, … - ∑ x, o_w 0 / 2 - … ≤ ∑ i, ∑ j < i, KW (x i - x j)
  --> p : ∑ i, ∑ j < i, 1 / KU (x i - x j) ≤ ∑ x_1, ∑ x_2 < x_1, 1 / ‖x x_1 - x x_2‖ + 21 * par 5 - ∑ x_1, ∑ x_2 < x_1, KW (x x_1 - x x_2)
  --> ⊢ … + (∑ x_1, ∑ x_2 ∈ range 4, 7 * nZ x_2 / 9 * kern 1 x_2 (x x_1) - ∑ x_1, ∑ x_2 ∈ range 4, nZ x_2 * kern 0 x_2 (x x_1) + ∑ x, par 4) + ∑ i, ∑ j < i, 1 / KU (x i - x j) ≤ ∑ x_1, ∑ j < x_1, 1 / ‖x x_1 - x j‖ - ∑ x_1, … + ENUC
  simp only [sum_const, card_univ, Fintype.card_fin, nsmul_eq_mul, Nat.cast_ofNat] at o ⊢
  --> o : … - 7 * (o_w 0 / 2) - … ≤ ∑ i, ∑ j < i, KW (x i - x j)
  --> ⊢ … + (… + 7 * par 4) + ∑ i, ∑ j < i, 1 / KU (x i - x j) ≤ …
  linarith

def E1 (up : ℕ) (ψ : Config 7 → ℝ) (s : ℕ) : ℝ := ∑ i with spin up i = s, ((∫ x, gradSqOf i ψ x) / 2 + ∫ x, vf (x i) * ψ x ^ 2)
def E2 (up : ℕ) (ψ : Config 7 → ℝ) (s t : ℕ) : ℝ := ∑ i with spin up i = s, ∑ j with spin up j = t ∧ j ≠ i, ∫ x, 1 / KU (x i - x j) * ψ x ^ 2
theorem energy_ge (h : Pw.Facts) (up : ℕ) {ψ : Config 7 → ℝ} (hψ : Test ψ) (n : ∫ x, ψ x ^ 2 = 1) :
    K0 + (E1 up ψ 0 + E1 up ψ 1) + ((E2 up ψ 0 0 + E2 up ψ 1 1) / 2 + E2 up ψ 0 1) ≤ (molecule 7 up nuclei).energy ψ := by
  have i2 (i j : Fin 7) : Integrable fun x : Config 7 => 1 / KU (x i - x j) * ψ x ^ 2 :=
    ((slow_iKU h i j).weight.mul_rapid (by fun_prop)).integrable
  have i1 (i : Fin 7) : Integrable fun x : Config 7 => vf (x i) * ψ x ^ 2 := by fun_prop
  have i0 : Integrable fun x : Config 7 => K0 * ψ x ^ 2 := by fun_prop
  have j1 := integrable_finsetSum univ fun i _ => i1 i
  --> j1 : Integrable (fun a => ∑ i, vf (a i) * ψ a ^ 2) volume
  have j2 (i) := integrable_finsetSum (Iio i) fun j _ => i2 i j
  --> j2 : ∀ (i : Fin 7), Integrable (fun a => ∑ i_1 < i, 1 / KU (a i - a i_1) * ψ a ^ 2) volume
  have j3 := integrable_finsetSum univ fun i _ => j2 i
  --> j3 : Integrable (fun a => ∑ i, ∑ i_1 < i, 1 / KU (a i - a i_1) * ψ a ^ 2) volume
  have a := integral_mono_ae (g := fun x => (molecule 7 up nuclei).potential x * ψ x ^ 2) ((i0.add j1).add j3) (by fun_prop) (by
    --> ⊢ (((fun x => K0 * ψ x ^ 2) + fun a => ∑ i, vf (a i) * ψ a ^ 2) + fun a => ∑ i, ∑ i_1 < i, 1 / KU (a i - a i_1) * ψ a ^ 2) ≤ᵐ[volume] fun x => (molecule 7 up nuclei).potential x * ψ x ^ 2
    filter_upwards [ae_distinct] with x hx
    --> x : Fin 7 → Space;  hx : ∀ (i j : Fin 7), i ≠ j → x i ≠ x j
    --> ⊢ (((fun x => K0 * ψ x ^ 2) + fun a => ∑ i, vf (a i) * ψ a ^ 2) + fun a => ∑ i, ∑ i_1 < i, 1 / KU (a i - a i_1) * ψ a ^ 2) x ≤ (molecule 7 up nuclei).potential x * ψ x ^ 2
    refine le_trans (le_of_eq ?_) (mul_le_mul_of_nonneg_right (pot_ge h x hx) (sq_nonneg (ψ x)))
    --> ⊢ … = (K0 + ∑ i, vf (x i) + ∑ i, ∑ j < i, 1 / KU (x i - x j)) * ψ x ^ 2
    simp only [Pi.add_apply, add_mul, sum_mul])
  --> a : ∫ (x : Fin 7 → Space), (((fun x => K0 * ψ x ^ 2) + fun a => ∑ i, vf (a i) * ψ a ^ 2) + fun a => ∑ i, ∑ i_1 < i, 1 / KU (a i - a i_1) * ψ a ^ 2) x ≤ ∫ (x : Fin 7 → Space), (molecule 7 up nuclei).potential x * ψ x ^ 2
  rw [integral_add' (i0.add j1) j3, integral_add' i0 j1, integral_const_mul, n, integral_finsetSum _ fun i _ => i1 i, integral_finsetSum _ fun i _ => j2 i] at a
  --> a : (K0 * 1 + ∑ i, ∫ (a : Config 7), vf (a i) * ψ a ^ 2) + ∑ i, ∫ (a : Config 7), … ≤ …
  simp only [integral_finsetSum _ fun j _ => i2 _ j] at a
  --> a : … + ∑ x, ∑ i < x, ∫ (a : Config 7), 1 / KU (a x - a i) * ψ a ^ 2 ≤ …
  have b := sum_by_spin up fun i : Fin 7 => (∫ x, gradSqOf i ψ x) / 2 + ∫ x, vf (x i) * ψ x ^ 2
  --> b : ∑ i, ((∫ (x : Config 7), gradSqOf i ψ x) / 2 + ∫ (x : Config 7), vf (x i) * ψ x ^ 2) = ∑ s ∈ range 2, ∑ i with spin up i = s, ((∫ (x : Config 7), gradSqOf i ψ x) / 2 + ∫ (x : Config 7), vf (x i) * ψ x ^ 2)
  have c := sum_pairs_by_spin up fun i j : Fin 7 => ∫ x, 1 / KU (x i - x j) * ψ x ^ 2
  --> c : ∑ i, ∑ j < i, ((∫ (x : Config 7), 1 / KU (x i - x j) * ψ x ^ 2) + ∫ (x : Config 7), 1 / KU (x j - x i) * ψ x ^ 2) = ∑ s ∈ range 2, ∑ t ∈ range 2, ∑ i with spin up i = s, ∑ j with spin up j = t ∧ j ≠ i, ∫ (x : Config 7), 1 / KU (x i - x j) * ψ x ^ 2
  change _ = ∑ s ∈ range 2, E1 up ψ s at b
  --> b : … = ∑ s ∈ range 2, E1 up ψ s
  change _ = ∑ s ∈ range 2, ∑ t ∈ range 2, E2 up ψ s t at c
  --> c : … = ∑ s ∈ range 2, ∑ t ∈ range 2, E2 up ψ s t
  have sy (i j : Fin 7) : ∫ x, 1 / KU (x j - x i) * ψ x ^ 2 = ∫ x, 1 / KU (x i - x j) * ψ x ^ 2 := by congr 1; ext x; /-> x : Config 7  ⊢ 1 / KU (x j - x i) * ψ x ^ 2 = 1 / KU (x i - x j) * ψ x ^ 2 -/ rw [KU_comm]
  have d : E2 up ψ 1 0 = E2 up ψ 0 1 := by
    rw [E2, sum_comm' (t' := {i | spin up i = 0}) (s' := fun i => {j | spin up j = 1 ∧ j ≠ i}) (by simp; /-> ⊢ ∀ (x y : Fin 7), spin up x = 1 ∧ spin up y = 0 ∧ ¬y = x ↔ (spin up x = 1 ∧ ¬x = y) ∧ spin up y = 0 -/ tauto)]
    --> ⊢ ∑ y with spin up y = 0, ∑ x with spin up x = 1 ∧ x ≠ y, ∫ (x_1 : Config 7), 1 / KU (x_1 x - x_1 y) * ψ x_1 ^ 2 = E2 up ψ 0 1
    exact sum_congr rfl fun _ _ => sum_congr rfl fun _ _ => sy _ _
  simp only [sum_add_distrib, sum_range_succ, sum_range_zero] at b c
  --> b : ∑ x, (∫ (x_1 : Config 7), gradSqOf x ψ x_1) / 2 + ∑ x, ∫ (x_1 : Config 7), vf (x_1 x) * ψ x_1 ^ 2 = 0 + E1 up ψ 0 + E1 up ψ 1
  --> c : (∑ x, ∑ x_1 < x, ∫ (x_2 : Config 7), 1 / KU (x_2 x - x_2 x_1) * ψ x_2 ^ 2) + ∑ x, ∑ x_1 < x, ∫ (x_2 : Config 7), 1 / KU (x_2 x_1 - x_2 x) * ψ x_2 ^ 2 = 0 + 0 + 0 + (0 + E2 up ψ 0 0 + E2 up ψ 1 0) + (0 + E2 up ψ 0 1 + E2 up ψ 1 1)
  have f := sum_congr (s₁ := univ) rfl fun i _ => sum_congr (s₁ := Iio i) rfl fun j _ => sy i j
  --> f : ∑ i, ∑ j < i, ∫ (x : Config 7), 1 / KU (x j - x i) * ψ x ^ 2 = ∑ i, ∑ j < i, ∫ (x : Config 7), 1 / KU (x i - x j) * ψ x ^ 2
  rw [energy_eq (Weight.molecule up nuclei) hψ.trial]
  --> ⊢ … ≤ ∑ i, (∫ (x : Config 7), gradSqOf i ψ x) / (2 * (molecule 7 up nuclei).mass i) + ∫ (x : Fin 7 → Space), (molecule 7 up nuclei).potential x * ψ x ^ 2
  simp only [show ∀ i, (molecule 7 up nuclei).mass i = 1 from fun _ => rfl, mul_one]; /-> ⊢ … ≤ ∑ x, (∫ (x_1 : Config 7), gradSqOf x ψ x_1) / 2 + … -/ linarith
end W
end
end

-- Module IntU
def IntU.Facts : Prop :=
  (∀ «c» : ℕ, «c» < Numerics.«U_nP» → (∀ «k» : ℕ, «k» < (Numerics.«nt» (Numerics.«U_pa» «c»)) → (∀ «l» : ℕ, «l» < (Numerics.«nt» (Numerics.«U_pb» «c»)) → (∀ «t» : ℕ, «t» < (((Numerics.«tl» (Numerics.«U_pa» «c») «k» (0 : ℕ)) + (Numerics.«tl» (Numerics.«U_pb» «c») «l» (0 : … (the rest restates the numerics in Lean)
section
noncomputable section
namespace W
open QM Real Finset MeasureTheory Numerics
theorem U_gp_pos (g : ℕ) : 0 < U_gp g := add_pos_of_pos_of_nonneg (al_pos _) (al_nn _)
def U_herm (j : ℕ) (x : Space) : ℝ := hermiteGauss (U_gp (U_hg j)) ![U_hl j 0, U_hl j 1, U_hl j 2] (pt (U_gc (U_hg j)) - x)
theorem U_rapid (j : ℕ) : Rapid (U_herm j) := by
  have := U_gp_pos (U_hg j); unfold U_herm; /-> this : 0 < U_gp (U_hg j)  ⊢ Rapid fun x => hermiteGauss (U_gp (U_hg j)) ![U_hl j 0, U_hl j 1, U_hl j 2] (pt (U_gc (U_hg j)) - x) -/ fun_prop (disch := assumption)
theorem U_hit_eq {j s r t u v : ℕ} (h : U_hit j s r t u v = 1) (x : Space) :
    U_herm j x = hermiteGauss (al s + al r) ![t, u, v] (productCentre (al s) (pt (sc s)) (al r) (pt (sc r)) - x) := by
  unfold U_hit at h
  --> h : (if U_hl j 0 = t ∧ U_hl j 1 = u ∧ U_hl j 2 = v ∧ (U_ga (U_hg j) = s ∧ U_gb (U_hg j) = r ∨ U_ga (U_hg j) = r ∧ U_gb (U_hg j) = s) then 1 else 0) = 1
  split_ifs at h with c
  --> c : U_hl j 0 = t ∧ U_hl j 1 = u ∧ U_hl j 2 = v ∧ (U_ga (U_hg j) = s ∧ U_gb (U_hg j) = r ∨ U_ga (U_hg j) = r ∧ U_gb (U_hg j) = s)
  --> h : 1 = 1
  obtain ⟨rfl, rfl, rfl, ⟨rfl, rfl⟩ | ⟨rfl, rfl⟩⟩ := c
  --> ⊢ U_herm j x = hermiteGauss (al (U_ga (U_hg j)) + al (U_gb (U_hg j))) ![U_hl j 0, U_hl j 1, U_hl j 2] (productCentre (al (U_ga (U_hg j))) (pt (sc (U_ga (U_hg j)))) (al (U_gb (U_hg j))) (pt (sc (U_gb (U_hg j)))) - x)
  · rfl
  --> ⊢ U_herm j x = hermiteGauss (al (U_gb (U_hg j)) + al (U_ga (U_hg j))) ![U_hl j 0, U_hl j 1, U_hl j 2] (productCentre (al (U_gb (U_hg j))) (pt (sc (U_gb (U_hg j)))) (al (U_ga (U_hg j))) (pt (sc (U_ga (U_hg j)))) - x)
  · rw [pc_comm, add_comm]; /-> ⊢ U_herm j x = hermiteGauss (al (U_ga (U_hg j)) + al (U_gb (U_hg j))) ![U_hl j 0, U_hl j 1, U_hl j 2] (productCentre (al (U_ga (U_hg j))) (pt (sc (U_ga (U_hg j)))) (al (U_gb (U_hg j))) (pt (sc (U_gb (U_hg j)))) - x) -/ rfl
theorem U_F_eq (g h n i j : ℕ) : U_F1 g h n i j = U_F0 g h n := by
  unfold U_F1; split_ifs with c
  --> c : U_fg i = g ∧ U_fg j = h ∧ U_fn i + U_fn j = n ∧ h ≤ g ∧ (U_fn j = 0 ∨ U_fn i = U_gL g)
  --> ⊢ U_FT i j = U_F0 g h n
  · obtain ⟨rfl, rfl, rfl, c⟩ := c; /-> c : U_fg j ≤ U_fg i ∧ (U_fn j = 0 ∨ U_fn i = U_gL (U_fg i))  ⊢ U_FT i j = U_F0 (U_fg i) (U_fg j) (U_fn i + U_fn j) -/ exact if_pos c
  --> c : ¬(U_fg i = g ∧ U_fg j = h ∧ U_fn i + U_fn j = n ∧ h ≤ g ∧ (U_fn j = 0 ∨ U_fn i = U_gL g))
  --> ⊢ U_F0 g h n = U_F0 g h n
  · rfl
theorem U_rr_rec (g h : ℕ) (x y z : ℝ) : HRec (U_F g h) x y z (U_rr g h x y z) := by
  refine ⟨fun n => ?_, fun n t u v => ?_, fun n t v => ?_, fun n t => ?_⟩
  --> n : ℕ  ⊢ U_rr g h x y z n 0 0 0 = U_F g h n
  · rw [U_rr]; simp
  --> n t u v : ℕ
  --> ⊢ U_rr g h x y z n (t + 1) u v = x * U_rr g h x y z (n + 1) t u v + ↑t * U_rr g h x y z (n + 1) (t - 1) u v
  all_goals (rw [U_rr]; rcases t with _ | t <;> simp)
theorem U_R0_eq (i j : ℕ) : U_R0 i j = inter KC (U_herm i) (U_herm j) := by
  have hp := U_gp_pos (U_hg i); have hq := U_gp_pos (U_hg j)
  --> hp : 0 < U_gp (U_hg i);  hq : 0 < U_gp (U_hg j)
  have := radC.eval (div_pos (mul_pos hp hq) (add_pos hp hq)) (U_gc (U_hg i)) (U_gc (U_hg j)) (√(π / (U_gp (U_hg i) + U_gp (U_hg j))) ^ 3)
    (U_rr_rec (U_hg i) (U_hg j) _ _ _) (fun n => (U_F_eq _ _ n _ _)) (U_hl i 0 + U_hl j 0) (U_hl i 1 + U_hl j 1) (U_hl i 2 + U_hl j 2)
  unfold inter U_herm
  --> ⊢ U_R0 i j = ∫ (x : Space) (y : Space), hermiteGauss (U_gp (U_hg i)) ![U_hl i 0, U_hl i 1, U_hl i 2] (pt (U_gc (U_hg i)) - x) * hermiteGauss (U_gp (U_hg j)) ![U_hl j 0, U_hl j 1, U_hl j 2] (pt (U_gc (U_hg j)) - y) * KC (x - y)
  rw [hermiteGauss_interaction hp hq radC.w, mul_assoc]
  --> ⊢ U_R0 i j = (-1) ^ (![U_hl j 0, U_hl j 1, U_hl j 2] 0 + ![U_hl j 0, U_hl j 1, U_hl j 2] 1 + ![U_hl j 0, U_hl j 1, U_hl j 2] 2) * (√(π / (U_gp (U_hg i) + U_gp (U_hg j))) ^ 3 * ∫ (x : Space), KC (x - pt (U_gc (U_hg j))) * hermiteGauss (U_gp (U_hg i) * U_gp (U_hg j) / (U_gp (U_hg i) + U_gp (U_hg j))) (![U_hl i 0, U_hl i 1, U_hl i 2] + ![U_hl j 0, U_hl j 1, U_hl j 2]) (pt (U_gc (U_hg i)) - x))
  simp only [Matrix.cons_add_cons, Matrix.empty_add_empty]
  --> ⊢ U_R0 i j = … * (… * ∫ (x : Space), KC (x - pt (U_gc (U_hg j))) * hermiteGauss … ![U_hl i 0 + U_hl j 0, U_hl i 1 + U_hl j 1, U_hl i 2 + U_hl j 2] (pt (U_gc (U_hg i)) - x))
  rw [this, U_R0, U_R1, neg_one_pow_eq_ite]
  simp [Nat.even_iff]
theorem U_R_or (i j : ℕ) : U_R i j = U_R0 i j ∨ U_R i j = U_R0 j i := fold_or U_nH U_RH U_R0 U_RT (fun _ _ => rfl) i j
theorem U_R_eq (i j : ℕ) : U_R i j = inter KC (U_herm i) (U_herm j) := by
  rcases U_R_or i j with h | h <;> rw [h, U_R0_eq]
  --> h : U_R i j = U_R0 j i  ⊢ inter KC (U_herm j) (U_herm i) = inter KC (U_herm i) (U_herm j)
  exact inter_comm radC (U_rapid _) (U_rapid _)
def U_rho (c : ℕ) (x : Space) : ℝ := ao (U_pa c) x * ao (U_pb c) x
theorem U_rho_eq (h : IntU.Facts) {c : ℕ} (hc : c < U_nP) : U_rho c = fun x => ∑ e ∈ range (U_en c), U_ec c e * U_herm (U_ej c e) x := by
  ext x
  --> x : Space  ⊢ U_rho c x = ∑ e ∈ range (U_en c), U_ec c e * U_herm (U_ej c e) x
  rw [sum_congr rfl fun e he => by rw [U_ec, if_pos (mem_range.1 he)]]
  --> ⊢ U_rho c x = ∑ e ∈ range (U_en c), (∑ k ∈ range (nt (U_pa c)), ∑ l ∈ range (nt (U_pb c)), ∑ t ∈ range (tl (U_pa c) k 0 + tl (U_pb c) l 0 + 1), ∑ u ∈ range (tl (U_pa c) k 1 + tl (U_pb c) l 1 + 1), ∑ v ∈ range (tl (U_pa c) k 2 + tl (U_pb c) l 2 + 1), if U_hit (U_ej c e) (ts (U_pa c) k) (ts (U_pb c) l) t u v = 1 then U_term (U_pa c) (U_pb c) k l t u v else 0) * U_herm (U_ej c e) x
  rw [U_rho, ao, ao, sum_mul_sum]
  --> ⊢ ∑ i ∈ range (nt (U_pa c)), ∑ j ∈ range (nt (U_pb c)), tc (U_pa c) i * prim (U_pa c) i x * (tc (U_pb c) j * prim (U_pb c) j x) = …
  simp only [sum_mul]
  --> ⊢ … = ∑ x_1 ∈ range (U_en c), ∑ x_2 ∈ range (nt (U_pa c)), ∑ x_3 ∈ range (nt (U_pb c)), ∑ x_4 ∈ range (tl (U_pa c) x_2 0 + tl (U_pb c) x_3 0 + 1), ∑ x_5 ∈ range (tl (U_pa c) x_2 1 + tl (U_pb c) x_3 1 + 1), ∑ i ∈ range (tl (U_pa c) x_2 2 + tl (U_pb c) x_3 2 + 1), (if U_hit (U_ej c x_1) (ts (U_pa c) x_2) (ts (U_pb c) x_3) x_4 x_5 i = 1 then U_term (U_pa c) (U_pb c) x_2 x_3 x_4 x_5 i else 0) * U_herm (U_ej c x_1) x
  rw [sum_comm (s := range (U_en c))]; refine sum_congr rfl fun k hk => ?_
  --> k : ℕ;  hk : k ∈ range (nt (U_pa c))  ⊢ (long)
  rw [sum_comm (s := range (U_en c))]; refine sum_congr rfl fun l hl => ?_
  --> l : ℕ;  hl : l ∈ range (nt (U_pb c))
  --> ⊢ tc (U_pa c) k * prim (U_pa c) k x * (tc (U_pb c) l * prim (U_pb c) l x) = ∑ x_1 ∈ range (U_en c), ∑ x_2 ∈ range (tl (U_pa c) k 0 + tl (U_pb c) l 0 + 1), ∑ x_3 ∈ range (tl (U_pa c) k 1 + tl (U_pb c) l 1 + 1), ∑ i ∈ range (tl (U_pa c) k 2 + tl (U_pb c) l 2 + 1), (if U_hit (U_ej c x_1) (ts (U_pa c) k) (ts (U_pb c) l) x_2 x_3 i = 1 then U_term (U_pa c) (U_pb c) k l x_2 x_3 i else 0) * U_herm (U_ej c x_1) x
  rw [mul_mul_mul_comm, prim, prim, gto_mul (add_pos_of_pos_of_nonneg (al_pos _) (al_nn _)), hermiteSum]
  simp only [mul_sum]
  rw [sum_comm (s := range (U_en c))]; refine sum_congr rfl fun t ht => ?_
  --> t : ℕ;  ht : t ∈ range (tl (U_pa c) k 0 + tl (U_pb c) l 0 + 1)  ⊢ (long)
  rw [sum_comm (s := range (U_en c))]; refine sum_congr rfl fun u hu => ?_
  --> u : ℕ;  hu : u ∈ range (tl (U_pa c) k 1 + tl (U_pb c) l 1 + 1)  ⊢ (long)
  rw [sum_comm (s := range (U_en c))]; refine sum_congr rfl fun v hv => ?_
  --> v : ℕ;  hv : v ∈ range (tl (U_pa c) k 2 + tl (U_pb c) l 2 + 1)  ⊢ (long)
  rw [← merge_one _ _ _ _ _ (fun e he => U_hit_eq he x) (h.1 c hc k (mem_range.1 hk) l (mem_range.1 hl) t (mem_range.1 ht) u (mem_range.1 hu) v (mem_range.1 hv))]
  simp only [U_term, mul_assoc]; rfl
theorem U_rho_rapid (h : IntU.Facts) {c : ℕ} (hc : c < U_nP) : Rapid (U_rho c) := by
  rw [U_rho_eq h hc]; have := U_rapid; /-> this : ∀ (j : ℕ), Rapid (U_herm j)  ⊢ Rapid fun x => ∑ e ∈ range (U_en c), U_ec c e * U_herm (U_ej c e) x -/ fun_prop
theorem U_G0_eq (h : IntU.Facts) {b c : ℕ} (hb : b < U_nP) (hc : c < U_nP) : U_G0 b c = inter KC (U_rho b) (U_rho c) := by
  rw [U_rho_eq h hb, U_rho_eq h hc, inter, interaction_sum_sum radC.w _ _ _ _ (fun _ _ => U_rapid _) (fun _ _ => U_rapid _)]
  --> ⊢ U_G0 b c = ∑ i ∈ range (U_en b), U_ec b i * ∑ j ∈ range (U_en c), U_ec c j * ∫ (x : Space) (y : Space), U_herm (U_ej b i) x * U_herm (U_ej c j) y * KC (x - y)
  simp only [U_G0, U_R_eq, inter]
theorem U_G1_eq (b c : ℕ) : U_G1 b c = U_G0 b c := by
  simp only [U_G1]; split_ifs with e
  --> e : U_vc (U_hv c) = c  ⊢ ∑ e ∈ range (U_en b), U_ec b e * U_HT (U_hv c) (U_ej b e) = U_G0 b c
  · simp only [U_HT, e, U_G0]
  --> e : ¬U_vc (U_hv c) = c  ⊢ U_G0 b c = U_G0 b c
  · rfl
theorem U_G2_eq (h : IntU.Facts) {b c : ℕ} (hb : b < U_nP) (hc : c < U_nP) : U_G2 b c = inter KC (U_rho b) (U_rho c) := by
  simp only [U_G2, U_G1_eq]; split_ifs
  --> h✝ : U_en b ≤ U_en c  ⊢ U_G0 b c = inter KC (U_rho b) (U_rho c)
  · exact U_G0_eq h hb hc
  --> h✝ : ¬U_en b ≤ U_en c  ⊢ U_G0 c b = inter KC (U_rho b) (U_rho c)
  · rw [U_G0_eq h hc hb]; /-> ⊢ inter KC (U_rho c) (U_rho b) = inter KC (U_rho b) (U_rho c) -/ exact inter_comm radC (U_rho_rapid h hc) (U_rho_rapid h hb)
theorem U_G_or (i j : ℕ) : U_G i j = U_G2 i j ∨ U_G i j = U_G2 j i := fold_or U_nP U_GH U_G2 U_GT (fun _ _ => rfl) i j
theorem U_G_eq (h : IntU.Facts) {b c : ℕ} (hb : b < U_nP) (hc : c < U_nP) : U_G b c = inter KC (U_rho b) (U_rho c) := by
  rcases U_G_or b c with e | e
  --> e : U_G b c = U_G2 b c
  · rw [e, U_G2_eq h hb hc]
  --> e : U_G b c = U_G2 c b
  · rw [e, U_G2_eq h hc hb]; exact inter_comm radC (U_rho_rapid h hc) (U_rho_rapid h hb)
end W
end
end

-- Module Sos
section
noncomputable section
namespace W
open QM Real Finset QM.SpinOrbitals
variable {σ count : ℕ → ℕ} (m : SpinOrbitals σ count) (n : ℕ) {K : ℕ → ℕ → ℝ}

theorem pk_inner {ι : Type} (h : PosKernel K) (s : Finset ι) (ρ : ι → ℕ) (v : ι → Fock) :
    0 ≤ ∑ a ∈ s, ∑ b ∈ s, K (ρ a) (ρ b) * inner ℝ (v a) (v b) := by
  have a : PosKernel fun a b => K (ρ a) (ρ b) := ⟨fun _ _ => h.symm _ _, fun _ _ _ => h.nonneg _ _ _⟩
  have b : PosKernel fun a b => inner ℝ (v a) (v b) := ⟨fun _ _ => real_inner_comm _ _, fun n c x => by
    --> n : ℕ;  c : Fin n → ℝ;  x : Fin n → ι  ⊢ 0 ≤ ∑ i, ∑ j, c i * inner ℝ (v (x i)) (v (x j)) * c j
    refine (real_inner_self_nonneg (x := ∑ i, c i • v (x i))).trans_eq ?_
    --> ⊢ inner ℝ (∑ i, c i • v (x i)) (∑ i, c i • v (x i)) = ∑ i, ∑ j, c i * inner ℝ (v (x i)) (v (x j)) * c j
    rw [sum_inner]; simp only [inner_sum, real_inner_smul_left, real_inner_smul_right]
    --> ⊢ ∑ x_1, ∑ x_2, c x_2 * (c x_1 * inner ℝ (v (x x_1)) (v (x x_2))) = …
    exact sum_congr rfl fun _ _ => sum_congr rfl fun _ _ => by ring⟩
  simpa using (a.mul b).sum_nonneg s (fun _ => 1) id

theorem pk_psd (h : PosKernel K) (ρ : ℕ → ℕ) : Numerics.psd n fun i j => K (ρ i) (ρ j) := fun x => h.sum_nonneg _ x ρ

theorem pk_ragged (blk len : ℕ → ℕ) (L : ℕ → ℕ → ℝ) : PosKernel fun i j => if blk i = blk j then ∑ k ∈ range (min (len i) (len j)), L i k * L j k else 0 := by
  refine ⟨fun i j => by simp only [eq_comm (a := blk i), min_comm (len i), mul_comm (L i _)], fun n c x => ?_⟩
  --> n : ℕ;  c : Fin n → ℝ;  x : Fin n → ℕ
  --> ⊢ 0 ≤ ∑ i, ∑ j, (c i * if blk (x i) = blk (x j) then ∑ k ∈ range (min (len (x i)) (len (x j))), L (x i) k * L (x j) k else 0) * c j
  obtain ⟨N, hN⟩ := Finite.exists_le fun i => blk (x i) + len (x i) + 1
  --> N : ℕ;  hN : ∀ (i : Fin n), blk (x i) + len (x i) + 1 ≤ N
  have P : PosKernel fun i j => ∑ b ∈ range N, ∑ k ∈ range N, (if blk i = b then if k < len i then L i k else 0 else 0) * (if blk j = b then if k < len j then L j k else 0 else 0) :=
    .sum fun b _ => .sum fun k _ => posKernel_rank_one _
  refine (P.nonneg n c x).trans_eq (sum_congr rfl fun i _ => sum_congr rfl fun j _ => ?_)
  --> i : Fin n;  x✝¹ : i ∈ univ;  j : Fin n;  x✝ : j ∈ univ
  --> ⊢ (c i * ∑ b ∈ range N, ∑ k ∈ range N, (if blk (x i) = b then if k < len (x i) then L (x i) k else 0 else 0) * if blk (x j) = b then if k < len (x j) then L (x j) k else 0 else 0) * c j = …
  have := hN i; congr 2
  --> this : blk (x i) + len (x i) + 1 ≤ N  ⊢ (∑ b ∈ range N, …) = …
  rw [sum_eq_single_of_mem (blk (x i)) (mem_range.2 (by omega)) fun b _ e => by simp [e.symm]]
  --> ⊢ (∑ k ∈ range N, (if blk (x i) = blk (x i) then … else 0) * if blk (x j) = blk (x i) then … else 0) = …
  by_cases e : blk (x i) = blk (x j)
  --> e : blk (x i) = blk (x j)
  · rw [if_pos e, ← sum_subset (range_mono (show min (len (x i)) (len (x j)) ≤ N by omega))]
    --> ⊢ (∑ x_1 ∈ range (min (len (x i)) (len (x j))), (if blk (x i) = blk (x i) then if x_1 < len (x i) then L (x i) x_1 else 0 else 0) * if blk (x j) = blk (x i) then if x_1 < len (x j) then L (x j) x_1 else 0 else 0) = …
    · exact sum_congr rfl fun k hk => by simp at hk; /-> k : ℕ;  hk : k < len (x i) ∧ k < len (x j)  ⊢ ((if blk (x i) = blk (x i) then if k < len (x i) then L (x i) k else 0 else 0) * if blk (x j) = blk (x i) then if k < len (x j) then L (x j) k else 0 else 0) = L (x i) k * L (x j) k -/ simp [hk, e]
    --> ⊢ ∀ x_1 ∈ range N, x_1 ∉ range (min (len (x i)) (len (x j))) → ((if blk (x i) = blk (x i) then if x_1 < len (x i) then L (x i) x_1 else 0 else 0) * if blk (x j) = blk (x i) then if x_1 < len (x j) then L (x j) x_1 else 0 else 0) = 0
    · intro k _ hk; simp at hk; /-> k : ℕ;  a✝ : k ∈ range N;  hk : k < len (x i) → len (x j) ≤ k  ⊢ ((if blk (x i) = blk (x i) then if k < len (x i) then L (x i) k else 0 else 0) * if blk (x j) = blk (x i) then if k < len (x j) then L (x j) k else 0 else 0) = 0 -/ split_ifs <;> first | omega | simp
  --> e : ¬blk (x i) = blk (x j)
  · simp [e, Ne.symm e]

def S2 (F : ℕ → ℕ → ℝ) : ℝ := ∑ P ∈ range n, ∑ Q ∈ range n, F P Q
def Ev (c : ℝ) (h : ℕ → ℕ → ℝ) (Z : ℕ → ℕ → ℕ → ℕ → ℝ) : ℝ := c + ∑ P ∈ range n, ∑ Q ∈ range n, h P Q * m.γ P Q +
  ∑ P ∈ range n, ∑ Q ∈ range n, ∑ R ∈ range n, ∑ S ∈ range n, Z P Q R S * m.Γ P Q R S
theorem Ev_add (c h Z c' h' Z') : Ev m n c h Z + Ev m n c' h' Z' = Ev m n (c + c') (fun P Q => h P Q + h' P Q) fun P Q R S => Z P Q R S + Z' P Q R S := by
  simp only [Ev, add_mul, sum_add_distrib]; ring
theorem Ev_sum (k : ℕ) (c : ℕ → ℝ) (h : ℕ → ℕ → ℕ → ℝ) (Z : ℕ → ℕ → ℕ → ℕ → ℕ → ℝ) : ∑ j ∈ range k, Ev m n (c j) (h j) (Z j) =
    Ev m n (∑ j ∈ range k, c j) (fun P Q => ∑ j ∈ range k, h j P Q) fun P Q R S => ∑ j ∈ range k, Z j P Q R S := by
  induction k with
  --> ⊢ ∑ j ∈ range 0, Ev m n (c j) (h j) (Z j) = Ev m n (∑ j ∈ range 0, c j) (fun P Q => ∑ j ∈ range 0, h j P Q) fun P Q R S => ∑ j ∈ range 0, Z j P Q R S
  | zero => simp [Ev]
  --> ih : ∑ j ∈ range k, Ev m n (c j) (h j) (Z j) = Ev m n (∑ j ∈ range k, c j) (fun P Q => ∑ j ∈ range k, h j P Q) fun P Q R S => ∑ j ∈ range k, Z j P Q R S
  --> ⊢ ∑ j ∈ range (k + 1), Ev m n (c j) (h j) (Z j) = Ev m n (∑ j ∈ range (k + 1), c j) (fun P Q => ∑ j ∈ range (k + 1), h j P Q) fun P Q R S => ∑ j ∈ range (k + 1), Z j P Q R S
  | succ k ih => simp only [sum_range_succ, ih, Ev_add]
theorem sw2 {a b c : Finset ℕ} (F : ℕ → ℕ → ℕ → ℝ) : ∑ i ∈ a, ∑ j ∈ b, ∑ k ∈ c, F i j k = ∑ i ∈ a, ∑ k ∈ c, ∑ j ∈ b, F i j k := sum_congr rfl fun _ _ => sum_comm
theorem sw3 {a b c d : Finset ℕ} (F : ℕ → ℕ → ℕ → ℕ → ℝ) : ∑ i ∈ a, ∑ j ∈ b, ∑ k ∈ c, ∑ l ∈ d, F i j k l = ∑ i ∈ a, ∑ j ∈ b, ∑ l ∈ d, ∑ k ∈ c, F i j k l := sum_congr rfl fun _ _ => sw2 _
theorem sw22 {a b c d : Finset ℕ} (F : ℕ → ℕ → ℕ → ℕ → ℝ) : ∑ i ∈ a, ∑ j ∈ b, ∑ k ∈ c, ∑ l ∈ d, F i j k l = ∑ k ∈ c, ∑ l ∈ d, ∑ i ∈ a, ∑ j ∈ b, F i j k l := by
  rw [sw2, sum_comm, sw3, sw2]
theorem sw12 {a b c : Finset ℕ} (F : ℕ → ℕ → ℕ → ℝ) : ∑ i ∈ a, ∑ j ∈ b, ∑ k ∈ c, F i j k = ∑ j ∈ b, ∑ k ∈ c, ∑ i ∈ a, F i j k := by rw [sum_comm, sw2]
macro "dsum" : tactic => `(tactic| simp +contextual only [SpinOrbitals.δ, mul_ite, ite_mul, mul_one, one_mul, mul_zero, zero_mul, sum_ite_irrel, sum_const_zero, sum_ite_eq, sum_ite_eq', if_true])
macro "distr" : tactic => `(tactic| simp only [mul_add, add_mul, mul_sub, sub_mul, neg_mul, mul_neg, sum_mul, mul_sum, sum_add_distrib, sum_sub_distrib, sum_neg_distrib])

theorem sos_G (h : PosKernel K) (g : ℕ → ℕ → ℕ) (z : ℕ) :
    0 ≤ Ev m n (K z z) (fun P R => ∑ Q ∈ range n, K (g P Q) (g R Q) + 2 * K (g P R) z) fun P S R Q => -K (g P Q) (g R S) := by
  refine (pk_inner h (insertNone (range n ×ˢ range n)) (fun o => o.elim z fun p => g p.1 p.2) fun o => o.elim m.Ψ fun p => m.c p.2 (m.a p.1 m.Ψ)).trans_eq ?_
  --> ⊢ ∑ a ∈ insertNone (range n ×ˢ range n), ∑ b ∈ insertNone (range n ×ˢ range n), K (a.elim z fun p => g p.1 p.2) (b.elim z fun p => g p.1 p.2) * inner ℝ (a.elim m.Ψ fun p => (m.c p.2) ((m.a p.1) m.Ψ)) (b.elim m.Ψ fun p => (m.c p.2) ((m.a p.1) m.Ψ)) = …
  have a (p q) : inner ℝ (m.c q (m.a p m.Ψ)) m.Ψ = m.γ p q := m.adjoint _ _ _
  have b (p q) : inner ℝ m.Ψ (m.c q (m.a p m.Ψ)) = m.γ p q := by rw [real_inner_comm, a]
  simp only [sum_insertNone, sum_product, Option.elim, m.normal, m.G, a, b, Ev, h.symm z (g _ _), two_mul]
  distr; dsum
  have e1 := sw2 (a := range n) (b := range n) (c := range n) fun P Q R => K (g P Q) (g R Q) * m.γ P R
  --> e1 : ∑ i ∈ range n, ∑ j ∈ range n, ∑ k ∈ range n, K (g i j) (g k j) * m.γ i k = ∑ i ∈ range n, ∑ k ∈ range n, ∑ j ∈ range n, K (g i j) (g k j) * m.γ i k
  --> ⊢ (long)
  have e2 : ∑ P ∈ range n, ∑ Q ∈ range n, ∑ R ∈ range n, ∑ S ∈ range n, K (g P Q) (g R S) * m.Γ P S R Q =
    ∑ P ∈ range n, ∑ S ∈ range n, ∑ R ∈ range n, ∑ Q ∈ range n, K (g P Q) (g R S) * m.Γ P S R Q := by rw [sw2, sw3, sw2]
  linarith

theorem sos_Q (h : PosKernel K) (g : ℕ → ℕ → ℕ) : 0 ≤ Ev m n (∑ P ∈ range n, ∑ Q ∈ range n, (K (g P Q) (g P Q) - K (g P Q) (g Q P)))
    (fun A B => ∑ X ∈ range n, (K (g X A) (g B X) + K (g A X) (g X B) - K (g X A) (g X B) - K (g A X) (g B X))) fun P Q R S => K (g P Q) (g R S) := by
  refine (pk_inner h (range n ×ˢ range n) (fun p => g p.1 p.2) fun p => m.c p.1 (m.c p.2 m.Ψ)).trans_eq ?_
  --> ⊢ ∑ a ∈ range n ×ˢ range n, ∑ b ∈ range n ×ˢ range n, K (g a.1 a.2) (g b.1 b.2) * inner ℝ ((m.c a.1) ((m.c a.2) m.Ψ)) ((m.c b.1) ((m.c b.2) m.Ψ)) = …
  have q (p q r s) := m.Q p q r s
  --> q : ∀ (p q r s : ℕ), inner ℝ ((m.c p) ((m.c q) m.Ψ)) ((m.c r) ((m.c s) m.Ψ)) = δ p r * δ q s - δ p s * δ q r - δ p r * m.γ s q - δ q s * m.γ r p + δ p s * m.γ r q + δ q r * m.γ s p + m.Γ r s p q
  conv at q => intro p q r s; rw [m.γ_comm s q, m.γ_comm r p, m.γ_comm r q, m.γ_comm s p, m.Γ_comm]
  --> q : ∀ (p q r s : ℕ), … = δ p r * δ q s - δ p s * δ q r - δ p r * m.γ q s - δ q s * m.γ p r + δ p s * m.γ q r + δ q r * m.γ p s + m.Γ p q r s
  simp only [sum_product, q, Ev]
  distr; dsum
  have e1 := sw12 (a := range n) (b := range n) (c := range n) fun X A B => K (g X A) (g B X) * m.γ A B
  --> e1 : ∑ i ∈ range n, ∑ j ∈ range n, ∑ k ∈ range n, K (g i j) (g k i) * m.γ j k = ∑ j ∈ range n, ∑ k ∈ range n, ∑ i ∈ range n, K (g i j) (g k i) * m.γ j k
  --> ⊢ (long)
  have e2 := sw12 (a := range n) (b := range n) (c := range n) fun X A B => K (g X A) (g X B) * m.γ A B
  --> e2 : ∑ i ∈ range n, ∑ j ∈ range n, ∑ k ∈ range n, K (g i j) (g i k) * m.γ j k = ∑ j ∈ range n, ∑ k ∈ range n, ∑ i ∈ range n, K (g i j) (g i k) * m.γ j k
  --> ⊢ (long)
  have e3 := sw2 (a := range n) (b := range n) (c := range n) fun A X B => K (g A X) (g X B) * m.γ A B
  --> e3 : ∑ i ∈ range n, ∑ j ∈ range n, ∑ k ∈ range n, K (g i j) (g j k) * m.γ i k = ∑ i ∈ range n, ∑ k ∈ range n, ∑ j ∈ range n, K (g i j) (g j k) * m.γ i k
  --> ⊢ (long)
  have e4 := sw2 (a := range n) (b := range n) (c := range n) fun A X B => K (g A X) (g B X) * m.γ A B
  --> e4 : ∑ i ∈ range n, ∑ j ∈ range n, ∑ k ∈ range n, K (g i j) (g k j) * m.γ i k = ∑ i ∈ range n, ∑ k ∈ range n, ∑ j ∈ range n, K (g i j) (g k j) * m.γ i k
  --> ⊢ (long)
  linarith

theorem sos_P {A : ℕ → ℕ → ℝ} (h : Numerics.psd n A) : 0 ≤ ∑ P ∈ range n, ∑ Q ∈ range n, A P Q * m.γ P Q := Fock.sum_inner_nonneg h _
theorem sos_Q1 (h : PosKernel K) (g : ℕ → ℕ) : 0 ≤ Ev m n (∑ P ∈ range n, K (g P) (g P)) (fun P Q => -K (g P) (g Q)) fun _ _ _ _ => 0 := by
  refine (pk_inner h (range n) g fun p => m.c p m.Ψ).trans_eq ?_
  --> ⊢ ∑ a ∈ range n, ∑ b ∈ range n, K (g a) (g b) * inner ℝ ((m.c a) m.Ψ) ((m.c b) m.Ψ) = …
  have a (p q) : inner ℝ (m.c p m.Ψ) (m.c q m.Ψ) = δ p q - m.γ p q := by rw [m.inner_c, m.normal, m.γ_comm, mul_one]; /-> ⊢ δ p q - inner ℝ ((m.a q) m.Ψ) ((m.a p) m.Ψ) = δ p q - m.γ q p -/ rfl
  simp only [a, Ev]; distr; dsum; /-> ⊢ ∑ x ∈ range n, K (g x) (g x) - ∑ x ∈ range n, ∑ x_1 ∈ range n, K (g x) (g x_1) * m.γ x x_1 = ∑ x ∈ range n, K (g x) (g x) + -∑ x ∈ range n, ∑ x_1 ∈ range n, K (g x) (g x_1) * m.γ x x_1 + 0 -/ ring

theorem outside (h : PosKernel K) (g : ℕ → ℕ) (u : ℕ) {I : Finset ℕ} (hI : ∀ r ∈ I, σ r = u) (v : ℕ → Fock) :
    0 ≤ ∑ P ∈ range n, ∑ Q ∈ range n, K (g P) (g Q) * (inner ℝ (v P) (m.total u (v Q)) - ∑ r ∈ I, inner ℝ (m.a r (v P)) (m.a r (v Q))) := by
  simpa only [mul_comm (K _ _)] using psd_trace (m.psd_outside u hI n v) (pk_psd n h g) fun _ _ _ _ => h.symm _ _

theorem ind_sum {u} {o : ℕ → ℝ} (ho : ∀ x, o x = 0 ∨ o x = 1 ∧ σ x = u) : ∃ I : Finset ℕ, (∀ r ∈ I, σ r = u) ∧ ∀ F : ℕ → ℝ, ∑ r ∈ I, F r = ∑ r ∈ range n, o r * F r := by
  refine ⟨(range n).filter (o · = 1), fun r hr => ?_, fun F => ?_⟩
  --> r : ℕ;  hr : r ∈ {x ∈ range n | o x = 1}  ⊢ σ r = u
  · rcases ho r with a | a <;> simp_all
  --> F : ℕ → ℝ  ⊢ ∑ r ∈ range n with o r = 1, F r = ∑ r ∈ range n, o r * F r
  · rw [sum_filter]; /-> ⊢ (∑ a ∈ range n, if o a = 1 then F a else 0) = ∑ r ∈ range n, o r * F r -/ exact sum_congr rfl fun r _ => by rcases ho r with a | a <;> simp [a]

theorem sos_Cp (h : PosKernel K) (g : ℕ → ℕ) {u} {o : ℕ → ℝ} (ho : ∀ x, o x = 0 ∨ o x = 1 ∧ σ x = u) :
    0 ≤ Ev m n 0 (fun P Q => K (g P) (g Q) * (count u - δ (σ Q) u)) fun P X Q Y => if X = Y then -(K (g P) (g Q) * o X) else 0 := by
  obtain ⟨I, hI, e⟩ := ind_sum n ho
  --> I : Finset ℕ;  hI : ∀ r ∈ I, σ r = u;  e : ∀ (F : ℕ → ℝ), ∑ r ∈ I, F r = ∑ r ∈ range n, o r * F r
  refine (outside m n h g u hI fun p => m.a p m.Ψ).trans_eq ?_
  --> ⊢ ∑ P ∈ range n, ∑ Q ∈ range n, K (g P) (g Q) * (inner ℝ ((m.a P) m.Ψ) ((m.total u) ((m.a Q) m.Ψ)) - ∑ r ∈ I, inner ℝ ((m.a r) ((m.a P) m.Ψ)) ((m.a r) ((m.a Q) m.Ψ))) = …
  have a (p q) : inner ℝ (m.a p m.Ψ) (m.total u (m.a q m.Ψ)) = (count u - δ (σ q) u) * m.γ p q := by
    simp only [m.total_a, m.total_Ψ, map_smul, inner_sub_right, real_inner_smul_right, γ]; /-> ⊢ ↑(count u) * inner ℝ ((m.a p) m.Ψ) ((m.a q) m.Ψ) - δ (σ q) u * inner ℝ ((m.a p) m.Ψ) ((m.a q) m.Ψ) = (↑(count u) - δ (σ q) u) * inner ℝ ((m.a p) m.Ψ) ((m.a q) m.Ψ) -/ ring
  simp +contextual only [a, e, Ev, ite_mul, zero_mul, sum_ite_eq, if_true, mul_assoc]
  --> ⊢ ∑ x ∈ range n, ∑ x_1 ∈ range n, K (g x) (g x_1) * ((↑(count u) - δ (σ x_1) u) * m.γ x x_1 - ∑ r ∈ range n, o r * inner ℝ ((m.a r) ((m.a x) m.Ψ)) ((m.a r) ((m.a x_1) m.Ψ))) = 0 + ∑ x ∈ range n, ∑ x_1 ∈ range n, K (g x) (g x_1) * ((↑(count u) - δ (σ x_1) u) * m.γ x x_1) + ∑ x ∈ range n, ∑ x_1 ∈ range n, ∑ x_2 ∈ range n, -(K (g x) (g x_2) * o x_1) * m.Γ x x_1 x_2 x_1
  rw [sw2]; distr; simp only [mul_assoc, Γ]; ring

theorem sos_Ch (h : PosKernel K) (g : ℕ → ℕ) {u} {o : ℕ → ℝ} (ho : ∀ x, o x = 0 ∨ o x = 1 ∧ σ x = u) :
    0 ≤ Ev m n (∑ P ∈ range n, K (g P) (g P) * (count u + δ (σ P) u - o P))
      (fun P Q => K (g P) (g Q) * (o P + o Q - count u - δ (σ Q) u) - if P = Q then (∑ X ∈ range n, K (g X) (g X)) * o P else 0)
      fun P X Q Y => if X = Y then K (g P) (g Q) * o X else 0 := by
  obtain ⟨I, hI, e⟩ := ind_sum n ho
  --> I : Finset ℕ;  hI : ∀ r ∈ I, σ r = u;  e : ∀ (F : ℕ → ℝ), ∑ r ∈ I, F r = ∑ r ∈ range n, o r * F r
  refine (outside m n h g u hI fun p => m.c p m.Ψ).trans_eq ?_
  --> ⊢ ∑ P ∈ range n, ∑ Q ∈ range n, K (g P) (g Q) * (inner ℝ ((m.c P) m.Ψ) ((m.total u) ((m.c Q) m.Ψ)) - ∑ r ∈ I, inner ℝ ((m.a r) ((m.c P) m.Ψ)) ((m.a r) ((m.c Q) m.Ψ))) = …
  have a (p q) : inner ℝ (m.c p m.Ψ) (m.total u (m.c q m.Ψ)) = (count u + δ (σ q) u) * (δ p q - m.γ p q) := by
    rw [m.γ_comm]; simp only [m.total_c, m.total_Ψ, map_smul, inner_add_right, real_inner_smul_right, m.inner_c, m.normal, γ]; /-> ⊢ ↑(count u) * (δ p q * 1 - inner ℝ ((m.a q) m.Ψ) ((m.a p) m.Ψ)) + δ (σ q) u * (δ p q * 1 - inner ℝ ((m.a q) m.Ψ) ((m.a p) m.Ψ)) = (↑(count u) + δ (σ q) u) * (δ p q - inner ℝ ((m.a q) m.Ψ) ((m.a p) m.Ψ)) -/ ring
  have a1 (p q) : inner ℝ (m.c q (m.a p m.Ψ)) m.Ψ = m.γ q p := (m.adjoint _ _ _).trans (m.γ_comm _ _)
  have a2 (p q) : inner ℝ m.Ψ (m.c q (m.a p m.Ψ)) = m.γ p q := by rw [real_inner_comm, a1, m.γ_comm]
  have b (p q r) : inner ℝ (m.a r (m.c p m.Ψ)) (m.a r (m.c q m.Ψ)) = δ r p * (δ r q - m.γ r q) - δ r q * m.γ p r + δ p q * m.γ r r - m.Γ p r q r := by
    simp only [m.ac, inner_sub_left, inner_sub_right, real_inner_smul_left, real_inner_smul_right, m.normal, a1, a2, m.G]
    --> ⊢ δ r q * (δ r p * 1) - δ r q * m.γ p r - (δ r p * m.γ r q - (δ p q * m.γ r r - m.Γ r q r p)) = …
    rw [m.Γ_comm r, m.Γ_swap_left r, m.Γ_swap_right]; /-> ⊢ … - (δ r p * m.γ r q - (δ p q * m.γ r r - - -m.Γ p r q r)) = … -/ ring
  trans ∑ P ∈ range n, ∑ Q ∈ range n, ((if P = Q then K (g P) (g P) * (count u + δ (σ P) u - o P) - K (g P) (g P) * ∑ r ∈ range n, o r * m.γ r r else 0) +
    K (g P) (g Q) * (o P + o Q - count u - δ (σ Q) u) * m.γ P Q + K (g P) (g Q) * ∑ r ∈ range n, o r * m.Γ P r Q r)
  --> ⊢ … = ∑ P ∈ range n, ∑ Q ∈ range n, ((if P = Q then … - K (g P) (g P) * ∑ r ∈ range n, o r * m.γ r r else 0) + … * m.γ P Q + K (g P) (g Q) * ∑ r ∈ range n, o r * m.Γ P r Q r)
  · refine sum_congr rfl fun P hP => sum_congr rfl fun Q hQ => ?_
    --> P : ℕ;  hP : P ∈ range n;  Q : ℕ;  hQ : Q ∈ range n
    --> ⊢ K (g P) (g Q) * (inner ℝ ((m.c P) m.Ψ) ((m.total u) ((m.c Q) m.Ψ)) - ∑ r ∈ I, inner ℝ ((m.a r) ((m.c P) m.Ψ)) ((m.a r) ((m.c Q) m.Ψ))) = (if P = Q then K (g P) (g P) * (↑(count u) + δ (σ P) u - o P) - K (g P) (g P) * ∑ r ∈ range n, o r * m.γ r r else 0) + K (g P) (g Q) * (o P + o Q - ↑(count u) - δ (σ Q) u) * m.γ P Q + K (g P) (g Q) * ∑ r ∈ range n, o r * m.Γ P r Q r
    have : ∑ r ∈ I, inner ℝ (m.a r (m.c P m.Ψ)) (m.a r (m.c Q m.Ψ)) = o P * (δ P Q - m.γ P Q) - o Q * m.γ P Q + δ P Q * ∑ r ∈ range n, o r * m.γ r r - ∑ r ∈ range n, o r * m.Γ P r Q r := by
      rw [e]; simp only [b, mul_sub (o _), mul_add (o _), sum_add_distrib, sum_sub_distrib]; dsum; simp only [hP, hQ, if_true]; /-> ⊢ (o P * ((if P = Q then 1 else 0) - m.γ P Q) - o Q * m.γ P Q + if P = Q then ∑ x ∈ range n, o x * m.γ x x else 0) - ∑ x ∈ range n, o x * m.Γ P x Q x = ((if P = Q then o Q else 0) - o P * m.γ P Q - o Q * m.γ P Q + if P = Q then ∑ x ∈ range n, o x * m.γ x x else 0) - ∑ r ∈ range n, o r * m.Γ P r Q r -/ split_ifs <;> subst_vars <;> ring
    rw [this, a]; split_ifs with z
    --> z : P = Q
    --> ⊢ K (g P) (g Q) * ((↑(count u) + δ (σ Q) u) * (δ P Q - m.γ P Q) - (o P * (δ P Q - m.γ P Q) - o Q * m.γ P Q + δ P Q * ∑ r ∈ range n, o r * m.γ r r - ∑ r ∈ range n, o r * m.Γ P r Q r)) = … + … + …
    · subst z; rw [show δ P P = 1 from if_pos rfl]; ring
    --> z : ¬P = Q
    --> ⊢ K (g P) (g Q) * ((↑(count u) + δ (σ Q) u) * (δ P Q - m.γ P Q) - (o P * (δ P Q - m.γ P Q) - o Q * m.γ P Q + δ P Q * ∑ r ∈ range n, o r * m.γ r r - ∑ r ∈ range n, o r * m.Γ P r Q r)) = 0 + … + …
    · rw [show δ P Q = 0 from if_neg z]; /-> ⊢ K (g P) (g Q) * ((↑(count u) + δ (σ Q) u) * (0 - m.γ P Q) - (o P * (0 - m.γ P Q) - o Q * m.γ P Q + 0 * ∑ r ∈ range n, o r * m.γ r r - ∑ r ∈ range n, o r * m.Γ P r Q r)) = … -/ ring
  --> ⊢ ∑ P ∈ range n, ∑ Q ∈ range n, ((if P = Q then … - K (g P) (g P) * ∑ r ∈ range n, o r * m.γ r r else 0) + … * m.γ P Q + K (g P) (g Q) * ∑ r ∈ range n, o r * m.Γ P r Q r) = Ev m n (∑ P ∈ range n, K (g P) (g P) * (↑(count u) + δ (σ P) u - o P)) (fun P Q => K (g P) (g Q) * (o P + o Q - ↑(count u) - δ (σ Q) u) - …) …
  · simp +contextual only [Ev, sub_mul, sum_add_distrib, sum_sub_distrib, ite_mul, zero_mul, sum_ite_eq, if_true]
    rw [sw2]; simp only [mul_assoc, ← mul_sum, ← sum_mul]; ring

theorem sos_T (h : PosKernel K) (N : ℕ) (t g : ℕ → ℕ → ℕ) (l : ℕ → ℕ) (ht : ∀ d ∈ range N, ∀ i ∈ range 2, t d i ∈ range n) :
    0 ≤ Ev m n 0 (fun R U => K (l R) (l U) + ∑ d ∈ range N, ∑ e ∈ range N, ((if t d 0 = t e 0 ∧ t d 1 = t e 1 then K (g d R) (g e U) else 0) - if t d 0 = t e 1 ∧ t d 1 = t e 0 then K (g d R) (g e U) else 0))
      (fun R T U Q => ∑ d ∈ range N, ∑ i ∈ range 2, if t d i = Q then ∑ e ∈ range N, ∑ j ∈ range 2, if t e j = T ∧ t d (1 - i) = t e (1 - j) then (if i = j then -1 else 1) * K (g d R) (g e U) else 0 else 0) +
    ∑ d ∈ range N, ∑ P ∈ range n, ∑ Q ∈ range n, (2 * K (g d Q) (l P) + ∑ e ∈ range N, if t e 0 = P ∧ t e 1 = Q then ∑ R ∈ range n, K (g d R) (g e R) else 0) * m.Γ P Q (t d 0) (t d 1) := by
  have A := pk_inner h ((range n).disjSum (range n ×ˢ range N)) (Sum.elim l fun p => g p.2 p.1) (Sum.elim (m.a · m.Ψ) fun p => m.c p.1 (m.a (t p.2 1) (m.a (t p.2 0) m.Ψ)))
  --> A : 0 ≤ ∑ a ∈ (range n).disjSum (range n ×ˢ range N), ∑ b ∈ (range n).disjSum (range n ×ˢ range N), K (Sum.elim l (fun p => g p.2 p.1) a) (Sum.elim l (fun p => g p.2 p.1) b) * inner ℝ (Sum.elim (fun x => (m.a x) m.Ψ) (fun p => (m.c p.1) ((m.a (t p.2 1)) ((m.a (t p.2 0)) m.Ψ))) a) (Sum.elim (fun x => (m.a x) m.Ψ) (fun p => (m.c p.1) ((m.a (t p.2 1)) ((m.a (t p.2 0)) m.Ψ))) b)
  have B := pk_inner h (range n ×ˢ range N) (fun p => g p.2 p.1) fun p => m.c (t p.2 0) (m.c (t p.2 1) (m.a p.1 m.Ψ))
  --> B : 0 ≤ ∑ a ∈ range n ×ˢ range N, ∑ b ∈ range n ×ˢ range N, K (g a.2 a.1) (g b.2 b.1) * inner ℝ ((m.c (t a.2 0)) ((m.c (t a.2 1)) ((m.a a.1) m.Ψ))) ((m.c (t b.2 0)) ((m.c (t b.2 1)) ((m.a b.1) m.Ψ)))
  have a (p q r u) : inner ℝ (m.c r (m.a q (m.a p m.Ψ))) (m.a u m.Ψ) = m.Γ u r p q := (m.adjoint _ _ _).trans (m.Γ_comm _ _ _ _)
  have b (p q r u) : inner ℝ (m.a u m.Ψ) (m.c r (m.a q (m.a p m.Ψ))) = m.Γ u r p q := by rw [real_inner_comm, a]
  have c (p q) : inner ℝ (m.a p m.Ψ) (m.a q m.Ψ) = m.γ p q := rfl
  simp only [sum_disjSum, sum_product, Sum.elim_inl, Sum.elim_inr, a, b, c, sum_add_distrib, h.symm (l _) (g _ _)] at A B
  --> B : 0 ≤ ∑ x ∈ range n, ∑ x_1 ∈ range N, ∑ x_2 ∈ range n, ∑ x_3 ∈ range N, K (g x_1 x) (g x_3 x_2) * inner ℝ ((m.c (t x_1 0)) ((m.c (t x_1 1)) ((m.a x) m.Ψ))) ((m.c (t x_3 0)) ((m.c (t x_3 1)) ((m.a x_2) m.Ψ)))
  have k (R d U e) : K (g d R) (g e U) * inner ℝ (m.c R (m.a (t d 1) (m.a (t d 0) m.Ψ))) (m.c U (m.a (t e 1) (m.a (t e 0) m.Ψ))) =
      (if R = U then K (g d R) (g e R) * m.Γ (t e 0) (t e 1) (t d 0) (t d 1) else 0) +
      ((if t d 0 = t e 0 ∧ t d 1 = t e 1 then K (g d R) (g e U) else 0) - if t d 0 = t e 1 ∧ t d 1 = t e 0 then K (g d R) (g e U) else 0) * m.γ R U +
      ∑ i ∈ range 2, ∑ j ∈ range 2, (if t d (1 - i) = t e (1 - j) then (if i = j then -1 else 1) * K (g d R) (g e U) else 0) * m.Γ R (t e j) U (t d i) -
      K (g d R) (g e U) * inner ℝ (m.c (t d 0) (m.c (t d 1) (m.a R m.Ψ))) (m.c (t e 0) (m.c (t e 1) (m.a U m.Ψ))) := by
    rw [eq_sub_iff_add_eq, ← mul_add, m.T2, m.Γ_comm (t d 0)]
    --> ⊢ K (g d R) (g e U) * (δ R U * m.Γ (t e 0) (t e 1) (t d 0) (t d 1) + (δ (t d 0) (t e 0) * δ (t d 1) (t e 1) - δ (t d 0) (t e 1) * δ (t d 1) (t e 0)) * m.γ R U - δ (t d 0) (t e 0) * m.Γ R (t e 1) U (t d 1) - δ (t d 1) (t e 1) * m.Γ R (t e 0) U (t d 0) + δ (t d 0) (t e 1) * m.Γ R (t e 0) U (t d 1) + δ (t d 1) (t e 0) * m.Γ R (t e 1) U (t d 0)) = …
    have z (a b : ℕ) (x : ℝ) : (if a = b then x else 0) = δ a b * x := by simp [δ]
    rw [show (if R = U then K (g d R) (g e R) * m.Γ (t e 0) (t e 1) (t d 0) (t d 1) else 0) = if R = U then K (g d R) (g e U) * m.Γ (t e 0) (t e 1) (t d 0) (t d 1) else 0 by split_ifs with x <;> simp [x]]
    --> ⊢ … = (if R = U then K (g d R) (g e U) * m.Γ (t e 0) (t e 1) (t d 0) (t d 1) else 0) + … + …
    simp only [ite_and, z, sum_range_succ, sum_range_zero]; norm_num; ring
  simp only [k, sum_add_distrib, sum_sub_distrib] at A
  simp +contextual only [sum_ite_irrel, sum_const_zero, sum_ite_eq, if_true] at A
  simp only [Ev, add_mul, two_mul, sum_add_distrib]
  have e1 : ∑ d ∈ range N, ∑ P ∈ range n, ∑ Q ∈ range n, K (g d Q) (l P) * m.Γ P Q (t d 0) (t d 1) = _ := sw12 _
  --> e1 : ∑ d ∈ range N, ∑ P ∈ range n, ∑ Q ∈ range n, K (g d Q) (l P) * m.Γ P Q (t d 0) (t d 1) = ∑ j ∈ range n, ∑ k ∈ range n, ∑ i ∈ range N, K (g i k) (l j) * m.Γ j k (t i 0) (t i 1)
  --> ⊢ (long)
  have e2 := e1.trans (sw12 _)
  --> e2 : ∑ d ∈ range N, ∑ P ∈ range n, ∑ Q ∈ range n, K (g d Q) (l P) * m.Γ P Q (t d 0) (t d 1) = ∑ j ∈ range n, ∑ k ∈ range N, ∑ i ∈ range n, K (g k j) (l i) * m.Γ i j (t k 0) (t k 1)
  --> ⊢ (long)
  have e3 : ∑ d ∈ range N, ∑ P ∈ range n, ∑ Q ∈ range n, (∑ e ∈ range N, if t e 0 = P ∧ t e 1 = Q then ∑ R ∈ range n, K (g d R) (g e R) else 0) * m.Γ P Q (t d 0) (t d 1) =
      ∑ R ∈ range n, ∑ d ∈ range N, ∑ e ∈ range N, K (g d R) (g e R) * m.Γ (t e 0) (t e 1) (t d 0) (t d 1) := by
    rw [sw12 (a := range n) (b := range N)]; refine sum_congr rfl fun d _ => ?_
    --> d : ℕ;  x✝ : d ∈ range N
    --> ⊢ … = ∑ k ∈ range N, ∑ i ∈ range n, K (g d i) (g k i) * m.Γ (t k 0) (t k 1) (t d 0) (t d 1)
    simp only [sum_mul]; rw [← sw12]; refine sum_congr rfl fun e he => ?_
    --> e : ℕ;  he : e ∈ range N
    --> ⊢ ∑ j ∈ range n, ∑ k ∈ range n, (if t e 0 = j ∧ t e 1 = k then ∑ R ∈ range n, K (g d R) (g e R) else 0) * m.Γ j k (t d 0) (t d 1) = ∑ i ∈ range n, K (g d i) (g e i) * m.Γ (t e 0) (t e 1) (t d 0) (t d 1)
    simp only [ite_and]; dsum; /-> ⊢ (if t e 0 ∈ range n then if t e 1 ∈ range n then (∑ R ∈ range n, K (g d R) (g e R)) * m.Γ (t e 0) (t e 1) (t d 0) (t d 1) else 0 else 0) = … -/ simp only [ht e he 0 (by simp), ht e he 1 (by simp), if_true, sum_mul]
  have e4 (F : ℕ → ℕ → ℕ → ℕ → ℝ) : ∑ R ∈ range n, ∑ U ∈ range n, (∑ d ∈ range N, ∑ e ∈ range N, F R U d e) * m.γ R U = ∑ R ∈ range n, ∑ d ∈ range N, ∑ U ∈ range n, ∑ e ∈ range N, F R U d e * m.γ R U := by
    simp only [sum_mul]; /-> ⊢ ∑ x ∈ range n, ∑ x_1 ∈ range n, ∑ x_2 ∈ range N, ∑ i ∈ range N, F x x_1 x_2 i * m.γ x x_1 = … -/ rw [sw2]
  have e5 (F : ℕ → ℕ → ℕ → ℕ → ℕ → ℕ → ℝ) : ∑ R ∈ range n, ∑ T ∈ range n, ∑ U ∈ range n, ∑ Q ∈ range n, (∑ d ∈ range N, ∑ i ∈ range 2, if t d i = Q then ∑ e ∈ range N, ∑ j ∈ range 2, if t e j = T then F R U d e i j else 0 else 0) * m.Γ R T U Q =
      ∑ R ∈ range n, ∑ d ∈ range N, ∑ U ∈ range n, ∑ e ∈ range N, ∑ i ∈ range 2, ∑ j ∈ range 2, F R U d e i j * m.Γ R (t e j) U (t d i) := by
    have z (G : ℕ → ℕ → ℝ) (y : ℕ → ℝ) : ∑ Q ∈ range n, (∑ d ∈ range N, ∑ i ∈ range 2, if t d i = Q then G d i else 0) * y Q = ∑ d ∈ range N, ∑ i ∈ range 2, G d i * y (t d i) := by
      simp only [sum_mul]; rw [sw12]; /-> ⊢ ∑ j ∈ range N, ∑ k ∈ range 2, ∑ i ∈ range n, (if t j k = i then G j k else 0) * y i = … -/ exact sum_congr rfl fun d hd => sum_congr rfl fun i hi => by dsum; /-> d : ℕ;  hd : d ∈ range N;  i : ℕ;  hi : i ∈ range 2  ⊢ (if t d i ∈ range n then G d i * y (t d i) else 0) = G d i * y (t d i) -/ simp only [ht d hd i hi, if_true]
    refine sum_congr rfl fun R _ => ?_
    --> R : ℕ;  x✝ : R ∈ range n
    --> ⊢ ∑ T ∈ range n, ∑ U ∈ range n, ∑ Q ∈ range n, (∑ d ∈ range N, ∑ i ∈ range 2, if t d i = Q then ∑ e ∈ range N, ∑ j ∈ range 2, if t e j = T then F R U d e i j else 0 else 0) * m.Γ R T U Q = ∑ d ∈ range N, ∑ U ∈ range n, ∑ e ∈ range N, ∑ i ∈ range 2, ∑ j ∈ range 2, F R U d e i j * m.Γ R (t e j) U (t d i)
    simp only [z]; rw [sw12, sum_comm]; refine sum_congr rfl fun d _ => sum_congr rfl fun U _ => ?_
    --> d : ℕ;  x✝¹ : d ∈ range N;  U : ℕ;  x✝ : U ∈ range n
    --> ⊢ ∑ i ∈ range n, ∑ i_1 ∈ range 2, (∑ e ∈ range N, ∑ j ∈ range 2, if t e j = i then F R U d e i_1 j else 0) * m.Γ R i U (t d i_1) = …
    rw [sum_comm]; simp only [z]; /-> ⊢ ∑ x ∈ range 2, ∑ d_1 ∈ range N, ∑ i ∈ range 2, F R U d d_1 x i * m.Γ R (t d_1 i) U (t d x) = … -/ rw [sum_comm]
  rw [e3, e4]; simp only [ite_and] at A ⊢; rw [e5]; linarith

theorem expand {M N : ℕ} {ε : ℝ} {p q : ℕ → ℕ} {X Y : ℕ → ℕ → ℝ} (lt : ∀ a < N, p a < M ∧ q a < M)
    (hY : ∀ x y, ε * Y x y = -(ε * Y y x))
    (c : ∀ x < M, ∀ y < M, X x y = 0 ∨ ε = 1 ∧ x = y ∨ ∑ a ∈ range N, ((if p a = x ∧ q a = y then 1 else 0) + if q a = x ∧ p a = y then ε else 0) = 1) :
    ∑ x ∈ range M, ∑ y ∈ range M, X x y * Y x y = ∑ a ∈ range N, (X (p a) (q a) - ε * X (q a) (p a)) * Y (p a) (q a) := by
  trans ∑ x ∈ range M, ∑ y ∈ range M, ∑ a ∈ range N, ((if p a = x ∧ q a = y then 1 else 0) + if q a = x ∧ p a = y then ε else 0) * (X x y * Y x y)
  --> ⊢ … = ∑ x ∈ range M, ∑ y ∈ range M, ∑ a ∈ range N, ((if p a = x ∧ q a = y then 1 else 0) + if q a = x ∧ p a = y then ε else 0) * (X x y * Y x y)
  · refine sum_congr rfl fun x hx => sum_congr rfl fun y hy => ?_
    --> x : ℕ;  hx : x ∈ range M;  y : ℕ;  hy : y ∈ range M  ⊢ X x y * Y x y = …
    rw [← sum_mul]; rcases c x (mem_range.1 hx) y (mem_range.1 hy) with e | ⟨rfl, rfl⟩ | e
    --> e : X x y = 0
    --> ⊢ X x y * Y x y = (∑ i ∈ range N, ((if p i = x ∧ q i = y then 1 else 0) + if q i = x ∧ p i = y then ε else 0)) * (X x y * Y x y)
    · simp [e]
    --> hY : ∀ (x y : ℕ), 1 * Y x y = -(1 * Y y x)
    --> c : ∀ x < M, ∀ y < M, X x y = 0 ∨ 1 = 1 ∧ x = y ∨ ∑ a ∈ range N, (… + if q a = x ∧ p a = y then 1 else 0) = 1
    --> hy : x ∈ range M
    --> ⊢ X x x * Y x x = (∑ i ∈ range N, ((if p i = x ∧ q i = x then 1 else 0) + if q i = x ∧ p i = x then 1 else 0)) * (X x x * Y x x)
    · simp [show Y x x = 0 by linarith [hY x x]]
    --> e : ∑ a ∈ range N, ((if p a = x ∧ q a = y then 1 else 0) + if q a = x ∧ p a = y then ε else 0) = 1
    --> ⊢ X x y * Y x y = (∑ i ∈ range N, ((if p i = x ∧ q i = y then 1 else 0) + if q i = x ∧ p i = y then ε else 0)) * (X x y * Y x y)
    · rw [e, one_mul]
  --> ⊢ ∑ x ∈ range M, ∑ y ∈ range M, ∑ a ∈ range N, ((if p a = x ∧ q a = y then 1 else 0) + if q a = x ∧ p a = y then ε else 0) * (X x y * Y x y) = …
  · rw [← sw12]; refine sum_congr rfl fun a ha => ?_
    --> a : ℕ;  ha : a ∈ range N
    --> ⊢ ∑ j ∈ range M, ∑ k ∈ range M, ((if p a = j ∧ q a = k then 1 else 0) + if q a = j ∧ p a = k then ε else 0) * (X j k * Y j k) = …
    simp only [add_mul, sum_add_distrib, ite_and]; dsum
    --> ⊢ ((if p a ∈ range M then if q a ∈ range M then X (p a) (q a) * Y (p a) (q a) else 0 else 0) + if q a ∈ range M then if p a ∈ range M then ε * (X (q a) (p a) * Y (q a) (p a)) else 0 else 0) = …
    simp only [mem_range, lt a (mem_range.1 ha), if_true]; /-> ⊢ X (p a) (q a) * Y (p a) (q a) + ε * (X (q a) (p a) * Y (q a) (p a)) = … -/ linear_combination X (q a) (p a) * hY (p a) (q a)

theorem sum_modes (M : ℕ) (F : ℕ → ℝ) : ∑ P ∈ range (2 * M), F P = ∑ p ∈ range M, (F p + F (M + p)) := by rw [two_mul, sum_range_add, sum_add_distrib]
theorem blocks (M : ℕ) (X Y : ℕ → ℕ → ℝ) (hY : ∀ x y, Y x y = -Y y x) : ∑ P ∈ range (2 * M), ∑ Q ∈ range (2 * M), X P Q * Y P Q =
    ∑ k ∈ range 3, ∑ p ∈ range M, ∑ q ∈ range M, (X (k / 2 * M + p) ((k + 1) / 2 * M + q) - if k = 1 then X ((k + 1) / 2 * M + q) (k / 2 * M + p) else 0) * Y (k / 2 * M + p) ((k + 1) / 2 * M + q) := by
  have : ∑ p ∈ range M, ∑ q ∈ range M, X (M + p) q * Y (M + p) q = -∑ p ∈ range M, ∑ q ∈ range M, X (M + q) p * Y p (M + q) := by
    rw [sum_comm]; simp only [← sum_neg_distrib]; /-> ⊢ ∑ y ∈ range M, ∑ x ∈ range M, X (M + x) y * Y (M + x) y = ∑ x ∈ range M, ∑ x_1 ∈ range M, -(X (M + x_1) x * Y x (M + x_1)) -/ exact sum_congr rfl fun _ _ => sum_congr rfl fun _ _ => by rw [hY]; /-> x✝² : x✝³ ∈ range M;  x✝ : x✝¹ ∈ range M  ⊢ X (M + x✝¹) x✝³ * -Y x✝³ (M + x✝¹) = -(X (M + x✝¹) x✝³ * Y x✝³ (M + x✝¹)) -/ ring
  simp only [sum_modes, sum_add_distrib, sum_range_succ (n := 2), sum_range_succ (n := 1), sum_range_one, this]
  norm_num [sub_mul]; ring
theorem quad_tri {A : ℕ → ℕ → ℝ} (h : ∀ i j, A i j = A j i) (x) : quad n (fun i j => if j < i then 2 * A i j else if i = j then A i j else 0) x = quad n A x := by
  have s (B : ℕ → ℕ → ℝ) : quad n B x = quad n (fun i j => B j i) x := by
    unfold quad; rw [sum_comm]; exact sum_congr rfl fun _ _ => sum_congr rfl fun _ _ => by ring
  refine mul_left_cancel₀ (two_ne_zero (α := ℝ)) ?_
  rw [two_mul]; nth_rw 2 [s]; rw [← quad_add, ← quad_mul]; congr 1; ext i j; rw [h j i]; split_ifs <;> first | omega | ring
end W
end
end

-- Module Upc
def Upc.Facts : Prop :=
  (∀ «k» : ℕ, «k» < (5040 : ℕ) → (∀ «i» : ℕ, «i» < (7 : ℕ) → (∀ «j» : ℕ, «j» < (7 : ℕ) → (((Numerics.«pm» «k» «i») < (7 : ℕ)) ∧ ((«i» = «j») ∨ ((Numerics.«pm» «k» «i») ≠ (Numerics.«pm» «k» «j»))))))) ∧
  (∀ «k» : ℕ, «k» < (5040 : ℕ) → ((Numerics.«pinv» (∑ «i» ∈ Finset.range (7 : ℕ), ((Numerics.«pm» «k» «i») * (Numerics.«p7» «i»)))) = «k»)) ∧
  (∀ «a» : ℕ, «a» < (840 : ℕ) → (∀ «b» : ℕ, «b» < (6 : ℕ) → (∀ «i» : ℕ, «i» < (4 : ℕ) → ((Numerics.«pm» (((6 : ℕ) * «a») + «b») «i») = (Numerics.«pm» ((6 : ℕ) * «a») «i»))))) ∧
  (∀ «a» : ℕ, «a» < Numerics.«nU» → (∀ «b» : ℕ, «b» < («a» + (1 : ℕ)) → (((Numerics.«upix» «a» «b») < Numerics.«U_nP») ∧ (((Numerics.«U_pa» (Numerics.«upix» «a» «b»)) = (Numerics.«nB» + «a»)) ∧ ((Numerics.«U_pb» (Numerics.«upix» «a» «b»)) = (Numerics.«nB» + «b»)))))) ∧
  True
section
noncomputable section
namespace W
open QM Real Finset MeasureTheory Numerics
abbrev P7 := Equiv.Perm (Fin 7)
open Classical in
def PM (k : ℕ) : P7 := if h : ∃ σ : P7, ∀ i, (σ i).val = pm k i then h.choose else 1
theorem PM_ap (h : Upc.Facts) {k} (hk : k < 5040) (i : Fin 7) : (PM k i).val = pm k i := by
  have e : ∃ σ : P7, ∀ i, (σ i).val = pm k i :=
    ⟨Equiv.ofBijective (fun i : Fin 7 => (⟨pm k i, (h.1 k hk i i.2 i i.2).1⟩ : Fin 7)) (Finite.injective_iff_bijective.1 fun i j e =>
      Fin.ext ((h.1 k hk i i.2 j j.2).2.resolve_right (not_not.2 (congrArg Fin.val e)))), fun _ => rfl⟩
  rw [PM, dif_pos e]; /-> ⊢ ↑(e.choose i) = pm k ↑i -/ exact e.choose_spec i
attribute [irreducible] PM
def ixp (σ : P7) : ℕ := pinv (∑ i : Fin 7, (σ i).val * p7 i)
theorem ixp_PM (h : Upc.Facts) {k} (hk : k < 5040) : ixp (PM k) = k := by
  have := h.2.1 k hk; rw [sum_range] at this; /-> this : pinv (∑ i, pm k ↑i * p7 ↑i) = k -/ simpa only [ixp, PM_ap h hk] using this
theorem PM_bij (h : Upc.Facts) : Function.Bijective fun k : Fin 5040 => PM k :=
  (Fintype.bijective_iff_injective_and_card _).2 ⟨fun a b e => Fin.ext (by rw [← ixp_PM h a.2, ← ixp_PM h b.2]; /-> ⊢ ixp (PM ↑a) = ixp (PM ↑b) -/ exact congrArg ixp e),
    by rw [Fintype.card_perm, Fintype.card_fin, Fintype.card_fin]; /-> ⊢ 5040 = Nat.factorial 7 -/ rfl⟩
theorem sum_PM (h : Upc.Facts) (F : P7 → ℝ) : ∑ σ, F σ = ∑ k ∈ range 5040, F (PM k) := by
  rw [sum_range]; /-> ⊢ ∑ σ, F σ = ∑ i, F (PM ↑i) -/ exact ((PM_bij h).sum_comp F).symm
theorem ixp_sw (h : Upc.Facts) {k} (hk : k < 5040) (i j : Fin 7) : ixp (PM k * Equiv.swap i j) = psw k i j := by
  simp only [ixp, psw, sum_range, Equiv.Perm.mul_apply, PM_ap h hk, Equiv.swap_apply_def, apply_ite Fin.val, Fin.val_inj]
theorem ixp_mul (h : Upc.Facts) {k a} (hk : k < 5040) (ha : a < 5040) : ixp (PM k * PM a) = pmul k a := by
  simp only [ixp, pmul, sum_range, Equiv.Perm.mul_apply, PM_ap h hk, PM_ap h ha]

section
variable {N : ℕ}
def csf (φ : ℕ → Orbital) (y : Equiv.Perm (Fin N) → ℝ) (t : Fin N → ℕ) (x : Config N) : ℝ := ∑ σ, y σ * ∏ i, φ (t (σ i)) (x i)
theorem csf_swap (φ y) (t : Fin N → ℕ) (x : Config N) (i j : Fin N) : csf φ y t (x ∘ Equiv.swap i j) = csf φ (fun σ => y (σ * Equiv.swap i j)) t x :=
  Fintype.sum_equiv (Equiv.mulRight (Equiv.swap i j)) _ _ fun σ => by
    --> ⊢ y σ * ∏ i_1, φ (t (σ i_1)) ((x ∘ ⇑(Equiv.swap i j)) i_1) = (fun σ => y (σ * Equiv.swap i j)) ((Equiv.mulRight (Equiv.swap i j)) σ) * ∏ i_1, φ (t (((Equiv.mulRight (Equiv.swap i j)) σ) i_1)) (x i_1)
    simp only [Equiv.coe_mulRight, Equiv.mul_swap_mul_self]; congr 1
    --> ⊢ ∏ i_1, φ (t (σ i_1)) ((x ∘ ⇑(Equiv.swap i j)) i_1) = ∏ i_1, φ (t ((σ * Equiv.swap i j) i_1)) (x i_1)
    exact Fintype.prod_equiv (Equiv.swap i j) _ _ fun l => by simp
theorem csf_trial {m φ} (o : Orbitals m φ) (y) {t : Fin N → ℕ} (ht : ∀ i, t i < m) : Trial (csf φ y t) :=
  Trial.sum _ fun σ _ => (Trial.prod fun i => o.trial _ (ht (σ i))).const_mul _
theorem csf_form {B : (Config N → ℝ) → (Config N → ℝ) → ℝ} {c h g m φ} (e : Elements B c h g) (o : Orbitals m φ) (y) {s t : Fin N → ℕ} (hs : ∀ i, s i < m) (ht : ∀ i, t i < m) :
    B (csf φ y s) (csf φ y t) = ∑ ρ, (∑ σ, y σ * y (ρ * σ)) * Slater.element c (fun i => if s i = t (ρ i) then 1 else 0)
      (fun i => h (φ (s i)) (φ (t (ρ i)))) fun i j => g (φ (s i) * φ (t (ρ i))) (φ (s j) * φ (t (ρ j))) := by
  refine (e.sums univ y y (fun σ x => ∏ i, φ (s (σ i)) (x i)) (fun σ x => ∏ i, φ (t (σ i)) (x i))
    (fun σ _ => Trial.prod fun i => o.trial _ (hs _)) fun σ _ => Trial.prod fun i => o.trial _ (ht _)).trans ?_
  --> ⊢ ∑ i, ∑ j, (y i * B (fun x => ∏ i_1, φ (s (i i_1)) (x i_1)) fun x => ∏ i, φ (t (j i)) (x i)) * y j = …
  simp only [sum_mul]; conv_rhs => rw [sum_comm]
  --> ⊢ … = ∑ y_1, ∑ x, y y_1 * y (x * y_1) * Slater.element c (fun i => if s i = t (x i) then 1 else 0) (fun i => h (φ (s i)) (φ (t (x i)))) fun i j => g (φ (s i) * φ (t (x i))) (φ (s j) * φ (t (x j)))
  refine sum_congr rfl fun σ _ => (Fintype.sum_equiv (Equiv.mulRight σ) _ _ fun ρ => ?_).symm
  --> σ : Equiv.Perm (Fin N);  x✝ : σ ∈ univ;  ρ : Equiv.Perm (Fin N)
  --> ⊢ (y σ * y (ρ * σ) * Slater.element c (fun i => if s i = t (ρ i) then 1 else 0) (fun i => h (φ (s i)) (φ (t (ρ i)))) fun i j => g (φ (s i) * φ (t (ρ i))) (φ (s j) * φ (t (ρ j)))) = (y σ * B (fun x => ∏ i, φ (s (σ i)) (x i)) fun x => ∏ i, φ (t (((Equiv.mulRight σ) ρ) i)) (x i)) * y ((Equiv.mulRight σ) ρ)
  rw [e.products _ _ (fun i => o.trial _ (hs _)) fun i => o.trial _ (ht _), ← Slater.element_perm σ]
  simp only [Equiv.coe_mulRight, Equiv.Perm.mul_apply, o.overlap _ (hs _) _ (ht _)]; ring
def elm (c : ℝ) (d : Fin N → ℕ) (h : Fin N → ℝ) (g : Fin N → Fin N → ℝ) : ℝ :=
  (if ∑ l, d l = 0 then c else 0) + (∑ i, if ∑ l, d l = d i then h i else 0) + (∑ i, ∑ j, if j ≠ i ∧ ∑ l, d l = d i + d j then g i j else 0) / 2
theorem elm_eq (c h g) (s t : Fin N → ℕ) : Slater.element c (fun i => if s i = t i then 1 else 0) h g = elm c (fun i => if s i = t i then 0 else 1) h g := by
  have e : (fun i => if s i = t i then (1:ℝ) else 0) = fun i => if (fun i => if s i = t i then 0 else 1) i = 0 then 1 else 0 := by simp
  rw [e]; generalize (fun i => if s i = t i then 0 else 1) = d
  --> d : Fin N → ℕ  ⊢ Slater.element c (fun i => if d i = 0 then 1 else 0) h g = elm c d h g
  have p (S : Finset (Fin N)) : ∏ i ∈ S, (if d i = 0 then (1:ℝ) else 0) = if ∑ i ∈ S, d i = 0 then 1 else 0 := by simp [prod_boole]
  simp only [Slater.element, elm, p, mul_ite, mul_one, mul_zero]; congr 2
  --> ⊢ (∑ x, if ∑ i ∈ univ.erase x, d i = 0 then h x else 0) = ∑ i, if ∑ l, d l = d i then h i else 0
  · exact sum_congr rfl fun i _ => if_congr (by have := add_sum_erase _ d (mem_univ i); omega) rfl rfl
  --> ⊢ (∑ x, ∑ x_1, if x_1 = x then 0 else if ∑ i ∈ (univ.erase x_1).erase x, d i = 0 then g x x_1 else 0) = ∑ i, ∑ j, if j ≠ i ∧ ∑ l, d l = d i + d j then g i j else 0
  · refine sum_congr rfl fun i _ => sum_congr rfl fun j _ => ?_
    --> i : Fin N;  x✝¹ : i ∈ univ;  j : Fin N;  x✝ : j ∈ univ
    --> ⊢ (if j = i then 0 else if ∑ i ∈ (univ.erase j).erase i, d i = 0 then g i j else 0) = …
    by_cases q : j = i
    --> q : j = i
    · simp [q]
    --> q : ¬j = i
    have := add_sum_erase _ d (mem_univ j); have := add_sum_erase _ d (mem_erase.2 ⟨Ne.symm q, mem_univ i⟩)
    --> this✝ : d j + ∑ x ∈ univ.erase j, d x = ∑ x, d x
    --> this : d i + ∑ x ∈ (univ.erase j).erase i, d x = ∑ x ∈ univ.erase j, d x
    rw [if_neg q]; /-> ⊢ (if … then g i j else 0) = … -/ exact if_congr (by rw [and_iff_right q]; omega) rfl rfl
theorem elm_zero (c : ℝ) (d : Fin N → ℕ) (h : Fin N → ℝ) (g : Fin N → Fin N → ℝ) (w : ℕ) (H : 2 * w < ∑ l, d l) : elm c d (fun i => w * h i) (fun i j => w * g i j) = 0 ∨ ∃ i, 1 < d i := by
  refine or_iff_not_imp_right.2 fun z => ?_
  --> z : ¬∃ i, 1 < d i  ⊢ (elm c d (fun i => ↑w * h i) fun i j => ↑w * g i j) = 0
  simp only [not_exists, not_lt] at z
  --> z : ∀ (x : Fin N), d x ≤ 1
  rw [elm, if_neg (by omega)]
  --> ⊢ (0 + ∑ i, if ∑ l, d l = d i then ↑w * h i else 0) + (∑ i, ∑ j, if j ≠ i ∧ ∑ l, d l = d i + d j then ↑w * g i j else 0) / 2 = 0
  rcases w.eq_zero_or_pos with rfl | p
  --> H : 2 * 0 < ∑ l, d l
  --> ⊢ (0 + ∑ i, if ∑ l, d l = d i then ↑0 * h i else 0) + (∑ i, ∑ j, if j ≠ i ∧ ∑ l, d l = d i + d j then ↑0 * g i j else 0) / 2 = 0
  · simp
  --> p : w > 0
  rw [sum_eq_zero fun i _ => if_neg (by have := z i; omega), sum_eq_zero fun i _ => sum_eq_zero fun j _ => if_neg fun e => by have := z i; have := z j; have := e.2; omega]; /-> ⊢ 0 + 0 + 0 / 2 = 0 -/ simp
theorem screen {m} (s t : Fin N → ℕ) (hs : ∀ i, s i < m) (ρ : Equiv.Perm (Fin N)) :
    N ≤ ∑ p ∈ range m, min (∑ i, if s i = p then 1 else 0) (∑ i, if t i = p then 1 else 0) + ∑ i, if s i = t (ρ i) then 0 else 1 := by
  have a (p) : (∑ i, if s i = p then (if t (ρ i) = p then 1 else 0) else 0) ≤ min (∑ i, if s i = p then 1 else 0) (∑ i, if t i = p then 1 else 0) := by
    rw [← Equiv.sum_comp ρ fun i => if t i = p then 1 else 0]
    --> ⊢ … ≤ min (∑ i, if s i = p then 1 else 0) (∑ i, if t (ρ i) = p then 1 else 0)
    apply le_min <;> refine sum_le_sum fun i _ => ?_ <;> split_ifs <;> simp
  refine le_trans ?_ (Nat.add_le_add_right (sum_le_sum fun p _ => a p) _)
  --> ⊢ N ≤ (∑ i ∈ range m, ∑ i_1, if s i_1 = i then if t (ρ i_1) = i then 1 else 0 else 0) + ∑ i, if s i = t (ρ i) then 0 else 1
  rw [sum_comm, ← sum_add_distrib]; refine le_trans (by simp : N ≤ ∑ _i : Fin N, 1) (sum_le_sum fun i _ => ?_)
  --> i : Fin N;  x✝ : i ∈ univ
  --> ⊢ 1 ≤ (∑ x ∈ range m, if s i = x then if t (ρ i) = x then 1 else 0 else 0) + if s i = t (ρ i) then 0 else 1
  rw [sum_ite_eq, if_pos (mem_range.2 (hs i))]; /-> ⊢ 1 ≤ (if t (ρ i) = s i then 1 else 0) + if s i = t (ρ i) then 0 else 1 -/ split_ifs <;> omega

theorem upper_gen {up m n : ℕ} {φ} (o : Orbitals m φ) (y : Equiv.Perm (Fin N) → ℝ) (c : ℕ → ℝ) (t : ℕ → Fin N → ℕ) (ht : ∀ D < n, ∀ i, t D i < m)
    (y1 : ∀ σ (i j : Fin N), i ≠ j → (i.val < up ↔ j.val < up) → y (σ * Equiv.swap i j) = -y σ)
    (y2 : ∀ σ (j : Fin N), up ≤ j.val → y σ = ∑ i : Fin N with i.val < up, y (σ * Equiv.swap i j)) {E : ℝ} {ψ : Config N → ℝ}
    (e : ψ = fun x => ∑ D ∈ range n, c D * csf φ y (t D) x) (pos : 0 < ∫ x, ψ x * ψ x) (le : form (molecule N up nuclei) ψ ψ ≤ E * ∫ x, ψ x * ψ x) :
    Regular ((molecule N up nuclei).restrict fun ψ => PureSpin up ψ) ∧ ((molecule N up nuclei).restrict fun ψ => PureSpin up ψ).groundEnergy ≤ E := by
  simp only [← sq, form_self] at pos le
  --> pos : 0 < ∫ (x : Config N), ψ x ^ 2
  --> le : (molecule N up nuclei).energy ψ ≤ E * ∫ (x : Config N), ψ x ^ 2
  have A : Admits ((molecule N up nuclei).restrict fun ψ => PureSpin up ψ).Allowed ψ := by
    subst e
    --> pos : 0 < ∫ (x : Config N), (fun x => ∑ D ∈ range n, c D * csf φ y (t D) x) x ^ 2
    --> le : ((molecule N up nuclei).energy fun x => ∑ D ∈ range n, c D * csf φ y (t D) x) ≤ E * ∫ (x : Config N), (fun x => ∑ D ∈ range n, c D * csf φ y (t D) x) x ^ 2
    --> ⊢ Admits … fun x => ∑ D ∈ range n, c D * csf φ y (t D) x
    refine ((smoothable_pauli up).and (smoothable_spin up)).admits (Trial.sum _ fun D h => (csf_trial o y (ht D (mem_range.1 h))).const_mul _) ⟨fun i j a b x => ?_, fun j a x => ?_⟩
    --> i j : Fin N;  a : i ≠ j;  b : ↑i < up ↔ ↑j < up;  x : Fin N → Space
    --> ⊢ (fun x => …) (x ∘ ⇑(Equiv.swap i j)) = -(fun x => ∑ D ∈ range n, c D * csf φ y (t D) x) x
    · simp only [csf_swap]; /-> ⊢ ∑ x_1 ∈ range n, c x_1 * csf φ (fun σ => y (σ * Equiv.swap i j)) (t x_1) x = -… -/ simp [csf, y1 _ i j a b]
    --> j : Fin N;  a : up ≤ ↑j;  x : Config N
    --> ⊢ … = ∑ i with ↑i < up, ∑ D ∈ range n, c D * csf φ y (t D) (x ∘ ⇑(Equiv.swap i j))
    · simp only [csf_swap]; rw [sum_comm]; refine sum_congr rfl fun D _ => ?_
      --> D : ℕ;  x✝ : D ∈ range n
      --> ⊢ c D * csf φ y (t D) x = ∑ x_1 with ↑x_1 < up, c D * csf φ (fun σ => y (σ * Equiv.swap x_1 j)) (t D) x
      rw [← mul_sum]; congr 1; simp only [csf]; rw [sum_comm]
      --> ⊢ ∑ σ, y σ * ∏ i, φ (t D (σ i)) (x i) = ∑ y_1, ∑ x_1 with ↑x_1 < up, y (y_1 * Equiv.swap x_1 j) * ∏ i, φ (t D (y_1 i)) (x i)
      exact sum_congr rfl fun σ _ => by rw [← sum_mul, ← y2 σ j a]
  have R := (regular_molecule N up nuclei).restrict A pos fun t f g _ _ a b j h x => by
    --> ht : ∀ D < n, ∀ (i : Fin N), t✝ D i < m;  e : ψ = fun x => ∑ D ∈ range n, c D * csf φ y (t✝ D) x
    --> t : ℝ;  f g : Config N → ℝ;  x✝¹ : Test f;  x✝ : Test g;  a : PureSpin up f;  b : PureSpin up g
    --> j : Fin N;  h : up ≤ ↑j;  x : Fin N → Space
    --> ⊢ (fun x => t * f x + g x) x = ∑ i with ↑i < up, (fun x => t * f x + g x) (x ∘ ⇑(Equiv.swap i j))
    simp only [sum_add_distrib, ← mul_sum, ← a j h x, ← b j h x]
  --> R : Regular ((molecule N up nuclei).restrict fun ψ => PureSpin up ψ)
  exact ⟨R, R.groundEnergy_le A pos le⟩
end

theorem upix_sp (h : Upc.Facts) {a b} (ha : a < nU) (hb : b < nU) : upix a b < U_nP ∧ ∀ F : ℕ → Orbital, F (U_pa (upix a b)) * F (U_pb (upix a b)) = F (nB + a) * F (nB + b) := by
  rcases le_or_gt b a with l | l
  --> l : b ≤ a
  · obtain ⟨p, q, r⟩ := h.2.2.2.1 a ha b (by omega); /-> p : upix a b < U_nP;  q : U_pa (upix a b) = nB + a;  r : U_pb (upix a b) = nB + b -/ exact ⟨p, fun F => by rw [q, r]⟩
  --> l : a < b
  · obtain ⟨p, q, r⟩ := h.2.2.2.1 b hb a (by omega)
    --> p : upix b a < U_nP;  q : U_pa (upix b a) = nB + b;  r : U_pb (upix b a) = nB + a
    rw [show upix a b = upix b a by simp [upix, l.le, l.not_ge]]; /-> ⊢ upix b a < U_nP ∧ ∀ (F : ℕ → Orbital), F (U_pa (upix b a)) * F (U_pb (upix b a)) = F (nB + a) * F (nB + b) -/ exact ⟨p, fun F => by rw [q, r, mul_comm]⟩
def uao (p : ℕ) : Orbital := ao (nB + p)
theorem uao_t (p) (_ : p < nU) : Trial (uao p) := by unfold uao; /-> ⊢ Trial (ao (nB + p)) -/ fun_prop
theorem ult {p} (h : p < nU) : nB + p < nA := by unfold nU at h; /-> h : p < nA - nB -/ omega
def gC (ρ σ : Orbital) : ℝ := ∫ y, ∫ z, ρ y * σ z / ‖y - z‖
def hC : Orbital → Orbital → ℝ := form₁ fun y => -(nuclei.map fun n => n.1 / ‖y - n.2‖).sum
theorem elC (up) : Elements (form (molecule 7 up nuclei)) ENUC hC gC := enuc_eq ▸ elements_molecule 7 up nuclei
theorem uG_eq (hU : IntU.Facts) (h : Upc.Facts) {p q r s} (hp : p < nU) (hq : q < nU) (hr : r < nU) (hs : s < nU) :
    U_G (upix p q) (upix r s) = gC (uao p * uao q) (uao r * uao s) := by
  obtain ⟨a, b⟩ := upix_sp h hp hq; obtain ⟨c, d⟩ := upix_sp h hr hs
  --> a : upix p q < U_nP
  --> b : ∀ (F : ℕ → Orbital), F (U_pa (upix p q)) * F (U_pb (upix p q)) = F (nB + p) * F (nB + q)
  --> c : upix r s < U_nP
  --> d : ∀ (F : ℕ → Orbital), F (U_pa (upix r s)) * F (U_pb (upix r s)) = F (nB + r) * F (nB + s)
  unfold uao; rw [U_G_eq hU a c, ← b ao, ← d ao]; simp only [inter, gC, KC, mul_one_div]; /-> ⊢ ∫ (x : Space) (y : Space), U_rho (upix p q) x * U_rho (upix r s) y / ‖x - y‖ = ∫ (y : Space) (z : Space), (ao (U_pa (upix p q)) * ao (U_pb (upix p q))) y * (ao (U_pa (upix r s)) * ao (U_pb (upix r s))) z / ‖y - z‖ -/ rfl
theorem uh_eq (hO : IntO.Facts) {p q} (hp : p < nU) (hq : q < nU) : uh p q = hC (uao p) (uao q) := by
  rw [uh, Kin_eq hO (ult hp) (ult hq), sum_congr rfl fun A a => by rw [Pot_eq hO 0 (mem_range.1 a) (ult hp) (ult hq), ← integral_const_mul]]
  --> ⊢ form₁ (fun x => 0) (ao (nB + p)) (ao (nB + q)) - ∑ A ∈ range 4, ∫ (a : Space), nZ A * (kern 0 A a * (ao (nB + p) a * ao (nB + q) a)) = hC (uao p) (uao q)
  have i (A) : Integrable fun x => nZ A * (kern 0 A x * (ao (nB + p) x * ao (nB + q) x)) := by fun_prop
  rw [← integral_finsetSum _ fun A _ => i A, form₁, ← integral_sub (by fun_prop) (integrable_finsetSum _ fun A _ => i A)]
  --> ⊢ ∫ (a : Space), ∑ k, pd (unit k) (ao (nB + p)) a * pd (unit k) (ao (nB + q)) a / 2 + 0 * (ao (nB + p) a * ao (nB + q) a) - ∑ i ∈ range 4, nZ i * (kern 0 i a * (ao (nB + p) a * ao (nB + q) a)) = hC (uao p) (uao q)
  simp only [hC, form₁, uao, att_eq, neg_mul, sum_mul, mul_assoc, zero_mul, add_zero, ← sub_eq_add_neg]
theorem sum_six (F : ℕ → ℝ) (n) : ∑ k ∈ range (6 * n), F k = ∑ a ∈ range n, ∑ b ∈ range 6, F (6 * a + b) := by
  induction n with
  --> ⊢ ∑ k ∈ range (6 * 0), F k = ∑ a ∈ range 0, ∑ b ∈ range 6, F (6 * a + b)
  | zero => simp
  --> ih : ∑ k ∈ range (6 * n), F k = ∑ a ∈ range n, ∑ b ∈ range 6, F (6 * a + b)
  --> ⊢ ∑ k ∈ range (6 * (n + 1)), F k = ∑ a ∈ range (n + 1), ∑ b ∈ range 6, F (6 * a + b)
  | succ n ih => rw [Nat.mul_succ, sum_range_add, ih, sum_range_succ _ n]
end W
end
end

-- Module UpD
def UpD.Facts : Prop :=
  (∀ «i» : ℕ, «i» < Numerics.«a_m» → ((0 : ℝ) < (Numerics.«a_W» «i» «i»))) ∧
  (Numerics.«a_m» ≤ Numerics.«nU») ∧
  (∀ «D» : ℕ, «D» < Numerics.«a_n» → (∀ «i» : ℕ, «i» < (7 : ℕ) → ((Numerics.«a_t» «D» «i») < Numerics.«a_m»))) ∧
  (∀ «k» : ℕ, «k» < (5040 : ℕ) → (∀ «i» : ℕ, «i» < (7 : ℕ) → (∀ «j» : ℕ, «j» < (7 : ℕ) → ((«i» = «j») ∨ (((«i» < (4 : ℕ)) ∧ ((4 : ℕ) ≤ «j»)) ∨ (((«j» < (4 : ℕ)) ∧ ((4 : ℕ) ≤ «i»)) ∨ ((Numerics.«a_y» (Numerics.«psw» «k» «i» «j»)) = (-(Numerics.«a_y» «k»))))))))) ∧
  (∀ «k» : ℕ, «k» < (5040 : ℕ) → (∀ «j» : ℕ, «j» < (7 : ℕ) → ((«j» < (4 : ℕ)) ∨ ((Numerics.«a_y» «k») = (∑ «i» ∈ Finset.range (7 : ℕ), (if («i» < (4 : ℕ)) then (Numerics.«a_y» (Numerics.«psw» «k» «i» «j»)) else (0 : ℝ))))))) ∧
  ((0 : ℝ) < Numerics.«a_N») ∧
  True
section
noncomputable section
namespace W
open QM Real Finset MeasureTheory Numerics
def a_mo := combine nU uao a_U
theorem a_orb (hO : IntO.Facts) (h : UpD.Facts) : Orbitals a_m a_mo :=
  orbitals_of_gramSchmidt uao_t (fun p q => Ov (nB + p) (nB + q)) a_C a_W (fun p a q b => (Ov_eq hO (ult a) (ult b)).symm)
    (fun j _ i _ => by rw [a_W]; simp only [a_SC]) (fun i p => by rw [a_U]) h.1
theorem a_h_eq (hO : IntO.Facts) (i j) : hC (a_mo i) (a_mo j) = a_h i j := by
  rw [a_mo, (elC 0).one_combine uao_t]; simp only [a_h, a_h1, mul_sum]
  --> ⊢ ∑ p ∈ range nU, ∑ q ∈ range nU, a_U i p * hC (uao p) (uao q) * a_U j q = ∑ p ∈ range nU, ∑ i_1 ∈ range nU, a_U i p * (uh p i_1 * a_U j i_1)
  exact sum_congr rfl fun p a => sum_congr rfl fun q b => by rw [uh_eq hO (mem_range.1 a) (mem_range.1 b), mul_assoc]
theorem a_g_eq0 (hU : IntU.Facts) (hc : Upc.Facts) {i j k l} (hi : i < nU) (hj : j < nU) (hk : k < nU) (hl : l < nU) (o : ub (upix i j) ≤ ub (upix k l)) :
    gC (a_mo i * a_mo j) (a_mo k * a_mo l) = a_T5 (upix k l) (upix i j) := by
  have a := (upix_sp hc hi hj).2 fun p => a_mo (p - nB); have b := (upix_sp hc hk hl).2 fun p => a_mo (p - nB)
  --> a : a_mo (U_pa (upix i j) - nB) * a_mo (U_pb (upix i j) - nB) = a_mo (nB + i - nB) * a_mo (nB + j - nB)
  --> b : a_mo (U_pa (upix k l) - nB) * a_mo (U_pb (upix k l) - nB) = a_mo (nB + k - nB) * a_mo (nB + l - nB)
  simp only [Nat.add_sub_cancel_left] at a b
  --> a : a_mo (U_pa (upix i j) - nB) * a_mo (U_pb (upix i j) - nB) = a_mo i * a_mo j
  --> b : a_mo (U_pa (upix k l) - nB) * a_mo (U_pb (upix k l) - nB) = a_mo k * a_mo l
  rw [← a, ← b, a_mo, (elC 0).two_combine uao_t]; simp only [a_T5, a_T3, o, if_true]; simp only [a_T2, a_T1, mul_sum, ua, ub]
  exact sum_congr rfl fun p a => sum_congr rfl fun q b => sum_congr rfl fun r c => sum_congr rfl fun s d => by
    --> p : ℕ;  a : p ∈ range nU;  q : ℕ;  b : q ∈ range nU;  r : ℕ;  c : r ∈ range nU;  s : ℕ
    --> d : s ∈ range nU
    --> ⊢ a_U (U_pa (upix i j) - nB) p * a_U (U_pb (upix i j) - nB) q * gC (uao p * uao q) (uao r * uao s) * (a_U (U_pa (upix k l) - nB) r * a_U (U_pb (upix k l) - nB) s) = a_U (U_pa (upix i j) - nB) p * (a_U (U_pb (upix i j) - nB) q * (a_U (U_pa (upix k l) - nB) r * (U_G (upix p q) (upix r s) * a_U (U_pb (upix k l) - nB) s)))
    rw [uG_eq hU hc (mem_range.1 a) (mem_range.1 b) (mem_range.1 c) (mem_range.1 d)]; /-> ⊢ … = a_U (U_pa (upix i j) - nB) p * (a_U (U_pb (upix i j) - nB) q * (a_U (U_pa (upix k l) - nB) r * (gC (uao p * uao q) (uao r * uao s) * a_U (U_pb (upix k l) - nB) s))) -/ ring
theorem a_g_eq (hU : IntU.Facts) (hc : Upc.Facts) {i j k l} (hi : i < nU) (hj : j < nU) (hk : k < nU) (hl : l < nU) :
    gC (a_mo i * a_mo j) (a_mo k * a_mo l) = a_T4 (upix k l) (upix i j) := by
  unfold a_T4; split_ifs with o
  --> o : ub (upix i j) ≤ ub (upix k l)
  --> ⊢ gC (a_mo i * a_mo j) (a_mo k * a_mo l) = a_T5 (upix k l) (upix i j)
  · exact a_g_eq0 hU hc hi hj hk hl o
  --> o : ¬ub (upix i j) ≤ ub (upix k l)
  --> ⊢ gC (a_mo i * a_mo j) (a_mo k * a_mo l) = a_T5 (upix i j) (upix k l)
  rw [← a_g_eq0 hU hc hk hl hi hj (by omega)]
  --> ⊢ gC (a_mo i * a_mo j) (a_mo k * a_mo l) = gC (a_mo k * a_mo l) (a_mo i * a_mo j)
  have r (i) : Rapid (a_mo i) := Trial.rapid (by unfold a_mo combine uao; /-> hi : i✝ < nU;  o : ¬ub (upix i✝ j) ≤ ub (upix k l)  ⊢ Trial fun y => ∑ p ∈ range nU, a_U i p * ao (nB + p) y -/ fun_prop)
  have := inter_comm radC ((r i).mul_slow (r j).slow) ((r k).mul_slow (r l).slow)
  --> this : (inter KC (fun x => a_mo i x * a_mo j x) fun x => a_mo k x * a_mo l x) = inter KC (fun x => a_mo k x * a_mo l x) fun x => a_mo i x * a_mo j x
  simp only [inter, KC, mul_one_div] at this; /-> this : ∫ (x : Space) (y : Space), a_mo i x * a_mo j x * (a_mo k y * a_mo l y) / ‖x - y‖ = ∫ (x : Space) (y : Space), a_mo k x * a_mo l x * (a_mo i y * a_mo j y) / ‖x - y‖ -/ exact this
def a_cs (D : ℕ) : Config 7 → ℝ := csf a_mo (fun σ => a_y (ixp σ)) fun i => a_t D i
theorem a_el_eq (w D E k) : a_el w D E k = elm (if w = 0 then 1 else ENUC) (fun i : Fin 7 => a_d D E k i) (fun i => w * a_h (a_t D i) (a_t E (pm k i)))
    fun i j => w * a_T4 (upix (a_t D j) (a_t E (pm k j))) (upix (a_t D i) (a_t E (pm k i))) := by
  simp only [a_el, elm, a_ms, sum_range, ne_eq, Fin.val_inj]
theorem a_el0 {w D E k} (H : 2 * w < a_ms D E k 7) : a_el w D E k = 0 := by
  rw [a_ms, sum_range] at H; rw [a_el_eq]
  --> H : 2 * w < ∑ i, a_d D E k ↑i
  --> ⊢ (elm (if w = 0 then 1 else ENUC) (fun i => a_d D E k ↑i) (fun i => ↑w * a_h (a_t D ↑i) (a_t E (pm k ↑i))) fun i j => ↑w * a_T4 (upix (a_t D ↑j) (a_t E (pm k ↑j))) (upix (a_t D ↑i) (a_t E (pm k ↑i)))) = 0
  refine (elm_zero _ _ _ _ w H).resolve_right fun ⟨i, e⟩ => ?_
  --> x✝ : ∃ i, 1 < a_d D E k ↑i;  i : Fin 7;  e : 1 < a_d D E k ↑i  ⊢ False
  simp only [a_d] at e; /-> e : 1 < if a_t D ↑i = a_t E (pm k ↑i) then 0 else 1 -/ split_ifs at e <;> omega
theorem a_H_eq (hc : Upc.Facts) (h : UpD.Facts) (w E) {D} (hD : D < a_n) : a_H w D E = ∑ k ∈ range 5040, a_u k * a_el w D E k := by
  rw [a_H]; split_ifs with z
  --> z : ∑ p ∈ range a_m, min (a_oc D p) (a_oc E p) + 2 * w < 7
  --> ⊢ 0 = ∑ k ∈ range 5040, a_u k * a_el w D E k
  · refine (sum_eq_zero fun k hk => ?_).symm
    --> k : ℕ;  hk : k ∈ range 5040  ⊢ a_u k * a_el w D E k = 0
    rw [a_el0, mul_zero]
    --> ⊢ 2 * w < a_ms D E k 7
    have := screen (fun i : Fin 7 => a_t D i) (fun i => a_t E i) (fun i => h.2.2.1 D hD i i.2) (PM k)
    --> this : 7 ≤ ∑ p ∈ range a_m, min (∑ i, if a_t D ↑i = p then 1 else 0) (∑ i, if a_t E ↑i = p then 1 else 0) + ∑ i, if a_t D ↑i = a_t E ↑((PM k) i) then 0 else 1
    simp only [PM_ap hc (mem_range.1 hk)] at this
    --> this : 7 ≤ … + ∑ x, if a_t D ↑x = a_t E (pm k ↑x) then 0 else 1
    simp only [a_oc, a_ms, a_d, sum_range (n := 7)] at z ⊢; /-> z : ∑ x ∈ range a_m, min (∑ i, if a_t D ↑i = x then 1 else 0) (∑ i, if a_t E ↑i = x then 1 else 0) + 2 * w < 7  ⊢ 2 * w < ∑ i, if a_t D ↑i = a_t E (pm k ↑i) then 0 else 1 -/ omega
  --> z : ¬∑ p ∈ range a_m, min (a_oc D p) (a_oc E p) + 2 * w < 7
  --> ⊢ (∑ a ∈ range 840, if 2 * w < a_ms D E (6 * a) 4 then 0 else ∑ b ∈ range 6, if 2 * w < a_ms D E (6 * a + b) 7 then 0 else a_u (6 * a + b) * a_el w D E (6 * a + b)) = …
  refine Eq.trans (sum_congr rfl fun a ha => ?_) (sum_six _ 840).symm
  --> a : ℕ;  ha : a ∈ range 840
  --> ⊢ (if 2 * w < a_ms D E (6 * a) 4 then 0 else …) = ∑ b ∈ range 6, a_u (6 * a + b) * a_el w D E (6 * a + b)
  split_ifs with z
  --> z : 2 * w < a_ms D E (6 * a) 4  ⊢ 0 = ∑ b ∈ range 6, a_u (6 * a + b) * a_el w D E (6 * a + b)
  · refine (sum_eq_zero fun b hb => ?_).symm
    --> b : ℕ;  hb : b ∈ range 6  ⊢ a_u (6 * a + b) * a_el w D E (6 * a + b) = 0
    rw [a_el0, mul_zero]; refine z.trans_le (le_trans (le_of_eq ?_) (sum_le_sum_of_subset (range_mono (by norm_num : 4 ≤ 7))))
    --> ⊢ a_ms D E (6 * a) 4 = ∑ x ∈ range 4, a_d D E (6 * a + b) x
    exact sum_congr rfl fun i hi => by simp only [a_d, hc.2.2.1 a (mem_range.1 ha) b (mem_range.1 hb) i (mem_range.1 hi)]
  --> z : ¬2 * w < a_ms D E (6 * a) 4  ⊢ (∑ b ∈ range 6, …) = …
  · refine sum_congr rfl fun b _ => ?_
    --> b : ℕ;  x✝ : b ∈ range 6  ⊢ (if 2 * w < a_ms D E (6 * a + b) 7 then 0 else …) = …
    split_ifs with z
    --> z : 2 * w < a_ms D E (6 * a + b) 7  ⊢ 0 = a_u (6 * a + b) * a_el w D E (6 * a + b)
    · rw [a_el0 z, mul_zero]
    --> z : ¬2 * w < a_ms D E (6 * a + b) 7
    --> ⊢ a_u (6 * a + b) * a_el w D E (6 * a + b) = a_u (6 * a + b) * a_el w D E (6 * a + b)
    · rfl
theorem a_tot_eq (hO : IntO.Facts) (hc : Upc.Facts) (h : UpD.Facts) (w : ℕ) {B : (Config 7 → ℝ) → (Config 7 → ℝ) → ℝ} {f g} (e : Elements B (if w = 0 then 1 else ENUC) f g) (s : ∀ a b, B a b = B b a)
    (hf : ∀ i j, f (a_mo i) (a_mo j) = w * a_h i j) (hg : ∀ {i j k l}, i < nU → j < nU → k < nU → l < nU → g (a_mo i * a_mo j) (a_mo k * a_mo l) = w * a_T4 (upix k l) (upix i j)) :
    B (fun x => ∑ D ∈ range a_n, a_c D * a_cs D x) (fun x => ∑ D ∈ range a_n, a_c D * a_cs D x) = a_tot w := by
  have t {D} (hD : D < a_n) (i : Fin 7) : a_t D i < a_m := h.2.2.1 D hD i i.2
  have t2 {D} (hD : D < a_n) (i : Fin 7) : a_t D i < nU := (t hD i).trans_le h.2.1
  have T : ∀ D ∈ range a_n, Trial (a_cs D) := fun D a => csf_trial (a_orb hO h) _ (t (mem_range.1 a))
  have H {D E} (a : D < a_n) (b : E < a_n) : B (a_cs D) (a_cs E) = a_H w D E := by
    rw [a_H_eq hc h w E a, a_cs, a_cs, csf_form e (a_orb hO h) _ (t a) (t b), sum_PM hc]
    --> ⊢ (∑ k ∈ range 5040, (∑ σ, a_y (ixp σ) * a_y (ixp (PM k * σ))) * Slater.element (if w = 0 then 1 else ENUC) (fun i => if a_t D ↑i = a_t E ↑((PM k) i) then 1 else 0) (fun i => f (a_mo (a_t D ↑i)) (a_mo (a_t E ↑((PM k) i)))) fun i j => g (a_mo (a_t D ↑i) * a_mo (a_t E ↑((PM k) i))) (a_mo (a_t D ↑j) * a_mo (a_t E ↑((PM k) j)))) = ∑ k ∈ range 5040, a_u k * a_el w D E k
    refine sum_congr rfl fun k hk => ?_
    --> k : ℕ;  hk : k ∈ range 5040  ⊢ (… * …) = a_u k * a_el w D E k
    rw [mem_range] at hk; refine congrArg₂ _ ?_ ?_
    --> hk : k < 5040  ⊢ ∑ σ, a_y (ixp σ) * a_y (ixp (PM k * σ)) = a_u k
    · rw [sum_PM hc, a_u]; /-> ⊢ ∑ k_1 ∈ range 5040, a_y (ixp (PM k_1)) * a_y (ixp (PM k * PM k_1)) = ∑ a ∈ range 5040, a_y a * a_y (pmul k a) -/ exact sum_congr rfl fun l hl => by rw [ixp_PM hc (mem_range.1 hl), ixp_mul hc hk (mem_range.1 hl)]
    --> hk : k < 5040  ⊢ (Slater.element (if w = 0 then 1 else ENUC) … … …) = a_el w D E k
    · rw [elm_eq, a_el_eq]; simp only [hf, hg (t2 a _) (t2 b _) (t2 a _) (t2 b _)]; simp only [PM_ap hc hk, a_d]
  rw [e.sums _ _ _ _ _ T T, a_tot]
  --> ⊢ ∑ i ∈ range a_n, ∑ j ∈ range a_n, a_c i * B (a_cs i) (a_cs j) * a_c j = ∑ D ∈ range a_n, a_c D * (a_H w D D * a_c D + 2 * ∑ E ∈ range D, a_H w D E * a_c E)
  suffices ∀ n ≤ a_n, ∑ D ∈ range n, ∑ E ∈ range n, a_c D * B (a_cs D) (a_cs E) * a_c E = ∑ D ∈ range n, a_c D * (a_H w D D * a_c D + 2 * ∑ E ∈ range D, a_H w D E * a_c E) from this _ le_rfl
  --> ⊢ ∀ n ≤ a_n, ∑ D ∈ range n, ∑ E ∈ range n, a_c D * B (a_cs D) (a_cs E) * a_c E = ∑ D ∈ range n, …
  intro n; induction n with
  --> ⊢ 0 ≤ a_n → ∑ D ∈ range 0, ∑ E ∈ range 0, a_c D * B (a_cs D) (a_cs E) * a_c E = ∑ D ∈ range 0, …
  | zero => simp
  | succ n ih =>
    --> n : ℕ
    --> ih : n ≤ a_n → ∑ D ∈ range n, ∑ E ∈ range n, a_c D * B (a_cs D) (a_cs E) * a_c E = ∑ D ∈ range n, a_c D * (a_H w D D * a_c D + 2 * ∑ E ∈ range D, a_H w D E * a_c E)
    --> ⊢ n + 1 ≤ a_n → ∑ D ∈ range (n + 1), ∑ E ∈ range (n + 1), a_c D * B (a_cs D) (a_cs E) * a_c E = ∑ D ∈ range (n + 1), …
    intro l; simp only [sum_range_succ, sum_add_distrib]; rw [ih (by omega), H l l]
    --> l : n + 1 ≤ a_n
    --> ⊢ ∑ D ∈ range n, … + ∑ E ∈ range n, a_c n * B (a_cs n) (a_cs E) * a_c E + (∑ x ∈ range n, a_c x * B (a_cs x) (a_cs n) * a_c n + a_c n * a_H w n n * a_c n) = ∑ D ∈ range n, a_c D * (a_H w D D * a_c D + 2 * ∑ E ∈ range D, a_H w D E * a_c E) + a_c n * (a_H w n n * a_c n + 2 * ∑ E ∈ range n, a_H w n E * a_c E)
    have a : ∑ E ∈ range n, a_c n * B (a_cs n) (a_cs E) * a_c E = a_c n * ∑ E ∈ range n, a_H w n E * a_c E := by
      rw [mul_sum]; /-> ⊢ ∑ E ∈ range n, a_c n * B (a_cs n) (a_cs E) * a_c E = ∑ i ∈ range n, a_c n * (a_H w n i * a_c i) -/ exact sum_congr rfl fun E b => by rw [H l ((mem_range.1 b).trans l), mul_assoc]
    have b : ∑ E ∈ range n, a_c E * B (a_cs E) (a_cs n) * a_c n = _ := (sum_congr rfl fun E _ => by rw [s]; ring).trans a
    --> b : ∑ E ∈ range n, a_c E * B (a_cs E) (a_cs n) * a_c n = a_c n * ∑ E ∈ range n, a_H w n E * a_c E
    rw [a, b]; /-> ⊢ … + a_c n * ∑ E ∈ range n, a_H w n E * a_c E + (a_c n * ∑ E ∈ range n, a_H w n E * a_c E + a_c n * a_H w n n * a_c n) = … -/ ring
theorem a_upper (hU : IntU.Facts) (hO : IntO.Facts) (hc : Upc.Facts) (h : UpD.Facts) :
    Regular ((molecule 7 4 nuclei).restrict fun ψ => PureSpin 4 ψ) ∧ ((molecule 7 4 nuclei).restrict fun ψ => PureSpin 4 ψ).groundEnergy ≤ a_E := by
  have a := a_tot_eq hO hc h 0 elements_overlap (fun a b => by simp only [mul_comm]) (by simp) (by simp)
  --> a : ∫ (x : Config 7), (fun x => ∑ D ∈ range a_n, a_c D * a_cs D x) x * (fun x => ∑ D ∈ range a_n, a_c D * a_cs D x) x = a_tot 0
  have b := a_tot_eq hO hc h 1 (elC 4) (fun _ _ => form_comm) (fun i j => by simp [a_h_eq hO]) fun a b c d => by simp [a_g_eq hU hc a b c d]
  --> b : (form (molecule 7 4 nuclei) (fun x => ∑ D ∈ range a_n, a_c D * a_cs D x) fun x => ∑ D ∈ range a_n, a_c D * a_cs D x) = a_tot 1
  have p : 0 < a_tot 0 := h.2.2.2.2.2.1
  refine upper_gen (a_orb hO h) (fun σ => a_y (ixp σ)) a_c (fun D i => a_t D i) (fun D hD i => h.2.2.1 D hD i i.2) (fun σ i j n e => ?_) (fun σ j l => ?_)
    (ψ := fun x => ∑ D ∈ range a_n, a_c D * a_cs D x) (by simp only [a_cs]) (p.trans_eq a.symm) (by rw [a, b, a_E, a_N, div_mul_cancel₀ _ p.ne'])
  --> σ : Equiv.Perm (Fin 7);  i j : Fin 7;  n : i ≠ j;  e : ↑i < 4 ↔ ↑j < 4
  --> ⊢ a_y (ixp (σ * Equiv.swap i j)) = -a_y (ixp σ)
  all_goals obtain ⟨k, rfl⟩ := (PM_bij hc).2 σ; simp only [ixp_sw hc k.2, ixp_PM hc k.2]
  --> k : Fin 5040  ⊢ a_y (psw ↑k ↑i ↑j) = -a_y ↑k
  · have := h.2.2.2.1 k k.2 i i.2 j j.2; have n := Fin.val_injective.ne n
    --> this : ↑i = ↑j ∨ ↑i < 4 ∧ 4 ≤ ↑j ∨ ↑j < 4 ∧ 4 ≤ ↑i ∨ a_y (psw ↑k ↑i ↑j) = -a_y ↑k;  n : ↑i ≠ ↑j
    by_contra z; simp only [z, or_false] at this; /-> z : ¬a_y (psw ↑k ↑i ↑j) = -a_y ↑k;  this : ↑i = ↑j ∨ ↑i < 4 ∧ 4 ≤ ↑j ∨ ↑j < 4 ∧ 4 ≤ ↑i  ⊢ False -/ omega
  --> l : 4 ≤ ↑j;  k : Fin 5040  ⊢ a_y ↑k = ∑ x with ↑x < 4, a_y (psw ↑k ↑x ↑j)
  · rw [(h.2.2.2.2.1 k k.2 j j.2).resolve_left (by omega), sum_range, sum_filter]
end W
end
end

-- Module UpQ
def UpQ.Facts : Prop :=
  (∀ «i» : ℕ, «i» < Numerics.«b_m» → ((0 : ℝ) < (Numerics.«b_W» «i» «i»))) ∧
  (Numerics.«b_m» ≤ Numerics.«nU») ∧
  (∀ «D» : ℕ, «D» < Numerics.«b_n» → (∀ «i» : ℕ, «i» < (7 : ℕ) → ((Numerics.«b_t» «D» «i») < Numerics.«b_m»))) ∧
  (∀ «k» : ℕ, «k» < (5040 : ℕ) → (∀ «i» : ℕ, «i» < (7 : ℕ) → (∀ «j» : ℕ, «j» < (7 : ℕ) → ((«i» = «j») ∨ (((«i» < (5 : ℕ)) ∧ ((5 : ℕ) ≤ «j»)) ∨ (((«j» < (5 : ℕ)) ∧ ((5 : ℕ) ≤ «i»)) ∨ ((Numerics.«b_y» (Numerics.«psw» «k» «i» «j»)) = (-(Numerics.«b_y» «k»))))))))) ∧
  (∀ «k» : ℕ, «k» < (5040 : ℕ) → (∀ «j» : ℕ, «j» < (7 : ℕ) → ((«j» < (5 : ℕ)) ∨ ((Numerics.«b_y» «k») = (∑ «i» ∈ Finset.range (7 : ℕ), (if («i» < (5 : ℕ)) then (Numerics.«b_y» (Numerics.«psw» «k» «i» «j»)) else (0 : ℝ))))))) ∧
  ((0 : ℝ) < Numerics.«b_N») ∧
  True
section
noncomputable section
namespace W
open QM Real Finset MeasureTheory Numerics
def b_mo := combine nU uao b_U
theorem b_orb (hO : IntO.Facts) (h : UpQ.Facts) : Orbitals b_m b_mo :=
  orbitals_of_gramSchmidt uao_t (fun p q => Ov (nB + p) (nB + q)) b_C b_W (fun p a q b => (Ov_eq hO (ult a) (ult b)).symm)
    (fun j _ i _ => by rw [b_W]; simp only [b_SC]) (fun i p => by rw [b_U]) h.1
theorem b_h_eq (hO : IntO.Facts) (i j) : hC (b_mo i) (b_mo j) = b_h i j := by
  rw [b_mo, (elC 0).one_combine uao_t]; simp only [b_h, b_h1, mul_sum]
  --> ⊢ ∑ p ∈ range nU, ∑ q ∈ range nU, b_U i p * hC (uao p) (uao q) * b_U j q = ∑ p ∈ range nU, ∑ i_1 ∈ range nU, b_U i p * (uh p i_1 * b_U j i_1)
  exact sum_congr rfl fun p a => sum_congr rfl fun q b => by rw [uh_eq hO (mem_range.1 a) (mem_range.1 b), mul_assoc]
theorem b_g_eq0 (hU : IntU.Facts) (hc : Upc.Facts) {i j k l} (hi : i < nU) (hj : j < nU) (hk : k < nU) (hl : l < nU) (o : ub (upix i j) ≤ ub (upix k l)) :
    gC (b_mo i * b_mo j) (b_mo k * b_mo l) = b_T5 (upix k l) (upix i j) := by
  have a := (upix_sp hc hi hj).2 fun p => b_mo (p - nB); have b := (upix_sp hc hk hl).2 fun p => b_mo (p - nB)
  --> a : b_mo (U_pa (upix i j) - nB) * b_mo (U_pb (upix i j) - nB) = b_mo (nB + i - nB) * b_mo (nB + j - nB)
  --> b : b_mo (U_pa (upix k l) - nB) * b_mo (U_pb (upix k l) - nB) = b_mo (nB + k - nB) * b_mo (nB + l - nB)
  simp only [Nat.add_sub_cancel_left] at a b
  --> a : b_mo (U_pa (upix i j) - nB) * b_mo (U_pb (upix i j) - nB) = b_mo i * b_mo j
  --> b : b_mo (U_pa (upix k l) - nB) * b_mo (U_pb (upix k l) - nB) = b_mo k * b_mo l
  rw [← a, ← b, b_mo, (elC 0).two_combine uao_t]; simp only [b_T5, b_T3, o, if_true]; simp only [b_T2, b_T1, mul_sum, ua, ub]
  exact sum_congr rfl fun p a => sum_congr rfl fun q b => sum_congr rfl fun r c => sum_congr rfl fun s d => by
    --> p : ℕ;  a : p ∈ range nU;  q : ℕ;  b : q ∈ range nU;  r : ℕ;  c : r ∈ range nU;  s : ℕ
    --> d : s ∈ range nU
    --> ⊢ b_U (U_pa (upix i j) - nB) p * b_U (U_pb (upix i j) - nB) q * gC (uao p * uao q) (uao r * uao s) * (b_U (U_pa (upix k l) - nB) r * b_U (U_pb (upix k l) - nB) s) = b_U (U_pa (upix i j) - nB) p * (b_U (U_pb (upix i j) - nB) q * (b_U (U_pa (upix k l) - nB) r * (U_G (upix p q) (upix r s) * b_U (U_pb (upix k l) - nB) s)))
    rw [uG_eq hU hc (mem_range.1 a) (mem_range.1 b) (mem_range.1 c) (mem_range.1 d)]; /-> ⊢ … = b_U (U_pa (upix i j) - nB) p * (b_U (U_pb (upix i j) - nB) q * (b_U (U_pa (upix k l) - nB) r * (gC (uao p * uao q) (uao r * uao s) * b_U (U_pb (upix k l) - nB) s))) -/ ring
theorem b_g_eq (hU : IntU.Facts) (hc : Upc.Facts) {i j k l} (hi : i < nU) (hj : j < nU) (hk : k < nU) (hl : l < nU) :
    gC (b_mo i * b_mo j) (b_mo k * b_mo l) = b_T4 (upix k l) (upix i j) := by
  unfold b_T4; split_ifs with o
  --> o : ub (upix i j) ≤ ub (upix k l)
  --> ⊢ gC (b_mo i * b_mo j) (b_mo k * b_mo l) = b_T5 (upix k l) (upix i j)
  · exact b_g_eq0 hU hc hi hj hk hl o
  --> o : ¬ub (upix i j) ≤ ub (upix k l)
  --> ⊢ gC (b_mo i * b_mo j) (b_mo k * b_mo l) = b_T5 (upix i j) (upix k l)
  rw [← b_g_eq0 hU hc hk hl hi hj (by omega)]
  --> ⊢ gC (b_mo i * b_mo j) (b_mo k * b_mo l) = gC (b_mo k * b_mo l) (b_mo i * b_mo j)
  have r (i) : Rapid (b_mo i) := Trial.rapid (by unfold b_mo combine uao; /-> hi : i✝ < nU;  o : ¬ub (upix i✝ j) ≤ ub (upix k l)  ⊢ Trial fun y => ∑ p ∈ range nU, b_U i p * ao (nB + p) y -/ fun_prop)
  have := inter_comm radC ((r i).mul_slow (r j).slow) ((r k).mul_slow (r l).slow)
  --> this : (inter KC (fun x => b_mo i x * b_mo j x) fun x => b_mo k x * b_mo l x) = inter KC (fun x => b_mo k x * b_mo l x) fun x => b_mo i x * b_mo j x
  simp only [inter, KC, mul_one_div] at this; /-> this : ∫ (x : Space) (y : Space), b_mo i x * b_mo j x * (b_mo k y * b_mo l y) / ‖x - y‖ = ∫ (x : Space) (y : Space), b_mo k x * b_mo l x * (b_mo i y * b_mo j y) / ‖x - y‖ -/ exact this
def b_cs (D : ℕ) : Config 7 → ℝ := csf b_mo (fun σ => b_y (ixp σ)) fun i => b_t D i
theorem b_el_eq (w D E k) : b_el w D E k = elm (if w = 0 then 1 else ENUC) (fun i : Fin 7 => b_d D E k i) (fun i => w * b_h (b_t D i) (b_t E (pm k i)))
    fun i j => w * b_T4 (upix (b_t D j) (b_t E (pm k j))) (upix (b_t D i) (b_t E (pm k i))) := by
  simp only [b_el, elm, b_ms, sum_range, ne_eq, Fin.val_inj]
theorem b_el0 {w D E k} (H : 2 * w < b_ms D E k 7) : b_el w D E k = 0 := by
  rw [b_ms, sum_range] at H; rw [b_el_eq]
  --> H : 2 * w < ∑ i, b_d D E k ↑i
  --> ⊢ (elm (if w = 0 then 1 else ENUC) (fun i => b_d D E k ↑i) (fun i => ↑w * b_h (b_t D ↑i) (b_t E (pm k ↑i))) fun i j => ↑w * b_T4 (upix (b_t D ↑j) (b_t E (pm k ↑j))) (upix (b_t D ↑i) (b_t E (pm k ↑i)))) = 0
  refine (elm_zero _ _ _ _ w H).resolve_right fun ⟨i, e⟩ => ?_
  --> x✝ : ∃ i, 1 < b_d D E k ↑i;  i : Fin 7;  e : 1 < b_d D E k ↑i  ⊢ False
  simp only [b_d] at e; /-> e : 1 < if b_t D ↑i = b_t E (pm k ↑i) then 0 else 1 -/ split_ifs at e <;> omega
theorem b_H_eq (hc : Upc.Facts) (h : UpQ.Facts) (w E) {D} (hD : D < b_n) : b_H w D E = ∑ k ∈ range 5040, b_u k * b_el w D E k := by
  rw [b_H]; split_ifs with z
  --> z : ∑ p ∈ range b_m, min (b_oc D p) (b_oc E p) + 2 * w < 7
  --> ⊢ 0 = ∑ k ∈ range 5040, b_u k * b_el w D E k
  · refine (sum_eq_zero fun k hk => ?_).symm
    --> k : ℕ;  hk : k ∈ range 5040  ⊢ b_u k * b_el w D E k = 0
    rw [b_el0, mul_zero]
    --> ⊢ 2 * w < b_ms D E k 7
    have := screen (fun i : Fin 7 => b_t D i) (fun i => b_t E i) (fun i => h.2.2.1 D hD i i.2) (PM k)
    --> this : 7 ≤ ∑ p ∈ range b_m, min (∑ i, if b_t D ↑i = p then 1 else 0) (∑ i, if b_t E ↑i = p then 1 else 0) + ∑ i, if b_t D ↑i = b_t E ↑((PM k) i) then 0 else 1
    simp only [PM_ap hc (mem_range.1 hk)] at this
    --> this : 7 ≤ … + ∑ x, if b_t D ↑x = b_t E (pm k ↑x) then 0 else 1
    simp only [b_oc, b_ms, b_d, sum_range (n := 7)] at z ⊢; /-> z : ∑ x ∈ range b_m, min (∑ i, if b_t D ↑i = x then 1 else 0) (∑ i, if b_t E ↑i = x then 1 else 0) + 2 * w < 7  ⊢ 2 * w < ∑ i, if b_t D ↑i = b_t E (pm k ↑i) then 0 else 1 -/ omega
  --> z : ¬∑ p ∈ range b_m, min (b_oc D p) (b_oc E p) + 2 * w < 7
  --> ⊢ (∑ a ∈ range 840, if 2 * w < b_ms D E (6 * a) 4 then 0 else ∑ b ∈ range 6, if 2 * w < b_ms D E (6 * a + b) 7 then 0 else b_u (6 * a + b) * b_el w D E (6 * a + b)) = …
  refine Eq.trans (sum_congr rfl fun a ha => ?_) (sum_six _ 840).symm
  --> a : ℕ;  ha : a ∈ range 840
  --> ⊢ (if 2 * w < b_ms D E (6 * a) 4 then 0 else …) = ∑ b ∈ range 6, b_u (6 * a + b) * b_el w D E (6 * a + b)
  split_ifs with z
  --> z : 2 * w < b_ms D E (6 * a) 4  ⊢ 0 = ∑ b ∈ range 6, b_u (6 * a + b) * b_el w D E (6 * a + b)
  · refine (sum_eq_zero fun b hb => ?_).symm
    --> b : ℕ;  hb : b ∈ range 6  ⊢ b_u (6 * a + b) * b_el w D E (6 * a + b) = 0
    rw [b_el0, mul_zero]; refine z.trans_le (le_trans (le_of_eq ?_) (sum_le_sum_of_subset (range_mono (by norm_num : 4 ≤ 7))))
    --> ⊢ b_ms D E (6 * a) 4 = ∑ x ∈ range 4, b_d D E (6 * a + b) x
    exact sum_congr rfl fun i hi => by simp only [b_d, hc.2.2.1 a (mem_range.1 ha) b (mem_range.1 hb) i (mem_range.1 hi)]
  --> z : ¬2 * w < b_ms D E (6 * a) 4  ⊢ (∑ b ∈ range 6, …) = …
  · refine sum_congr rfl fun b _ => ?_
    --> b : ℕ;  x✝ : b ∈ range 6  ⊢ (if 2 * w < b_ms D E (6 * a + b) 7 then 0 else …) = …
    split_ifs with z
    --> z : 2 * w < b_ms D E (6 * a + b) 7  ⊢ 0 = b_u (6 * a + b) * b_el w D E (6 * a + b)
    · rw [b_el0 z, mul_zero]
    --> z : ¬2 * w < b_ms D E (6 * a + b) 7
    --> ⊢ b_u (6 * a + b) * b_el w D E (6 * a + b) = b_u (6 * a + b) * b_el w D E (6 * a + b)
    · rfl
theorem b_tot_eq (hO : IntO.Facts) (hc : Upc.Facts) (h : UpQ.Facts) (w : ℕ) {B : (Config 7 → ℝ) → (Config 7 → ℝ) → ℝ} {f g} (e : Elements B (if w = 0 then 1 else ENUC) f g) (s : ∀ a b, B a b = B b a)
    (hf : ∀ i j, f (b_mo i) (b_mo j) = w * b_h i j) (hg : ∀ {i j k l}, i < nU → j < nU → k < nU → l < nU → g (b_mo i * b_mo j) (b_mo k * b_mo l) = w * b_T4 (upix k l) (upix i j)) :
    B (fun x => ∑ D ∈ range b_n, b_c D * b_cs D x) (fun x => ∑ D ∈ range b_n, b_c D * b_cs D x) = b_tot w := by
  have t {D} (hD : D < b_n) (i : Fin 7) : b_t D i < b_m := h.2.2.1 D hD i i.2
  have t2 {D} (hD : D < b_n) (i : Fin 7) : b_t D i < nU := (t hD i).trans_le h.2.1
  have T : ∀ D ∈ range b_n, Trial (b_cs D) := fun D a => csf_trial (b_orb hO h) _ (t (mem_range.1 a))
  have H {D E} (a : D < b_n) (b : E < b_n) : B (b_cs D) (b_cs E) = b_H w D E := by
    rw [b_H_eq hc h w E a, b_cs, b_cs, csf_form e (b_orb hO h) _ (t a) (t b), sum_PM hc]
    --> ⊢ (∑ k ∈ range 5040, (∑ σ, b_y (ixp σ) * b_y (ixp (PM k * σ))) * Slater.element (if w = 0 then 1 else ENUC) (fun i => if b_t D ↑i = b_t E ↑((PM k) i) then 1 else 0) (fun i => f (b_mo (b_t D ↑i)) (b_mo (b_t E ↑((PM k) i)))) fun i j => g (b_mo (b_t D ↑i) * b_mo (b_t E ↑((PM k) i))) (b_mo (b_t D ↑j) * b_mo (b_t E ↑((PM k) j)))) = ∑ k ∈ range 5040, b_u k * b_el w D E k
    refine sum_congr rfl fun k hk => ?_
    --> k : ℕ;  hk : k ∈ range 5040  ⊢ (… * …) = b_u k * b_el w D E k
    rw [mem_range] at hk; refine congrArg₂ _ ?_ ?_
    --> hk : k < 5040  ⊢ ∑ σ, b_y (ixp σ) * b_y (ixp (PM k * σ)) = b_u k
    · rw [sum_PM hc, b_u]; /-> ⊢ ∑ k_1 ∈ range 5040, b_y (ixp (PM k_1)) * b_y (ixp (PM k * PM k_1)) = ∑ a ∈ range 5040, b_y a * b_y (pmul k a) -/ exact sum_congr rfl fun l hl => by rw [ixp_PM hc (mem_range.1 hl), ixp_mul hc hk (mem_range.1 hl)]
    --> hk : k < 5040  ⊢ (Slater.element (if w = 0 then 1 else ENUC) … … …) = b_el w D E k
    · rw [elm_eq, b_el_eq]; simp only [hf, hg (t2 a _) (t2 b _) (t2 a _) (t2 b _)]; simp only [PM_ap hc hk, b_d]
  rw [e.sums _ _ _ _ _ T T, b_tot]
  --> ⊢ ∑ i ∈ range b_n, ∑ j ∈ range b_n, b_c i * B (b_cs i) (b_cs j) * b_c j = ∑ D ∈ range b_n, b_c D * (b_H w D D * b_c D + 2 * ∑ E ∈ range D, b_H w D E * b_c E)
  suffices ∀ n ≤ b_n, ∑ D ∈ range n, ∑ E ∈ range n, b_c D * B (b_cs D) (b_cs E) * b_c E = ∑ D ∈ range n, b_c D * (b_H w D D * b_c D + 2 * ∑ E ∈ range D, b_H w D E * b_c E) from this _ le_rfl
  --> ⊢ ∀ n ≤ b_n, ∑ D ∈ range n, ∑ E ∈ range n, b_c D * B (b_cs D) (b_cs E) * b_c E = ∑ D ∈ range n, …
  intro n; induction n with
  --> ⊢ 0 ≤ b_n → ∑ D ∈ range 0, ∑ E ∈ range 0, b_c D * B (b_cs D) (b_cs E) * b_c E = ∑ D ∈ range 0, …
  | zero => simp
  | succ n ih =>
    --> n : ℕ
    --> ih : n ≤ b_n → ∑ D ∈ range n, ∑ E ∈ range n, b_c D * B (b_cs D) (b_cs E) * b_c E = ∑ D ∈ range n, b_c D * (b_H w D D * b_c D + 2 * ∑ E ∈ range D, b_H w D E * b_c E)
    --> ⊢ n + 1 ≤ b_n → ∑ D ∈ range (n + 1), ∑ E ∈ range (n + 1), b_c D * B (b_cs D) (b_cs E) * b_c E = ∑ D ∈ range (n + 1), …
    intro l; simp only [sum_range_succ, sum_add_distrib]; rw [ih (by omega), H l l]
    --> l : n + 1 ≤ b_n
    --> ⊢ ∑ D ∈ range n, … + ∑ E ∈ range n, b_c n * B (b_cs n) (b_cs E) * b_c E + (∑ x ∈ range n, b_c x * B (b_cs x) (b_cs n) * b_c n + b_c n * b_H w n n * b_c n) = ∑ D ∈ range n, b_c D * (b_H w D D * b_c D + 2 * ∑ E ∈ range D, b_H w D E * b_c E) + b_c n * (b_H w n n * b_c n + 2 * ∑ E ∈ range n, b_H w n E * b_c E)
    have a : ∑ E ∈ range n, b_c n * B (b_cs n) (b_cs E) * b_c E = b_c n * ∑ E ∈ range n, b_H w n E * b_c E := by
      rw [mul_sum]; /-> ⊢ ∑ E ∈ range n, b_c n * B (b_cs n) (b_cs E) * b_c E = ∑ i ∈ range n, b_c n * (b_H w n i * b_c i) -/ exact sum_congr rfl fun E b => by rw [H l ((mem_range.1 b).trans l), mul_assoc]
    have b : ∑ E ∈ range n, b_c E * B (b_cs E) (b_cs n) * b_c n = _ := (sum_congr rfl fun E _ => by rw [s]; ring).trans a
    --> b : ∑ E ∈ range n, b_c E * B (b_cs E) (b_cs n) * b_c n = b_c n * ∑ E ∈ range n, b_H w n E * b_c E
    rw [a, b]; /-> ⊢ … + b_c n * ∑ E ∈ range n, b_H w n E * b_c E + (b_c n * ∑ E ∈ range n, b_H w n E * b_c E + b_c n * b_H w n n * b_c n) = … -/ ring
theorem b_upper (hU : IntU.Facts) (hO : IntO.Facts) (hc : Upc.Facts) (h : UpQ.Facts) :
    Regular ((molecule 7 5 nuclei).restrict fun ψ => PureSpin 5 ψ) ∧ ((molecule 7 5 nuclei).restrict fun ψ => PureSpin 5 ψ).groundEnergy ≤ b_E := by
  have a := b_tot_eq hO hc h 0 elements_overlap (fun a b => by simp only [mul_comm]) (by simp) (by simp)
  --> a : ∫ (x : Config 7), (fun x => ∑ D ∈ range b_n, b_c D * b_cs D x) x * (fun x => ∑ D ∈ range b_n, b_c D * b_cs D x) x = b_tot 0
  have b := b_tot_eq hO hc h 1 (elC 5) (fun _ _ => form_comm) (fun i j => by simp [b_h_eq hO]) fun a b c d => by simp [b_g_eq hU hc a b c d]
  --> b : (form (molecule 7 5 nuclei) (fun x => ∑ D ∈ range b_n, b_c D * b_cs D x) fun x => ∑ D ∈ range b_n, b_c D * b_cs D x) = b_tot 1
  have p : 0 < b_tot 0 := h.2.2.2.2.2.1
  refine upper_gen (b_orb hO h) (fun σ => b_y (ixp σ)) b_c (fun D i => b_t D i) (fun D hD i => h.2.2.1 D hD i i.2) (fun σ i j n e => ?_) (fun σ j l => ?_)
    (ψ := fun x => ∑ D ∈ range b_n, b_c D * b_cs D x) (by simp only [b_cs]) (p.trans_eq a.symm) (by rw [a, b, b_E, b_N, div_mul_cancel₀ _ p.ne'])
  --> σ : Equiv.Perm (Fin 7);  i j : Fin 7;  n : i ≠ j;  e : ↑i < 5 ↔ ↑j < 5
  --> ⊢ b_y (ixp (σ * Equiv.swap i j)) = -b_y (ixp σ)
  all_goals obtain ⟨k, rfl⟩ := (PM_bij hc).2 σ; simp only [ixp_sw hc k.2, ixp_PM hc k.2]
  --> k : Fin 5040  ⊢ b_y (psw ↑k ↑i ↑j) = -b_y ↑k
  · have := h.2.2.2.1 k k.2 i i.2 j j.2; have n := Fin.val_injective.ne n
    --> this : ↑i = ↑j ∨ ↑i < 5 ∧ 5 ≤ ↑j ∨ ↑j < 5 ∧ 5 ≤ ↑i ∨ b_y (psw ↑k ↑i ↑j) = -b_y ↑k;  n : ↑i ≠ ↑j
    by_contra z; simp only [z, or_false] at this; /-> z : ¬b_y (psw ↑k ↑i ↑j) = -b_y ↑k;  this : ↑i = ↑j ∨ ↑i < 5 ∧ 5 ≤ ↑j ∨ ↑j < 5 ∧ 5 ≤ ↑i  ⊢ False -/ omega
  --> l : 5 ≤ ↑j;  k : Fin 5040  ⊢ b_y ↑k = ∑ x with ↑x < 5, b_y (psw ↑k ↑x ↑j)
  · rw [(h.2.2.2.2.1 k k.2 j j.2).resolve_left (by omega), sum_range, sum_filter]
end W
end
end

-- Module IntP
def IntP.Facts : Prop :=
  (∀ «c» : ℕ, «c» < Numerics.«P_nP» → (∀ «k» : ℕ, «k» < (Numerics.«nt» (Numerics.«P_pa» «c»)) → (∀ «l» : ℕ, «l» < (Numerics.«nt» (Numerics.«P_pb» «c»)) → (∀ «t» : ℕ, «t» < (((Numerics.«tl» (Numerics.«P_pa» «c») «k» (0 : ℕ)) + (Numerics.«tl» (Numerics.«P_pb» «c») «l» (0 : … (the rest restates the numerics in Lean)
section
noncomputable section
namespace W
open QM Real Finset MeasureTheory Numerics
theorem kerV_eq : kerV = kerU := by
  ext p d n
  --> p d : ℝ;  n : ℕ  ⊢ kerV p d n = kerU p d n
  simp only [kerV, kerU, mul_sum]; refine sum_congr rfl fun i _ => ?_
  --> i : ℕ;  x✝ : i ∈ range nUg
  --> ⊢ p ^ n * kerT i (1 / (p + uga i)) (-(p * d)) n = uc i * kerG |ug i| p d n
  have s (r : ℝ) : (if n = 0 then √r * r else if n = 1 then √r * r * r else √r * r ^ (n + 1)) = √r ^ 3 * r ^ n := by
    have : √r ^ 3 = √r * r := by
      rcases le_total r 0 with h | h
      --> h : r ≤ 0
      · simp [sqrt_eq_zero_of_nonpos h]
      --> h : 0 ≤ r
      · rw [pow_succ', sq_sqrt h]
    rw [this]; split_ifs with a b
    --> a : n = 0  ⊢ √r * r = √r * r * r ^ n
    · rw [a]; /-> ⊢ √r * r = √r * r * r ^ 0 -/ ring
    --> a : ¬n = 0;  b : n = 1  ⊢ √r * r * r = √r * r * r ^ n
    · rw [b]; /-> ⊢ √r * r * r = √r * r * r ^ 1 -/ ring
    --> a : ¬n = 0;  b : ¬n = 1  ⊢ √r * r ^ (n + 1) = √r * r * r ^ n
    · ring
  simp only [kerT, s, kerG, ucn, uga, div_eq_mul_inv, one_mul, sqrt_mul pi_pos.le, mul_pow]
  --> ⊢ p ^ n * (uc i * √π ^ 3 * ((-2) ^ n * |ug i| ^ n) * rexp (-(p * d) * |ug i| * (p + |ug i|)⁻¹) * (√(p + |ug i|)⁻¹ ^ 3 * (p + |ug i|)⁻¹ ^ n)) = uc i * (√π ^ 3 * √(p + |ug i|)⁻¹ ^ 3 * ((-2) ^ n * (p ^ n * |ug i| ^ n * (p + |ug i|)⁻¹ ^ n) * rexp (-(p * |ug i| * (p + |ug i|)⁻¹) * d)))
  rw [show -(p * d) * |ug i| * (p + |ug i|)⁻¹ = -(p * |ug i| * (p + |ug i|)⁻¹) * d by ring]; /-> ⊢ p ^ n * (… * … * (√(p + |ug i|)⁻¹ ^ 3 * (p + |ug i|)⁻¹ ^ n)) = uc i * (√π ^ 3 * √(p + |ug i|)⁻¹ ^ 3 * ((-2) ^ n * (p ^ n * |ug i| ^ n * (p + |ug i|)⁻¹ ^ n) * rexp (-(p * |ug i| * (p + |ug i|)⁻¹) * d))) -/ ring
theorem P_gp_pos (g : ℕ) : 0 < P_gp g := add_pos_of_pos_of_nonneg (al_pos _) (al_nn _)
def P_herm (j : ℕ) (x : Space) : ℝ := hermiteGauss (P_gp (P_hg j)) ![P_hl j 0, P_hl j 1, P_hl j 2] (pt (P_gc (P_hg j)) - x)
theorem P_rapid (j : ℕ) : Rapid (P_herm j) := by
  have := P_gp_pos (P_hg j); unfold P_herm; /-> this : 0 < P_gp (P_hg j)  ⊢ Rapid fun x => hermiteGauss (P_gp (P_hg j)) ![P_hl j 0, P_hl j 1, P_hl j 2] (pt (P_gc (P_hg j)) - x) -/ fun_prop (disch := assumption)
theorem P_hit_eq {j s r t u v : ℕ} (h : P_hit j s r t u v = 1) (x : Space) :
    P_herm j x = hermiteGauss (al s + al r) ![t, u, v] (productCentre (al s) (pt (sc s)) (al r) (pt (sc r)) - x) := by
  unfold P_hit at h
  --> h : (if P_hl j 0 = t ∧ P_hl j 1 = u ∧ P_hl j 2 = v ∧ (P_ga (P_hg j) = s ∧ P_gb (P_hg j) = r ∨ P_ga (P_hg j) = r ∧ P_gb (P_hg j) = s) then 1 else 0) = 1
  split_ifs at h with c
  --> c : P_hl j 0 = t ∧ P_hl j 1 = u ∧ P_hl j 2 = v ∧ (P_ga (P_hg j) = s ∧ P_gb (P_hg j) = r ∨ P_ga (P_hg j) = r ∧ P_gb (P_hg j) = s)
  --> h : 1 = 1
  obtain ⟨rfl, rfl, rfl, ⟨rfl, rfl⟩ | ⟨rfl, rfl⟩⟩ := c
  --> ⊢ P_herm j x = hermiteGauss (al (P_ga (P_hg j)) + al (P_gb (P_hg j))) ![P_hl j 0, P_hl j 1, P_hl j 2] (productCentre (al (P_ga (P_hg j))) (pt (sc (P_ga (P_hg j)))) (al (P_gb (P_hg j))) (pt (sc (P_gb (P_hg j)))) - x)
  · rfl
  --> ⊢ P_herm j x = hermiteGauss (al (P_gb (P_hg j)) + al (P_ga (P_hg j))) ![P_hl j 0, P_hl j 1, P_hl j 2] (productCentre (al (P_gb (P_hg j))) (pt (sc (P_gb (P_hg j)))) (al (P_ga (P_hg j))) (pt (sc (P_ga (P_hg j)))) - x)
  · rw [pc_comm, add_comm]; /-> ⊢ P_herm j x = hermiteGauss (al (P_ga (P_hg j)) + al (P_gb (P_hg j))) ![P_hl j 0, P_hl j 1, P_hl j 2] (productCentre (al (P_ga (P_hg j))) (pt (sc (P_ga (P_hg j)))) (al (P_gb (P_hg j))) (pt (sc (P_gb (P_hg j)))) - x) -/ rfl
theorem P_F_eq (g h n i j : ℕ) : P_F1 g h n i j = P_F0 g h n := by
  unfold P_F1; split_ifs with c
  --> c : P_fg i = g ∧ P_fg j = h ∧ P_fn i + P_fn j = n ∧ h ≤ g ∧ (P_fn j = 0 ∨ P_fn i = P_gL g)
  --> ⊢ P_FT i j = P_F0 g h n
  · obtain ⟨rfl, rfl, rfl, c⟩ := c; /-> c : P_fg j ≤ P_fg i ∧ (P_fn j = 0 ∨ P_fn i = P_gL (P_fg i))  ⊢ P_FT i j = P_F0 (P_fg i) (P_fg j) (P_fn i + P_fn j) -/ exact if_pos c
  --> c : ¬(P_fg i = g ∧ P_fg j = h ∧ P_fn i + P_fn j = n ∧ h ≤ g ∧ (P_fn j = 0 ∨ P_fn i = P_gL g))
  --> ⊢ P_F0 g h n = P_F0 g h n
  · rfl
theorem P_rr_rec (g h : ℕ) (x y z : ℝ) : HRec (P_F g h) x y z (P_rr g h x y z) := by
  refine ⟨fun n => ?_, fun n t u v => ?_, fun n t v => ?_, fun n t => ?_⟩
  --> n : ℕ  ⊢ P_rr g h x y z n 0 0 0 = P_F g h n
  · rw [P_rr]; simp
  --> n t u v : ℕ
  --> ⊢ P_rr g h x y z n (t + 1) u v = x * P_rr g h x y z (n + 1) t u v + ↑t * P_rr g h x y z (n + 1) (t - 1) u v
  all_goals (rw [P_rr]; rcases t with _ | t <;> simp)
theorem P_R0_eq (i j : ℕ) : P_R0 i j = inter KU (P_herm i) (P_herm j) := by
  have hp := P_gp_pos (P_hg i); have hq := P_gp_pos (P_hg j)
  --> hp : 0 < P_gp (P_hg i);  hq : 0 < P_gp (P_hg j)
  have := radU.eval (div_pos (mul_pos hp hq) (add_pos hp hq)) (P_gc (P_hg i)) (P_gc (P_hg j)) (√(π / (P_gp (P_hg i) + P_gp (P_hg j))) ^ 3)
    (P_rr_rec (P_hg i) (P_hg j) _ _ _) (fun n => (P_F_eq _ _ n _ _).trans (by rw [P_F0, kerV_eq])) (P_hl i 0 + P_hl j 0) (P_hl i 1 + P_hl j 1) (P_hl i 2 + P_hl j 2)
  unfold inter P_herm
  --> ⊢ P_R0 i j = ∫ (x : Space) (y : Space), hermiteGauss (P_gp (P_hg i)) ![P_hl i 0, P_hl i 1, P_hl i 2] (pt (P_gc (P_hg i)) - x) * hermiteGauss (P_gp (P_hg j)) ![P_hl j 0, P_hl j 1, P_hl j 2] (pt (P_gc (P_hg j)) - y) * KU (x - y)
  rw [hermiteGauss_interaction hp hq radU.w, mul_assoc]
  --> ⊢ P_R0 i j = (-1) ^ (![P_hl j 0, P_hl j 1, P_hl j 2] 0 + ![P_hl j 0, P_hl j 1, P_hl j 2] 1 + ![P_hl j 0, P_hl j 1, P_hl j 2] 2) * (√(π / (P_gp (P_hg i) + P_gp (P_hg j))) ^ 3 * ∫ (x : Space), KU (x - pt (P_gc (P_hg j))) * hermiteGauss (P_gp (P_hg i) * P_gp (P_hg j) / (P_gp (P_hg i) + P_gp (P_hg j))) (![P_hl i 0, P_hl i 1, P_hl i 2] + ![P_hl j 0, P_hl j 1, P_hl j 2]) (pt (P_gc (P_hg i)) - x))
  simp only [Matrix.cons_add_cons, Matrix.empty_add_empty]
  --> ⊢ P_R0 i j = … * (… * ∫ (x : Space), KU (x - pt (P_gc (P_hg j))) * hermiteGauss … ![P_hl i 0 + P_hl j 0, P_hl i 1 + P_hl j 1, P_hl i 2 + P_hl j 2] (pt (P_gc (P_hg i)) - x))
  rw [this, P_R0, P_R1, neg_one_pow_eq_ite]
  simp [Nat.even_iff]
theorem P_R_or (i j : ℕ) : P_R i j = P_R0 i j ∨ P_R i j = P_R0 j i := fold_or P_nH P_RH P_R0 P_RT (fun _ _ => rfl) i j
theorem P_R_eq (i j : ℕ) : P_R i j = inter KU (P_herm i) (P_herm j) := by
  rcases P_R_or i j with h | h <;> rw [h, P_R0_eq]
  --> h : P_R i j = P_R0 j i  ⊢ inter KU (P_herm j) (P_herm i) = inter KU (P_herm i) (P_herm j)
  exact inter_comm radU (P_rapid _) (P_rapid _)
def P_rho (c : ℕ) (x : Space) : ℝ := ao (P_pa c) x * ao (P_pb c) x
theorem P_rho_eq (h : IntP.Facts) {c : ℕ} (hc : c < P_nP) : P_rho c = fun x => ∑ e ∈ range (P_en c), P_ec c e * P_herm (P_ej c e) x := by
  ext x
  --> x : Space  ⊢ P_rho c x = ∑ e ∈ range (P_en c), P_ec c e * P_herm (P_ej c e) x
  rw [sum_congr rfl fun e he => by rw [P_ec, if_pos (mem_range.1 he)]]
  --> ⊢ P_rho c x = ∑ e ∈ range (P_en c), (∑ k ∈ range (nt (P_pa c)), ∑ l ∈ range (nt (P_pb c)), ∑ t ∈ range (tl (P_pa c) k 0 + tl (P_pb c) l 0 + 1), ∑ u ∈ range (tl (P_pa c) k 1 + tl (P_pb c) l 1 + 1), ∑ v ∈ range (tl (P_pa c) k 2 + tl (P_pb c) l 2 + 1), if P_hit (P_ej c e) (ts (P_pa c) k) (ts (P_pb c) l) t u v = 1 then P_term (P_pa c) (P_pb c) k l t u v else 0) * P_herm (P_ej c e) x
  rw [P_rho, ao, ao, sum_mul_sum]
  --> ⊢ ∑ i ∈ range (nt (P_pa c)), ∑ j ∈ range (nt (P_pb c)), tc (P_pa c) i * prim (P_pa c) i x * (tc (P_pb c) j * prim (P_pb c) j x) = …
  simp only [sum_mul]
  --> ⊢ … = ∑ x_1 ∈ range (P_en c), ∑ x_2 ∈ range (nt (P_pa c)), ∑ x_3 ∈ range (nt (P_pb c)), ∑ x_4 ∈ range (tl (P_pa c) x_2 0 + tl (P_pb c) x_3 0 + 1), ∑ x_5 ∈ range (tl (P_pa c) x_2 1 + tl (P_pb c) x_3 1 + 1), ∑ i ∈ range (tl (P_pa c) x_2 2 + tl (P_pb c) x_3 2 + 1), (if P_hit (P_ej c x_1) (ts (P_pa c) x_2) (ts (P_pb c) x_3) x_4 x_5 i = 1 then P_term (P_pa c) (P_pb c) x_2 x_3 x_4 x_5 i else 0) * P_herm (P_ej c x_1) x
  rw [sum_comm (s := range (P_en c))]; refine sum_congr rfl fun k hk => ?_
  --> k : ℕ;  hk : k ∈ range (nt (P_pa c))  ⊢ (long)
  rw [sum_comm (s := range (P_en c))]; refine sum_congr rfl fun l hl => ?_
  --> l : ℕ;  hl : l ∈ range (nt (P_pb c))
  --> ⊢ tc (P_pa c) k * prim (P_pa c) k x * (tc (P_pb c) l * prim (P_pb c) l x) = ∑ x_1 ∈ range (P_en c), ∑ x_2 ∈ range (tl (P_pa c) k 0 + tl (P_pb c) l 0 + 1), ∑ x_3 ∈ range (tl (P_pa c) k 1 + tl (P_pb c) l 1 + 1), ∑ i ∈ range (tl (P_pa c) k 2 + tl (P_pb c) l 2 + 1), (if P_hit (P_ej c x_1) (ts (P_pa c) k) (ts (P_pb c) l) x_2 x_3 i = 1 then P_term (P_pa c) (P_pb c) k l x_2 x_3 i else 0) * P_herm (P_ej c x_1) x
  rw [mul_mul_mul_comm, prim, prim, gto_mul (add_pos_of_pos_of_nonneg (al_pos _) (al_nn _)), hermiteSum]
  simp only [mul_sum]
  rw [sum_comm (s := range (P_en c))]; refine sum_congr rfl fun t ht => ?_
  --> t : ℕ;  ht : t ∈ range (tl (P_pa c) k 0 + tl (P_pb c) l 0 + 1)  ⊢ (long)
  rw [sum_comm (s := range (P_en c))]; refine sum_congr rfl fun u hu => ?_
  --> u : ℕ;  hu : u ∈ range (tl (P_pa c) k 1 + tl (P_pb c) l 1 + 1)  ⊢ (long)
  rw [sum_comm (s := range (P_en c))]; refine sum_congr rfl fun v hv => ?_
  --> v : ℕ;  hv : v ∈ range (tl (P_pa c) k 2 + tl (P_pb c) l 2 + 1)  ⊢ (long)
  rw [← merge_one _ _ _ _ _ (fun e he => P_hit_eq he x) (h.1 c hc k (mem_range.1 hk) l (mem_range.1 hl) t (mem_range.1 ht) u (mem_range.1 hu) v (mem_range.1 hv))]
  simp only [P_term, mul_assoc]; rfl
theorem P_rho_rapid (h : IntP.Facts) {c : ℕ} (hc : c < P_nP) : Rapid (P_rho c) := by
  rw [P_rho_eq h hc]; have := P_rapid; /-> this : ∀ (j : ℕ), Rapid (P_herm j)  ⊢ Rapid fun x => ∑ e ∈ range (P_en c), P_ec c e * P_herm (P_ej c e) x -/ fun_prop
theorem P_G0_eq (h : IntP.Facts) {b c : ℕ} (hb : b < P_nP) (hc : c < P_nP) : P_G0 b c = inter KU (P_rho b) (P_rho c) := by
  rw [P_rho_eq h hb, P_rho_eq h hc, inter, interaction_sum_sum radU.w _ _ _ _ (fun _ _ => P_rapid _) (fun _ _ => P_rapid _)]
  --> ⊢ P_G0 b c = ∑ i ∈ range (P_en b), P_ec b i * ∑ j ∈ range (P_en c), P_ec c j * ∫ (x : Space) (y : Space), P_herm (P_ej b i) x * P_herm (P_ej c j) y * KU (x - y)
  simp only [P_G0, P_R_eq, inter]
theorem P_G1_eq (b c : ℕ) : P_G1 b c = P_G0 b c := by
  simp only [P_G1]; split_ifs with e
  --> e : P_vc (P_hv c) = c  ⊢ ∑ e ∈ range (P_en b), P_ec b e * P_HT (P_hv c) (P_ej b e) = P_G0 b c
  · simp only [P_HT, e, P_G0]
  --> e : ¬P_vc (P_hv c) = c  ⊢ P_G0 b c = P_G0 b c
  · rfl
theorem P_G2_eq (h : IntP.Facts) {b c : ℕ} (hb : b < P_nP) (hc : c < P_nP) : P_G2 b c = inter KU (P_rho b) (P_rho c) := by
  simp only [P_G2, P_G1_eq]; split_ifs
  --> h✝ : P_en b ≤ P_en c  ⊢ P_G0 b c = inter KU (P_rho b) (P_rho c)
  · exact P_G0_eq h hb hc
  --> h✝ : ¬P_en b ≤ P_en c  ⊢ P_G0 c b = inter KU (P_rho b) (P_rho c)
  · rw [P_G0_eq h hc hb]; /-> ⊢ inter KU (P_rho c) (P_rho b) = inter KU (P_rho b) (P_rho c) -/ exact inter_comm radU (P_rho_rapid h hc) (P_rho_rapid h hb)
theorem P_G_or (i j : ℕ) : P_G i j = P_G2 i j ∨ P_G i j = P_G2 j i := fold_or P_nP P_GH P_G2 P_GT (fun _ _ => rfl) i j
theorem P_G_eq (h : IntP.Facts) {b c : ℕ} (hb : b < P_nP) (hc : c < P_nP) : P_G b c = inter KU (P_rho b) (P_rho c) := by
  rcases P_G_or b c with e | e
  --> e : P_G b c = P_G2 b c
  · rw [e, P_G2_eq h hb hc]
  --> e : P_G b c = P_G2 c b
  · rw [e, P_G2_eq h hc hb]; exact inter_comm radU (P_rho_rapid h hc) (P_rho_rapid h hb)
end W
end
end

-- Module Two
def Two.Facts : Prop :=
  (∀ «a» : ℕ, «a» < Numerics.«nM» → (∀ «b» : ℕ, «b» < («a» + (1 : ℕ)) → (((Numerics.«pix» «a» «b») < Numerics.«P_nP») ∧ (((Numerics.«P_pa» (Numerics.«pix» «a» «b»)) = «a») ∧ ((Numerics.«P_pb» (Numerics.«pix» «a» «b»)) = «b»))))) ∧
  True
section
noncomputable section
namespace W
open QM Real Finset MeasureTheory Numerics
theorem SMa_or (i j : ℕ) : SMa i j = SM0 i j ∨ SMa i j = SM0 j i := fold_or P_nP SMaH SM0 SMaT (fun _ _ => rfl) i j
theorem SMb_or (i j : ℕ) : SMb i j = SM1 i j ∨ SMb i j = SM1 j i := fold_or P_nP SMbH SM1 SMbT (fun _ _ => rfl) i j

theorem dl_eq (a b) : dl a b = if a = b then 1 else 0 := by simp [dl]
theorem oc_eq (j P) : oc j P = if P / nM = j % 2 ∧ (j < 2 ∨ P % nM < m1) then 1 else 0 := by simp [oc]
theorem sig_sq (c) : sig c * sig c = 1 := by unfold sig; split_ifs <;> norm_num
def R2 : Submodule ℝ (Config 2 → ℝ) where
  carrier := {f | Rapid f}
  add_mem' := Rapid.add
  zero_mem' := Rapid.zero
  smul_mem' c _ h := Rapid.const_mul h c
theorem rp (f : R2) : Rapid f.1 := f.2
theorem rt (f : TV) : Rapid f.1 := Trial.rapid f.2
def ten0 (f g : TV) : R2 := ⟨fun y => f.1 (y 0) * g.1 (y 1), Rapid.pair (rt f) (rt g)⟩
def ten : TV →ₗ[ℝ] TV →ₗ[ℝ] R2 := LinearMap.mk₂ ℝ ten0 (fun _ _ _ => by ext; simp [ten0, add_mul]) (fun _ _ _ => by ext; /-> x✝ : Config 2  ⊢ ↑(ten0 (x✝³ • x✝²) x✝¹) x✝ = ↑(x✝³ • ten0 x✝² x✝¹) x✝ -/ simp [ten0, mul_assoc])
  (fun _ _ _ => by ext; simp [ten0, mul_add]) (fun _ _ _ => by ext; /-> x✝ : Config 2  ⊢ ↑(ten0 x✝² (x✝³ • x✝¹)) x✝ = ↑(x✝³ • ten0 x✝² x✝¹) x✝ -/ simp [ten0, mul_left_comm])
theorem ten_ap (f g y) : (ten f g).1 y = f.1 (y 0) * g.1 (y 1) := rfl
theorem slow_KU : Slow fun y : Config 2 => KU (y 0 - y 1) :=
  Slow.of_bounded (Continuous.measurable (by fun_prop)) (∑ i ∈ range nUg, |uc i|) fun y => (abs_sum_le_sum_abs _ _).trans (sum_le_sum fun i _ => by
    --> ⊢ |uc i * rexp (-|ug i| * ‖y 0 - y 1‖ ^ 2)| ≤ |uc i|
    rw [abs_mul, abs_exp]; refine mul_le_of_le_one_right (abs_nonneg _) (exp_le_one_iff.2 ?_); rw [neg_mul, neg_nonpos]; /-> ⊢ 0 ≤ |ug i| * ‖y 0 - y 1‖ ^ 2 -/ positivity)
theorem integral_two_particles {u : Config 2 → ℝ} (hu : Integrable u) :
    ∫ x, u x = ∫ y, ∫ z, u ![y, z] ∧ ∫ x, u x = ∫ z, ∫ y, u ![y, z] := …  -- left out, as it's much like another proof
theorem iB (F G : R2) : Integrable fun y : Config 2 => KU (y 0 - y 1) * (F.1 y * G.1 y) := (((rp F).mul_slow (rp G).slow).slow_mul slow_KU).integrable
def B0 (F G : R2) : ℝ := (∫ y : Config 2, KU (y 0 - y 1) * (F.1 y * G.1 y)) / 2
theorem B0_c (F G) : B0 F G = B0 G F := by simp only [B0, mul_comm (F.1 _)]
theorem B0_a (F G H) : B0 (F + G) H = B0 F H + B0 G H := by
  unfold B0; rw [← add_div, ← integral_add (iB _ _) (iB _ _)]; /-> ⊢ (∫ (y : Config 2), KU (y 0 - y 1) * (↑(F + G) y * ↑H y)) / 2 = (∫ (a : Config 2), KU (a 0 - a 1) * (↑F a * ↑H a) + KU (a 0 - a 1) * (↑G a * ↑H a)) / 2 -/ simp [add_mul, mul_add]
theorem B0_m (c : ℝ) (F G) : B0 (c • F) G = c • B0 F G := by
  unfold B0; rw [smul_eq_mul, ← mul_div_assoc, ← integral_const_mul]; congr 2; ext y; simp; /-> y : Config 2  ⊢ KU (y 0 - y 1) * (c * ↑F y * ↑G y) = c * (KU (y 0 - y 1) * (↑F y * ↑G y)) -/ ring
def B2 : R2 →ₗ[ℝ] R2 →ₗ[ℝ] ℝ := LinearMap.mk₂ ℝ B0 B0_a B0_m (fun F _ _ => by simp only [B0_c F, B0_a]) (fun _ F _ => by simp only [B0_c F, B0_m])
theorem B2_c (F G) : B2 F G = B2 G F := B0_c F G
theorem B2_def (F G) : B2 F G = (∫ y : Config 2, KU (y 0 - y 1) * (F.1 y * G.1 y)) / 2 := rfl
def eri (f g h k : TV) : ℝ := inter KU (fun x => f.1 x * g.1 x) fun x => h.1 x * k.1 x
theorem eri_l (f g h k) : eri f g h k = eri g f h k := by simp only [eri, mul_comm (f.1 _)]
theorem eri_c (f g h k) : eri f g h k = eri h k f g := inter_comm radU ((rt f).mul_slow (rt g).slow) ((rt h).mul_slow (rt k).slow)
theorem eri_r (f g h k) : eri f g h k = eri f g k h := by rw [eri_c, eri_l, eri_c]
theorem B2_ten (f g h k) : B2 (ten f h) (ten g k) = eri f g h k / 2 := by
  rw [B2_def, (integral_two_particles (iB _ _)).1, eri, inter]; congr 2; ext x; congr 1; ext y; simp [ten_ap]; /-> x y : Space  ⊢ KU (x - y) * (↑f x * ↑h y * (↑g x * ↑k y)) = ↑f x * ↑g x * (↑h y * ↑k y) * KU (x - y) -/ ring
theorem e1 {F c : ℕ → ℝ} {g h k} (H : ∀ a ∈ range nM, F a = eri (AO a) g h k) : ∑ a ∈ range nM, c a * F a = eri (cmb nM c AO) g h k := by
  have e (f) : eri f g h k = 2 * B2 (ten f h) (ten g k) := by rw [B2_ten]; /-> ⊢ eri f g h k = 2 * (eri f g h k / 2) -/ ring
  rw [e]; simp only [cmb, map_sum, map_smul, LinearMap.sum_apply, LinearMap.smul_apply, smul_eq_mul, mul_sum]
  --> ⊢ ∑ a ∈ range nM, c a * F a = ∑ i ∈ range nM, 2 * (c i * (B2 ((ten (AO i)) h)) ((ten g) k))
  exact sum_congr rfl fun a ha => by rw [H a ha, e]; /-> a : ℕ;  ha : a ∈ range nM  ⊢ c a * (2 * (B2 ((ten (AO a)) h)) ((ten g) k)) = 2 * (c a * (B2 ((ten (AO a)) h)) ((ten g) k)) -/ ring
theorem e2 {F c : ℕ → ℝ} {g h k} (H : ∀ a ∈ range nM, F a = eri g (AO a) h k) : ∑ a ∈ range nM, c a * F a = eri g (cmb nM c AO) h k :=
  (e1 fun a ha => (H a ha).trans (eri_l ..)).trans (eri_l ..)
theorem e3 {F c : ℕ → ℝ} {g h k} (H : ∀ a ∈ range nM, F a = eri g h (AO a) k) : ∑ a ∈ range nM, c a * F a = eri g h (cmb nM c AO) k :=
  (e1 fun a ha => (H a ha).trans (eri_c ..)).trans (eri_c ..)
theorem e4 {F c : ℕ → ℝ} {g h k} (H : ∀ a ∈ range nM, F a = eri g h k (AO a)) : ∑ a ∈ range nM, c a * F a = eri g h k (cmb nM c AO) :=
  (e2 fun a ha => (H a ha).trans (eri_c ..)).trans (eri_c ..)
def sy (c : ℕ) : TV →ₗ[ℝ] TV →ₗ[ℝ] R2 := LinearMap.mk₂ ℝ (fun f g => ten f g + sig c • ten g f)
  (fun _ _ _ => by simp only [map_add, LinearMap.add_apply]; module) (fun _ _ _ => by simp only [map_smul, LinearMap.smul_apply]; /-> ⊢ x✝² • (ten x✝¹) x✝ + sig c • x✝² • (ten x✝) x✝¹ = x✝² • ((ten x✝¹) x✝ + sig c • (ten x✝) x✝¹) -/ module)
  (fun _ _ _ => by simp only [map_add, LinearMap.add_apply]; module) (fun _ _ _ => by simp only [map_smul, LinearMap.smul_apply]; module)
theorem sy_def (c f g) : sy c f g = ten f g + sig c • ten g f := rfl
theorem sy_c (c f g) : sy c f g = sig c • sy c g f := by rw [sy_def, sy_def, smul_add, smul_smul, sig_sq, one_smul, add_comm]
theorem B2_sy' (c e f g h k) : B2 (sy c f g) (sy e h k) = ((1 + sig c * sig e) * eri f h g k + (sig c + sig e) * eri f k g h) / 2 := by
  simp only [sy_def, map_add, map_smul, LinearMap.add_apply, LinearMap.smul_apply, smul_eq_mul, B2_ten]; rw [eri_c g h, eri_c g k]; /-> ⊢ eri f h g k / 2 + sig c * (eri f k g h / 2) + sig e * (eri f k g h / 2 + sig c * (eri f h g k / 2)) = … -/ ring
theorem B2_sy (c f g h k) : B2 (sy c f g) (sy c h k) = eri f h g k + sig c * eri f k g h := by rw [B2_sy', sig_sq]; /-> ⊢ ((1 + 1) * eri f h g k + (sig c + sig c) * eri f k g h) / 2 = eri f h g k + sig c * eri f k g h -/ ring
def cls (c : ℕ) : Submodule ℝ R2 := Submodule.span ℝ {F | ∃ f g, F = sy c f g}
theorem sy_mem (c f g) : sy c f g ∈ cls c := Submodule.subset_span ⟨f, g, rfl⟩
theorem cls_o {F G} (hF : F ∈ cls 0) (hG : G ∈ cls 1) : B2 F G = 0 := by
  refine (Submodule.span_le (p := LinearMap.ker (B2 F))).2 ?_ hG
  --> ⊢ {F | ∃ f g, F = ((sy 1) f) g} ⊆ ↑(B2 F).ker
  rintro _ ⟨f, g, rfl⟩; refine (B2_c _ _).trans ((Submodule.span_le (p := LinearMap.ker (B2 (sy 1 f g)))).2 ?_ hF)
  --> f g : ↥TV  ⊢ {F | ∃ f g, F = ((sy 0) f) g} ⊆ ↑(B2 (((sy 1) f) g)).ker
  rintro _ ⟨h, k, rfl⟩; /-> h k : ↥TV  ⊢ ((sy 0) h) k ∈ ↑(B2 (((sy 1) f) g)).ker -/ exact (B2_sy' ..).trans (by simp [sig])
def cm2 (n : ℕ) (c : ℕ → ℝ) (u : ℕ → R2) : R2 := ∑ i ∈ range n, c i • u i
theorem cm2_mem {n c u e} (h : ∀ i, u i ∈ cls e) : cm2 n c u ∈ cls e := Submodule.sum_mem _ fun i _ => Submodule.smul_mem _ _ (h i)
theorem cm2_m (l : R2 →ₗ[ℝ] ℝ) (n c u) : l (cm2 n c u) = ∑ i ∈ range n, c i * l (u i) := by simp [cm2]
theorem cm2_l (n c u G) : B2 (cm2 n c u) G = ∑ i ∈ range n, c i * B2 (u i) G := by simp only [B2_c _ G, cm2_m]
def DV (φ : ℕ → TV) (c : ℕ) (D : ℕ → ℕ → ℝ) : R2 := ∑ p ∈ range nM, cm2 nM (D p) fun q => sy c (φ p) (φ q)
theorem DV_m (l : R2 →ₗ[ℝ] ℝ) (φ c D) : l (DV φ c D) = ∑ p ∈ range nM, ∑ q ∈ range nM, D p q * l (sy c (φ p) (φ q)) := by simp only [DV, map_sum, cm2_m]
theorem sy_l (l : R2 →ₗ[ℝ] ℝ) (c u g) : l (sy c (cmb nM u AO) g) = ∑ a ∈ range nM, u a * l (sy c (AO a) g) := by
  simp only [cmb, map_sum, map_smul, LinearMap.sum_apply, LinearMap.smul_apply, smul_eq_mul]
theorem sy_r (l : R2 →ₗ[ℝ] ℝ) (c u g) : l (sy c g (cmb nM u AO)) = ∑ a ∈ range nM, u a * l (sy c g (AO a)) := by
  simp only [cmb, map_sum, map_smul, smul_eq_mul]
theorem DV_ao (l : R2 →ₗ[ℝ] ℝ) (U D : ℕ → ℕ → ℝ) (c) : l (DV (fun p => cmb nM (U p) AO) c D) =
    ∑ a ∈ range nM, ∑ b ∈ range nM, (∑ p ∈ range nM, U p a * ∑ q ∈ range nM, D p q * U q b) * l (sy c (AO a) (AO b)) := by
  simp only [DV_m, sy_l]; simp only [sy_r, mul_sum, sum_mul]; rw [sw22]
  --> ⊢ ∑ k ∈ range nM, ∑ l_1 ∈ range nM, ∑ i ∈ range nM, ∑ j ∈ range nM, D i j * (U i k * (U j l_1 * l (((sy c) (AO k)) (AO l_1)))) = ∑ x ∈ range nM, ∑ x_1 ∈ range nM, ∑ x_2 ∈ range nM, ∑ i ∈ range nM, U x_2 x * (D x_2 i * U i x_1) * l (((sy c) (AO x)) (AO x_1))
  iterate 4 refine sum_congr rfl fun _ _ => ?_
  --> x✝⁶ : x✝⁷ ∈ range nM;  x✝⁴ : x✝⁵ ∈ range nM;  x✝² : x✝³ ∈ range nM;  x✝ : x✝¹ ∈ range nM
  --> ⊢ D x✝³ x✝¹ * (U x✝³ x✝⁷ * (U x✝¹ x✝⁵ * l (((sy c) (AO x✝⁷)) (AO x✝⁵)))) = U x✝³ x✝⁷ * (D x✝³ x✝¹ * U x✝¹ x✝⁵) * l (((sy c) (AO x✝⁷)) (AO x✝⁵))
  ring
theorem sum_low (n : ℕ) (s : ℝ) (D Y : ℕ → ℕ → ℝ) (h : ∀ a b, Y a b = s * Y b a) :
    ∑ a ∈ range n, ∑ b ∈ range n, D a b * Y a b = ∑ a ∈ range n, ∑ b ∈ range (a + 1), (if b < a then D a b + s * D b a else D a b) * Y a b := by
  induction n with
  --> ⊢ ∑ a ∈ range 0, ∑ b ∈ range 0, D a b * Y a b = ∑ a ∈ range 0, …
  | zero => simp
  | succ n ih =>
    --> ih : ∑ a ∈ range n, ∑ b ∈ range n, D a b * Y a b = ∑ a ∈ range n, ∑ b ∈ range (a + 1), (if b < a then D a b + s * D b a else D a b) * Y a b
    --> ⊢ ∑ a ∈ range (n + 1), ∑ b ∈ range (n + 1), D a b * Y a b = ∑ a ∈ range (n + 1), …
    rw [sum_range_succ (fun a => ∑ b ∈ range (a + 1), _), ← ih]; simp only [sum_range_succ, sum_add_distrib, lt_irrefl, if_false]
    --> ⊢ ∑ x ∈ range n, ∑ b ∈ range n, D x b * Y x b + ∑ b ∈ range n, D n b * Y n b + (∑ x ∈ range n, D x n * Y x n + D n n * Y n n) = ∑ x ∈ range n, ∑ b ∈ range n, D x b * Y x b + (∑ b ∈ range n, (if b < n then D n b + s * D b n else D n b) * Y n b + D n n * Y n n)
    have : ∑ b ∈ range n, (if b < n then D n b + s * D b n else D n b) * Y n b = ∑ b ∈ range n, (D n b * Y n b + D b n * Y b n) :=
      sum_congr rfl fun b hb => by rw [if_pos (mem_range.1 hb), h b n]; /-> b : ℕ;  hb : b ∈ range n  ⊢ (D n b + s * D b n) * Y n b = D n b * Y n b + D b n * (s * Y n b) -/ ring
    rw [this, sum_add_distrib]; /-> ⊢ … = … + (∑ x ∈ range n, D n x * Y n x + ∑ x ∈ range n, D x n * Y x n + D n n * Y n n) -/ ring
theorem pix_c (a b) : pix a b = pix b a := by
  unfold pix; split_ifs <;> first | rfl | omega | (obtain rfl : a = b := (by omega); rfl)
section
variable (hP : IntP.Facts) (h : Two.Facts)
include hP h
theorem GG_eq {a b c d} (ha : a ∈ range nM) (hb : b ∈ range nM) (hc : c ∈ range nM) (hd : d ∈ range nM) :
    P_G (pix a b) (pix c d) = eri (AO a) (AO b) (AO c) (AO d) := by
  have k {a b} (ha : a ∈ range nM) (hb : b ∈ range nM) : pix a b < P_nP ∧ P_rho (pix a b) = fun x => ao a x * ao b x := by
    rcases le_total b a with l | l
    --> l : b ≤ a
    · obtain ⟨x, y, z⟩ := h.1 a (mem_range.1 ha) b (by omega); /-> x : pix a b < P_nP;  y : P_pa (pix a b) = a;  z : P_pb (pix a b) = b -/ exact ⟨x, by ext; /-> x✝ : Space  ⊢ P_rho (pix a b) x✝ = ao a x✝ * ao b x✝ -/ rw [P_rho, y, z]⟩
    --> l : a ≤ b
    · obtain ⟨x, y, z⟩ := h.1 b (mem_range.1 hb) a (by omega); rw [pix_c]; /-> x : pix b a < P_nP;  y : P_pa (pix b a) = b;  z : P_pb (pix b a) = a  ⊢ pix b a < P_nP ∧ P_rho (pix b a) = fun x => ao a x * ao b x -/ exact ⟨x, by ext; /-> x✝ : Space  ⊢ P_rho (pix b a) x✝ = ao a x✝ * ao b x✝ -/ rw [P_rho, y, z, mul_comm]⟩
  rw [P_G_eq hP (k ha hb).1 (k hc hd).1, (k ha hb).2, (k hc hd).2]; /-> ⊢ (inter KU (fun x => ao a x * ao b x) fun x => ao c x * ao d x) = eri (AO a) (AO b) (AO c) (AO d) -/ rfl
theorem SM_eq (e) {a b c d} (ha : a ∈ range nM) (hb : b ≤ a) (hc : c ∈ range nM) (hd : d ≤ c) :
    (if e = 0 then SMa (pix a b) (pix c d) else SMb (pix a b) (pix c d)) = B2 (sy e (AO a) (AO b)) (sy e (AO c) (AO d)) := by
  have k {a b c d} (ha : a ∈ range nM) (hb : b ≤ a) (hc : c ∈ range nM) (hd : d ≤ c) : SMx e (pix a b) (pix c d) = B2 (sy e (AO a) (AO b)) (sy e (AO c) (AO d)) := by
    obtain ⟨-, x, y⟩ := h.1 a (mem_range.1 ha) b (by omega); obtain ⟨-, z, w⟩ := h.1 c (mem_range.1 hc) d (by omega)
    --> x : P_pa (pix a b) = a;  y : P_pb (pix a b) = b;  z : P_pa (pix c d) = c;  w : P_pb (pix c d) = d
    have hb := mem_range.2 (hb.trans_lt (mem_range.1 ha)); have hd := mem_range.2 (hd.trans_lt (mem_range.1 hc))
    --> hb : b ∈ range nM;  hd : d ∈ range nM
    rw [SMx, x, y, z, w, B2_sy, GG, GG, GG_eq hP h ha hc hb hd, GG_eq hP h ha hd hb hc]
  have k1 := k ha hb hc hd; have k2 := (k hc hd ha hb).trans (B2_c _ _)
  --> k1 : SMx e (pix a b) (pix c d) = (B2 (((sy e) (AO a)) (AO b))) (((sy e) (AO c)) (AO d))
  --> k2 : SMx e (pix c d) (pix a b) = (B2 (((sy e) (AO a)) (AO b))) (((sy e) (AO c)) (AO d))
  split_ifs with z
  --> z : e = 0  ⊢ SMa (pix a b) (pix c d) = (B2 (((sy e) (AO a)) (AO b))) (((sy e) (AO c)) (AO d))
  · subst z; rcases SMa_or (pix a b) (pix c d) with x | x; exacts [x.trans k1, x.trans k2]
  --> z : ¬e = 0  ⊢ SMb (pix a b) (pix c d) = (B2 (((sy e) (AO a)) (AO b))) (((sy e) (AO c)) (AO d))
  · have : SMx e = SMx 1 := by ext; /-> ⊢ SMx e x✝¹ x✝ = SMx 1 x✝¹ x✝ -/ simp [SMx, sig, z]
    rw [this] at k1 k2; rcases SMb_or (pix a b) (pix c d) with x | x; /-> k1 : SMx 1 (pix a b) (pix c d) = (B2 (((sy e) (AO a)) (AO b))) (((sy e) (AO c)) (AO d));  k2 : SMx 1 (pix c d) (pix a b) = (B2 (((sy e) (AO a)) (AO b))) (((sy e) (AO c)) (AO d));  x : SMb (pix a b) (pix c d) = SM1 (pix a b) (pix c d) -/ exacts [x.trans k1, x.trans k2]
end
section
variable {u : Config 2 → ℝ} (hu : Test u)
include hu in theorem iL (F : R2) : Integrable fun y => F.1 y * u y := ((rp F).mul_slow hu.trial.rapid.slow).integrable
def ell : R2 →ₗ[ℝ] ℝ where
  toFun F := ∫ y, F.1 y * u y
  map_add' F G := by rw [← integral_add (iL hu _) (iL hu _)]; /-> ⊢ ∫ (y : Config 2), ↑(F + G) y * u y = ∫ (a : Config 2), ↑F a * u a + ↑G a * u a -/ simp [add_mul]
  map_smul' c F := by simp [mul_assoc, integral_const_mul]
theorem ell_def (F) : ell hu F = ∫ y, F.1 y * u y := rfl
theorem ell_anti (p : Pauli 2 u) (f g) : ell hu (ten f g) = -ell hu (ten g f) := by
  rw [ell_def, ell_def, (integral_two_particles (iL hu _)).1, (integral_two_particles (iL hu _)).2]; simp only [← integral_neg]
  --> ⊢ ∫ (y : Space) (z : Space), ↑((ten f) g) ![y, z] * u ![y, z] = ∫ (a : Space) (a_1 : Space), -(↑((ten g) f) ![a_1, a] * u ![a_1, a])
  congr 1; ext y; congr 1; ext z
  --> y z : Space  ⊢ ↑((ten f) g) ![y, z] * u ![y, z] = -(↑((ten g) f) ![z, y] * u ![z, y])
  have := p 0 1 (by decide) (by decide) ![y, z]
  --> this : u (![y, z] ∘ ⇑(Equiv.swap 0 1)) = -u ![y, z]
  rw [show ![y, z] ∘ Equiv.swap (0 : Fin 2) 1 = ![z, y] from funext fun i => by fin_cases i <;> simp] at this
  --> this : u ![z, y] = -u ![y, z]
  simp [ten_ap, this, mul_comm]
theorem var2 (h : Pw.Facts) (G : R2) : 2 * (ell hu G - B2 G G) ≤ ∫ y, 1 / KU (y 0 - y 1) * u y ^ 2 := by
  have := integral_mono (((iL hu G).const_mul 2).sub (iB G G)) ((hu.trial.rapid.pow 2).slow_mul (slow_iKU h 0 1)).integrable fun y => by
    --> y : Config 2
    --> ⊢ ((fun x => 2 * (↑G x * u x)) - fun y => KU (y 0 - y 1) * (↑G y * ↑G y)) y ≤ 1 / KU (y 0 - y 1) * u y ^ 2
    have k := KU_pos h (y 0 - y 1); simp only [Pi.sub_apply]; rw [one_div, le_inv_mul_iff₀ k]; /-> k : 0 < KU (y 0 - y 1)  ⊢ KU (y 0 - y 1) * (2 * (↑G y * u y) - KU (y 0 - y 1) * (↑G y * ↑G y)) ≤ u y ^ 2 -/ nlinarith [sq_nonneg (u y - KU (y 0 - y 1) * G.1 y)]
  --> this : ∫ (x : Config 2), ((fun x => 2 * (↑G x * u x)) - fun y => KU (y 0 - y 1) * (↑G y * ↑G y)) x ≤ ∫ (x : Config 2), 1 / KU (x 0 - x 1) * u x ^ 2
  simp only [Pi.sub_apply] at this; rw [integral_sub ((iL hu G).const_mul 2) (iB G G), integral_const_mul] at this
  --> this : (2 * ∫ (a : Config 2), ↑G a * u a) - ∫ (a : Config 2), KU (a 0 - a 1) * (↑G a * ↑G a) ≤ …
  rw [ell_def, B2_def]; /-> ⊢ 2 * ((∫ (y : Config 2), ↑G y * u y) - (∫ (y : Config 2), KU (y 0 - y 1) * (↑G y * ↑G y)) / 2) ≤ … -/ linarith
theorem block (h : Pw.Facts) (n mu k : ℕ) (x : ℕ → ℝ) (s : ℕ → ℕ → ℝ) (V Y : ℕ → ℕ → R2) (hV : ∀ c a, V c a ∈ cls c) (hY : ∀ c a, Y c a ∈ cls c) :
    ∑ c ∈ range (ncl k), 2 * (∑ a ∈ range n, x a * s c a * ell hu (V c a) + ∑ a ∈ range n, (if a < mu then x a else 0) * ell hu (Y c a) -
      quad n (fun a b => s c a * s c b * B2 (V c a) (V c b) + if a < mu then 2 * s c b * B2 (Y c a) (V c b) + (if b < mu then B2 (Y c a) (Y c b) else 0) else 0) x) ≤
    ∫ y, 1 / KU (y 0 - y 1) * u y ^ 2 := by
  obtain ⟨G, dG⟩ : ∃ G : ℕ → R2, ∀ c, G c = cm2 n (fun a => x a * s c a) (V c) + cm2 n (fun a => if a < mu then x a else 0) (Y c) := ⟨_, fun _ => rfl⟩
  have m (c) : G c ∈ cls c := dG c ▸ Submodule.add_mem _ (cm2_mem (hV c)) (cm2_mem (hY c))
  have : ∑ c ∈ range (ncl k), 2 * (ell hu (G c) - B2 (G c) (G c)) ≤ ∫ y, 1 / KU (y 0 - y 1) * u y ^ 2 := by
    unfold ncl; split_ifs
    --> h✝ : k = 1
    --> ⊢ ∑ x ∈ range 2, 2 * ((ell hu) (G x) - (B2 (G x)) (G x)) ≤ ∫ (y : Config 2), 1 / KU (y 0 - y 1) * u y ^ 2
    · have v := var2 hu h (G 0 + G 1); simp only [map_add, LinearMap.add_apply, B2_c (G 1) (G 0), cls_o (m 0) (m 1)] at v
      --> v : 2 * ((ell hu) (G 0) + (ell hu) (G 1) - ((B2 (G 0)) (G 0) + 0 + (0 + (B2 (G 1)) (G 1)))) ≤ ∫ (y : Config 2), 1 / KU (y 0 - y 1) * u y ^ 2
      simp only [sum_range_succ, sum_range_zero]; /-> ⊢ 0 + 2 * ((ell hu) (G 0) - (B2 (G 0)) (G 0)) + 2 * ((ell hu) (G 1) - (B2 (G 1)) (G 1)) ≤ … -/ linarith
    --> h✝ : ¬k = 1
    --> ⊢ ∑ x ∈ range 1, 2 * ((ell hu) (G x) - (B2 (G x)) (G x)) ≤ ∫ (y : Config 2), 1 / KU (y 0 - y 1) * u y ^ 2
    · rw [sum_range_one]; /-> ⊢ 2 * ((ell hu) (G 0) - (B2 (G 0)) (G 0)) ≤ ∫ (y : Config 2), 1 / KU (y 0 - y 1) * u y ^ 2 -/ exact var2 hu h _
  refine le_trans (sum_congr rfl fun c _ => ?_).le this
  --> c : ℕ;  x✝ : c ∈ range (ncl k)  ⊢ … = 2 * ((ell hu) (G c) - (B2 (G c)) (G c))
  have e (A B : R2) : B2 (A + B) (A + B) = B2 A A + 2 * B2 B A + B2 B B := by simp only [map_add, LinearMap.add_apply, B2_c A B]; /-> ⊢ (B2 A) A + (B2 B) A + ((B2 B) A + (B2 B) B) = (B2 A) A + 2 * (B2 B) A + (B2 B) B -/ ring
  rw [dG, e, map_add, cm2_m (ell hu), cm2_m (ell hu)]; congr 2
  --> ⊢ … = (B2 (cm2 n (fun a => x a * s c a) (V c))) (cm2 n (fun a => x a * s c a) (V c)) + 2 * (B2 (cm2 n (fun a => if a < mu then x a else 0) (Y c))) (cm2 n (fun a => x a * s c a) (V c)) + (B2 (cm2 n (fun a => if a < mu then x a else 0) (Y c))) (cm2 n (fun a => if a < mu then x a else 0) (Y c))
  simp only [cm2_l]; simp only [cm2_m, quad, mul_sum, ← sum_add_distrib]
  exact sum_congr rfl fun a _ => sum_congr rfl fun b _ => by split_ifs <;> ring
end
theorem lift2 (h : Pw.Facts) {up : ℕ} {ψ : Config 7 → ℝ} (hP : Pauli up ψ) (hψ : Test ψ) (s t n mu : ℕ) (φ : ℕ → TV) (p q : ℕ → ℕ) (l : ℝ) (Z : ℕ → ℕ → ℝ) (T : ℕ → ℕ → ℕ → ℝ)
    (H : ∀ u (hu : Test u), (s = t → Pauli 2 u) → l * (quad n Z (fun a => ell hu (ten (φ (p a)) (φ (q a)))) +
      ∑ a ∈ range mu, ell hu (ten (φ (p a)) (φ (q a))) * ∑ x ∈ range nM, ∑ y ∈ range nM, T a x y * ell hu (ten (φ x) (φ y))) ≤ ∫ y, 1 / KU (y 0 - y 1) * u y ^ 2) :
    l * (∑ a ∈ range n, ∑ b ∈ range n, Z a b * spinRdm₂ up ψ s t (φ (p a)).1 (φ (q a)).1 (φ (p b)).1 (φ (q b)).1 +
      ∑ a ∈ range mu, ∑ x ∈ range nM, ∑ y ∈ range nM, T a x y * spinRdm₂ up ψ s t (φ (p a)).1 (φ (q a)).1 (φ x).1 (φ y).1) ≤ E2 up ψ s t := by
  have L := lift_pairs (I := (range n).disjSum ((range mu).disjSum (range nM ×ˢ range nM)))
    (M := Sum.elim (fun a => Sum.elim (fun b => l * Z a b) fun _ => 0) (Sum.elim (fun a => Sum.elim (fun _ => 0) (Sum.elim (fun _ => 0) fun x => l * T a x.1 x.2)) fun _ _ => 0))
    (f := fun a => (φ (Sum.elim p (Sum.elim p Prod.fst) a)).1) (g := fun a => (φ (Sum.elim q (Sum.elim q Prod.snd) a)).1) s t hP hψ (slow_iKU h 0 1).weight (fun _ _ => ⟨rt _, rt _⟩)
  simp only [sum_disjSum, Sum.elim_inl, Sum.elim_inr, zero_mul, sum_const_zero, add_zero, zero_add, sum_product] at L
  refine le_trans (le_of_eq ?_) (L fun u hu pu => le_trans (le_of_eq ?_) (H u hu pu))
  --> ⊢ … = ∑ x ∈ range n, ∑ x_1 ∈ range n, l * Z x x_1 * spinRdm₂ up ψ s t ↑(φ (p x)) ↑(φ (q x)) ↑(φ (p x_1)) ↑(φ (q x_1)) + ∑ x ∈ range mu, ∑ x_1 ∈ range nM, ∑ x_2 ∈ range nM, l * T x x_1 x_2 * spinRdm₂ up ψ s t ↑(φ (p x)) ↑(φ (q x)) ↑(φ x_1) ↑(φ x_2)
  · simp only [mul_add, mul_sum, mul_assoc]
  --> u : (Fin 2 → Space) → ℝ;  hu : Test u;  pu : s = t → Pauli 2 u  ⊢ (long)
  · simp only [mul_add, mul_sum, quad, ell_def, ten_ap]; congr 1
    --> ⊢ ∑ x ∈ range n, ∑ x_1 ∈ range n, l * Z x x_1 * ((∫ (y : Fin 2 → Space), ↑(φ (p x)) (y 0) * ↑(φ (q x)) (y 1) * u y) * ∫ (y : Fin 2 → Space), ↑(φ (p x_1)) (y 0) * ↑(φ (q x_1)) (y 1) * u y) = ∑ x ∈ range n, ∑ i ∈ range n, l * ((∫ (y : Config 2), ↑(φ (p x)) (y 0) * ↑(φ (q x)) (y 1) * u y) * Z x i * ∫ (y : Config 2), ↑(φ (p i)) (y 0) * ↑(φ (q i)) (y 1) * u y)
    · exact sum_congr rfl fun _ _ => sum_congr rfl fun _ _ => by ring
    --> ⊢ ∑ x ∈ range mu, ∑ x_1 ∈ range nM, ∑ x_2 ∈ range nM, l * T x x_1 x_2 * ((∫ (y : Fin 2 → Space), ↑(φ (p x)) (y 0) * ↑(φ (q x)) (y 1) * u y) * ∫ (y : Fin 2 → Space), ↑(φ x_1) (y 0) * ↑(φ x_2) (y 1) * u y) = ∑ x ∈ range mu, ∑ x_1 ∈ range nM, ∑ i ∈ range nM, l * ((∫ (y : Config 2), ↑(φ (p x)) (y 0) * ↑(φ (q x)) (y 1) * u y) * (T x x_1 i * ∫ (y : Config 2), ↑(φ x_1) (y 0) * ↑(φ i) (y 1) * u y))
    · exact sum_congr rfl fun _ _ => sum_congr rfl fun _ _ => sum_congr rfl fun _ _ => by ring
theorem lift1 (hO : IntO.Facts) (hC : IntC.Facts) (h : One.Facts) {up : ℕ} (hup : up ≤ 7) {ψ : Config 7 → ℝ} (hψ : Test ψ) (s : ℕ) (U A : ℕ → ℕ → ℝ)
    (H : psd nM fun a b => OAA a b - ∑ p ∈ range nM, U p a * ∑ q ∈ range nM, A p q * U q b) :
    ∑ p ∈ range nM, ∑ q ∈ range nM, A p q * spinRdm₁ up ψ s (cmb nM (U p) AO).1 (cmb nM (U q) AO).1 ≤ E1 up ψ s := by
  refine le_trans (by simp) (lift_spin (e := 0) (t := range nM) (M := fun p q => -A p q) (f := fun p => (cmb nM (U p) AO).1) s hup hψ weight_vf (fun _ _ => rt _) fun u hu => ?_)
  --> u : Space → ℝ;  hu : Test u
  --> ⊢ 0 * ∫ (y : Space), u y ^ 2 ≤ form₁ vf u u + ∑ a ∈ range nM, ∑ b ∈ range nM, -A a b * ((∫ (y : Space), ↑(cmb nM (U a) AO) y * u y) * ∫ (y : Space), ↑(cmb nM (U b) AO) y * u y)
  have k := (quad_le H _).trans (one_body hO hC h hu.trial)
  --> k : (quad nM (fun i j => ∑ p ∈ range nM, U p i * ∑ q ∈ range nM, A p q * U q j) fun a => ∫ (x : Space), ao a x * u x) ≤ form₁ vf u u
  have e (p) : ∫ y, (cmb nM (U p) AO).1 y * u y = ∑ a ∈ range nM, U p a * ∫ y, ao a y * u y := cmb_l (FB 16) nM (U p) AO ⟨u, hu.trial⟩
  simp only [zero_mul, neg_mul, sum_neg_distrib, ← sub_eq_add_neg, sub_nonneg, e]; refine le_trans (le_of_eq ?_) k
  --> ⊢ ∑ x ∈ range nM, ∑ x_1 ∈ range nM, A x x_1 * ((∑ a ∈ range nM, U x a * ∫ (y : Space), ao a y * u y) * ∑ a ∈ range nM, U x_1 a * ∫ (y : Space), ao a y * u y) = quad nM (fun i j => ∑ p ∈ range nM, U p i * ∑ q ∈ range nM, A p q * U q j) fun a => ∫ (x : Space), ao a x * u x
  simp only [sum_mul_sum]; simp only [quad, mul_sum, sum_mul]; rw [sw22]
  --> ⊢ ∑ k ∈ range nM, ∑ l ∈ range nM, ∑ i ∈ range nM, ∑ j ∈ range nM, A i j * ((U i k * ∫ (y : Space), ao k y * u y) * (U j l * ∫ (y : Space), ao l y * u y)) = ∑ x ∈ range nM, ∑ x_1 ∈ range nM, ∑ x_2 ∈ range nM, ∑ i ∈ range nM, (∫ (x_3 : Space), ao x x_3 * u x_3) * (U x_2 x * (A x_2 i * U i x_1)) * ∫ (x : Space), ao x_1 x * u x
  iterate 4 refine sum_congr rfl fun _ _ => ?_
  --> x✝⁶ : x✝⁷ ∈ range nM;  x✝⁴ : x✝⁵ ∈ range nM;  x✝² : x✝³ ∈ range nM;  x✝ : x✝¹ ∈ range nM
  --> ⊢ A x✝³ x✝¹ * ((U x✝³ x✝⁷ * ∫ (y : Space), ao x✝⁷ y * u y) * (U x✝¹ x✝⁵ * ∫ (y : Space), ao x✝⁵ y * u y)) = (∫ (x : Space), ao x✝⁷ x * u x) * (U x✝³ x✝⁷ * (A x✝³ x✝¹ * U x✝¹ x✝⁵)) * ∫ (x : Space), ao x✝⁵ x * u x
  ring
theorem Ev_cg {σ count} (m : SpinOrbitals σ count) {n c c' h h' Z Z'} (a : c = c') (b : ∀ P Q, h P Q = h' P Q) (d : ∀ P Q R S, Z P Q R S = Z' P Q R S) :
    Ev m n c h Z = Ev m n c' h' Z' := by simp only [Ev, a, b, d]
theorem mdv {p} (h : p < nM) (s) : (s * nM + p) / nM = s := by rw [add_comm, Nat.add_mul_div_right _ _ (by omega), Nat.div_eq_of_lt h, zero_add]
theorem mmd {p} (h : p < nM) (s) : (s * nM + p) % nM = p := by rw [add_comm, Nat.add_mul_mod_self_right, Nat.mod_eq_of_lt h]
theorem mlt {p s} (h : p < nM) (hs : s < 2) : s * nM + p < 2 * nM := by interval_cases s <;> omega
end W
end
end

-- Module LowD
def LowD.Facts : Prop :=
  (∀ «k» : ℕ, «k» < (3 : ℕ) → (∀ «a» : ℕ, «a» < (Numerics.«d_dim» «k») → (((Numerics.«d_dp» «k» «a») < Numerics.«nM») ∧ ((Numerics.«d_dq» «k» «a») < Numerics.«nM»)))) ∧
  (∀ «k» : ℕ, «k» < (3 : ℕ) → (∀ «x» : ℕ, «x» < Numerics.«nM» → (∀ «y» : ℕ, «y» < Numerics.«nM» → … (the rest restates the numerics in Lean)
section
noncomputable section
namespace W
open QM Real Finset MeasureTheory Numerics

theorem d_pk : PosKernel d_Gr := ((posKernel_rank_one fun i => if i = 0 then 0 else d_sc i).mul (pk_ragged d_blk d_len fun i k => d_L (d_lo i + k))).congr fun i j => by
  --> ⊢ (((if i = 0 then 0 else d_sc i) * if j = 0 then 0 else d_sc j) * if d_blk i = d_blk j then ∑ k ∈ range (min (d_len i) (d_len j)), d_L (d_lo i + k) * d_L (d_lo j + k) else 0) = d_Gr i j
  by_cases a : i = 0 <;> by_cases b : j = 0 <;> simp [d_Gr, d_dot, a, b]
theorem d_Gr0 (j) : d_Gr 0 j = 0 := by simp [d_Gr]
theorem d_Gr1 (j) : d_Gr j 0 = 0 := by simp [d_Gr]
theorem d_ZT_c (P Q R S) : d_ZT P Q R S = d_ZT R S P Q := by
  have e (p : Prop) [Decidable p] (s : Finset ℕ) (F : ℕ → ℝ) : (if p then ∑ i ∈ s, F i else 0) = ∑ i ∈ s, if p then F i else 0 := by split_ifs <;> simp
  simp only [d_ZT, Nat.cast_zero, Nat.cast_one, e]; rw [sw22]
  refine sum_congr rfl fun d _ => sum_congr rfl fun i _ => sum_congr rfl fun e _ => sum_congr rfl fun j _ => ?_
  --> d : ℕ;  x✝³ : d ∈ range d_nd;  i : ℕ;  x✝² : i ∈ range 2;  e : ℕ;  x✝¹ : e ∈ range d_nd;  j : ℕ
  --> x✝ : j ∈ range 2
  --> ⊢ (if d_t e j = S then if d_t d i = Q ∧ d_t e (1 - j) = d_t d (1 - i) then (if j = i then -1 else 1) * d_Gr (d_iT e P) (d_iT d R) else 0 else 0) = if d_t d i = Q then if d_t e j = S ∧ d_t d (1 - i) = d_t e (1 - j) then (if i = j then -1 else 1) * d_Gr (d_iT d R) (d_iT e P) else 0 else 0
  rw [d_pk.symm]; /-> ⊢ (if d_t e j = S then if … then (if j = i then -1 else 1) * d_Gr (d_iT d R) (d_iT e P) else 0 else 0) = … -/ split_ifs <;> first | rfl | omega
theorem d_Z_c (P Q R S) : d_Z P Q R S = d_Z R S P Q := by
  unfold d_Z; rw [d_ZT_c P, d_pk.symm (d_g 2 P Q)]; simp only [d_pk.symm (d_g _ P S), d_C, d_pk.symm (d_gc _ _ P), and_comm (a := Q % nM < d_nc)]
  by_cases z : Q = S
  --> z : Q = S  ⊢ (long)
  · subst z; rfl
  --> z : ¬Q = S  ⊢ (long)
  · rw [if_neg z, if_neg (Ne.symm z)]
theorem d_Z_0 {P Q} (h : d_S (P % nM) (Q % nM) = 0) (R S) : d_Z P Q R S = 0 := by
  obtain ⟨a, b, c⟩ : ¬P % nM < d_nc ∧ ¬Q % nM < d_nc ∧ (¬P % nM < m1 ∨ ¬Q % nM < m1) := by unfold d_S at h; split_ifs at h; /-> h✝ : ¬(P % nM < d_nc ∨ Q % nM < d_nc ∨ P % nM < m1 ∧ Q % nM < m1);  h : 0 = 0 -/ omega
  rcases c with c | c <;> simp [d_Z, sum_range_succ, d_g, d_C, d_gc, oc_eq, d_Gr0, d_Gr1, a, b, c, -not_lt]
theorem d_S_c (p q) : d_S p q = d_S q p := by unfold d_S; /-> ⊢ (if p < d_nc ∨ q < d_nc ∨ p < m1 ∧ q < m1 then 1 else 0) = if q < d_nc ∨ p < d_nc ∨ q < m1 ∧ p < m1 then 1 else 0 -/ split_ifs <;> omega
def d_φ (p : ℕ) : TV := cmb nM (d_U p) AO
def d_sy (c l : ℕ) : R2 := sy c (d_φ (d_hp l)) (d_φ (d_hq l))
def d_KV (c i : ℕ) : R2 := cm2 d_nH (d_K i c) (d_sy c)
def d_DV (c d : ℕ) : R2 := DV d_φ c (d_D d)
section
variable (h : LowD.Facts)
include h
theorem d_ex {k} (hk : k < 3) {X Y : ℕ → ℕ → ℝ} (hX : ∀ x < nM, ∀ y < nM, d_S x y = 0 → X x y = 0) (hY : k ≠ 1 → ∀ x y, Y x y = -Y y x) :
    ∑ x ∈ range nM, ∑ y ∈ range nM, X x y * Y x y = ∑ a ∈ range (d_dim k), (X (d_dp k a) (d_dq k a) - sm k * X (d_dq k a) (d_dp k a)) * Y (d_dp k a) (d_dq k a) := by
  refine expand (h.1 k hk) (fun x y => ?_) fun x hx y hy => ?_
  --> x y : ℕ  ⊢ sm k * Y x y = -(sm k * Y y x)
  · by_cases z : k = 1
    --> z : k = 1
    · simp [sm, z]
    --> z : ¬k = 1
    · rw [hY z]; /-> ⊢ sm k * -Y y x = -(sm k * Y y x) -/ ring
  --> x : ℕ;  hx : x < nM;  y : ℕ;  hy : y < nM
  --> ⊢ X x y = 0 ∨ sm k = 1 ∧ x = y ∨ ∑ a ∈ range (d_dim k), ((if d_dp k a = x ∧ d_dq k a = y then 1 else 0) + if d_dq k a = x ∧ d_dp k a = y then sm k else 0) = 1
  rcases h.2.1 k hk x hx y hy with z | z | z
  --> z : d_S x y = 0
  · exact .inl (hX x hx y hy z)
  --> z : k ≠ 1 ∧ x = y
  · exact .inr (.inl ⟨by simp [sm, z.1], z.2⟩)
  --> z : ∑ a ∈ range (d_dim k), ((if d_dp k a = x ∧ d_dq k a = y then 1 else 0) + if d_dq k a = x ∧ d_dp k a = y then if k = 1 then 0 else 1 else 0) = 1
  · refine .inr (.inr ?_); have := congrArg (Nat.cast (R := ℝ)) z; unfold sm; push_cast at this ⊢; /-> this : ∑ x_1 ∈ range (d_dim k), ((if d_dp k x_1 = x ∧ d_dq k x_1 = y then 1 else 0) + if d_dq k x_1 = x ∧ d_dp k x_1 = y then if k = 1 then 0 else 1 else 0) = 1  ⊢ ∑ x_1 ∈ range (d_dim k), ((if d_dp k x_1 = x ∧ d_dq k x_1 = y then 1 else 0) + if d_dq k x_1 = x ∧ d_dp k x_1 = y then if k = 1 then 0 else 1 else 0) = 1 -/ exact this
theorem d_red {X Y : ℕ → ℕ → ℝ} (hX : ∀ P Q, d_S (P % nM) (Q % nM) = 0 → X P Q = 0) (hY : ∀ x y, Y x y = -Y y x) :
    ∑ P ∈ range (2 * nM), ∑ Q ∈ range (2 * nM), X P Q * Y P Q = ∑ k ∈ range 3, ∑ a ∈ range (d_dim k), (X (d_P k a) (d_Q k a) - X (d_Q k a) (d_P k a)) * Y (d_P k a) (d_Q k a) := by
  rw [blocks nM X Y hY]; refine sum_congr rfl fun k hk => ?_; rw [mem_range] at hk
  --> k : ℕ;  hk : k < 3
  --> ⊢ ∑ p ∈ range nM, ∑ q ∈ range nM, (X (k / 2 * nM + p) ((k + 1) / 2 * nM + q) - if k = 1 then X ((k + 1) / 2 * nM + q) (k / 2 * nM + p) else 0) * Y (k / 2 * nM + p) ((k + 1) / 2 * nM + q) = …
  have e (z : k ≠ 1) : (k + 1) / 2 = k / 2 := by omega
  rw [d_ex h hk (Y := fun p q => Y (k / 2 * nM + p) ((k + 1) / 2 * nM + q))]
  --> ⊢ ∑ a ∈ range (d_dim k), ((X (k / 2 * nM + d_dp k a) ((k + 1) / 2 * nM + d_dq k a) - if k = 1 then X ((k + 1) / 2 * nM + d_dq k a) (k / 2 * nM + d_dp k a) else 0) - sm k * (X (k / 2 * nM + d_dq k a) ((k + 1) / 2 * nM + d_dp k a) - if k = 1 then X ((k + 1) / 2 * nM + d_dp k a) (k / 2 * nM + d_dq k a) else 0)) * Y (k / 2 * nM + d_dp k a) ((k + 1) / 2 * nM + d_dq k a) = …
  · refine sum_congr rfl fun a _ => ?_; unfold d_P d_Q
    --> a : ℕ;  x✝ : a ∈ range (d_dim k)
    --> ⊢ … = (X (k / 2 * nM + d_dp k a) ((k + 1) / 2 * nM + d_dq k a) - X ((k + 1) / 2 * nM + d_dq k a) (k / 2 * nM + d_dp k a)) * Y (k / 2 * nM + d_dp k a) ((k + 1) / 2 * nM + d_dq k a)
    by_cases z : k = 1
    --> z : k = 1
    · simp [z, sm]
    --> z : ¬k = 1
    · simp [z, sm, e z]
  --> ⊢ ∀ x < nM, ∀ y < nM, d_S x y = 0 → (X (k / 2 * nM + x) ((k + 1) / 2 * nM + y) - if k = 1 then X ((k + 1) / 2 * nM + y) (k / 2 * nM + x) else 0) = 0
  · intro x hx y hy z; rw [hX _ _ (by rwa [mmd hx, mmd hy]), hX _ _ (by rwa [mmd hx, mmd hy, d_S_c])]; /-> x : ℕ;  hx : x < nM;  y : ℕ;  hy : y < nM;  z : d_S x y = 0  ⊢ (0 - if k = 1 then 0 else 0) = 0 -/ simp
  --> ⊢ k ≠ 1 → ∀ (x y : ℕ), Y (k / 2 * nM + x) ((k + 1) / 2 * nM + y) = -Y (k / 2 * nM + y) ((k + 1) / 2 * nM + x)
  · intro z x y; rw [e z]; /-> z : k ≠ 1;  x y : ℕ  ⊢ Y (k / 2 * nM + x) (k / 2 * nM + y) = -Y (k / 2 * nM + y) (k / 2 * nM + x) -/ exact hY _ _
theorem d_sos (m : SpinOrbitals (· / nM) (spinCount 7 4)) : 0 ≤ Ev m (2 * nM) d_c0 d_h d_Z +
    ∑ d ∈ range d_nd, ∑ P ∈ range (2 * nM), ∑ Q ∈ range (2 * nM), d_TT d P Q * m.Γ P Q (d_t d 0) (d_t d 1) := by
  have ho (j x) : oc j x = 0 ∨ oc j x = 1 ∧ x / nM = j % 2 := by rw [oc_eq]; split_ifs with z; /-> z : x / nM = j % 2 ∧ (j < 2 ∨ x % nM < m1)  ⊢ 1 = 0 ∨ 1 = 1 ∧ x / nM = j % 2 -/ exacts [.inr ⟨rfl, z.1⟩, .inl rfl]
  have a := sum_nonneg (s := range 2) fun j _ => sos_G m (2 * nM) d_pk (d_g j) (d_iV 2 j)
  --> a : 0 ≤ ∑ i ∈ range 2, Ev m (2 * nM) (d_Gr (d_iV 2 i) (d_iV 2 i)) (fun P R => ∑ Q ∈ range (2 * nM), d_Gr (d_g i P Q) (d_g i R Q) + 2 * d_Gr (d_g i P R) (d_iV 2 i)) fun P S R Q => -d_Gr (d_g i P Q) (d_g i R S)
  have b := sum_nonneg (s := range 4) fun j _ => sos_Ch m (2 * nM) d_pk (d_gc 1 j) (ho j)
  have c := sum_nonneg (s := range 4) fun j _ => sos_Cp m (2 * nM) d_pk (d_gc 0 j) (ho j)
  --> c : 0 ≤ ∑ i ∈ range 4, Ev m (2 * nM) 0 (fun P Q => d_Gr (d_gc 0 i P) (d_gc 0 i Q) * (↑(spinCount 7 4 (i % 2)) - SpinOrbitals.δ (Q / nM) (i % 2))) fun P X Q Y => if X = Y then -(d_Gr (d_gc 0 i P) (d_gc 0 i Q) * oc i X) else 0
  have t := sos_T m (2 * nM) d_pk d_nd d_t d_iT (d_iV 1) fun d hd i hi => mem_range.2 (h.2.2.2.1 d (mem_range.1 hd) i (mem_range.1 hi))
  have s := add_nonneg (add_nonneg (add_nonneg (add_nonneg (add_nonneg a (sos_Q m (2 * nM) d_pk (d_g 2))) (sos_Q1 m (2 * nM) d_pk (d_iV 0))) b) c) t
  rw [← add_assoc, Ev_sum, Ev_sum, Ev_sum, Ev_add, Ev_add, Ev_add, Ev_add, Ev_add] at s
  have n (j) : (spinCount 7 4 (j % 2) : ℝ) = d_cnt j := by rcases Nat.mod_two_eq_zero_or_one j with z | z <;> simp [d_cnt, spinCount, z]
  have d (a b) : SpinOrbitals.δ a b = dl a b := (dl_eq a b).symm
  refine s.trans_eq (congrArg₂ _ (Ev_cg m ?_ (fun P Q => ?_) fun P Q R S => ?_) ?_)
  --> ⊢ ∑ j ∈ range 2, d_Gr (d_iV 2 j) (d_iV 2 j) + ∑ P ∈ range (2 * nM), ∑ Q ∈ range (2 * nM), (d_Gr (d_g 2 P Q) (d_g 2 P Q) - d_Gr (d_g 2 P Q) (d_g 2 Q P)) + ∑ P ∈ range (2 * nM), d_Gr (d_iV 0 P) (d_iV 0 P) + ∑ j ∈ range 4, ∑ P ∈ range (2 * nM), d_Gr (d_gc 1 j P) (d_gc 1 j P) * (↑(spinCount 7 4 (j % 2)) + SpinOrbitals.δ (P / nM) (j % 2) - oc j P) + ∑ j ∈ range 4, 0 + 0 = d_c0
  · simp only [n, d, d_c0, d_C, sum_const_zero, add_zero]
  --> P Q : ℕ  ⊢ (long)
  · simp only [n, d, d_h, d_C, Nat.cast_zero, Nat.cast_ofNat]
  --> P Q R S : ℕ  ⊢ (long)
  · have z : (if Q % nM < d_nc ∧ S % nM < d_nc then d_ZT P Q R S else 0) = d_ZT P Q R S := by
      have k (P Q R S) (z : ¬S % nM < d_nc) : d_ZT P Q R S = 0 := sum_eq_zero fun d hd => sum_eq_zero fun i hi =>
        by rw [if_neg fun e : d_t d i = S => z (e ▸ h.2.2.2.2.2.2.2.1 d (mem_range.1 hd) i (mem_range.1 hi))]; try simp
      split_ifs with z; /-> z : Q % nM < d_nc ∧ S % nM < d_nc  ⊢ d_ZT P Q R S = d_ZT P Q R S -/ rfl
      --> z : ¬(Q % nM < d_nc ∧ S % nM < d_nc)  ⊢ 0 = d_ZT P Q R S
      rcases not_and_or.1 z with z | z
      --> z : ¬Q % nM < d_nc
      · rw [d_ZT_c, k _ _ _ _ z]
      --> z : ¬S % nM < d_nc
      · rw [k _ _ _ _ z]
    simp only [d_Z, Nat.cast_zero, z]; simp only [d_ZT, d_C, Nat.cast_zero, Nat.cast_one]; congr 1
    by_cases e : Q = S <;> simp only [e, if_true, if_false, sum_const_zero, sub_mul, sum_sub_distrib, sum_neg_distrib] <;> ring
  --> ⊢ ∑ d ∈ range d_nd, ∑ P ∈ range (2 * nM), ∑ Q ∈ range (2 * nM), (2 * d_Gr (d_iT d Q) (d_iV 1 P) + ∑ e ∈ range d_nd, if d_t e 0 = P ∧ d_t e 1 = Q then ∑ R ∈ range (2 * nM), d_Gr (d_iT d R) (d_iT e R) else 0) * m.Γ P Q (d_t d 0) (d_t d 1) = …
  · simp only [d_TT, Nat.cast_zero, Nat.cast_ofNat]
theorem d_sos2 (m : SpinOrbitals (· / nM) (spinCount 7 4)) : 0 ≤ d_c0 + ∑ s ∈ range 2, ∑ p ∈ range nM, ∑ q ∈ range nM, d_hs p s q * m.γ (s * nM + p) (s * nM + q) +
    ∑ k ∈ range 3, (∑ a ∈ range (d_dim k), ∑ b ∈ range (d_dim k), d_Z1 k a b * m.Γ (d_P k a) (d_Q k a) (d_P k b) (d_Q k b) +
      ∑ a ∈ range (d_mu k), ∑ p ∈ range nM, ∑ q ∈ range nM, d_Tk k (d_off k + a) p q * m.Γ (d_P k a) (d_Q k a) (k / 2 * nM + p) ((k + 1) / 2 * nM + q)) := by
  refine (d_sos h m).trans_eq ?_; rw [sum_add_distrib, ← add_assoc, Ev]; refine congrArg₂ _ (congrArg₂ _ (congrArg _ ?_) ?_) ?_
  --> ⊢ ∑ P ∈ range (2 * nM), ∑ Q ∈ range (2 * nM), d_h P Q * m.γ P Q = …
  · have e (F : ℕ → ℝ) : ∑ P ∈ range (2 * nM), F P = ∑ s ∈ range 2, ∑ p ∈ range nM, F (s * nM + p) := by simp [sum_modes, sum_range_succ, sum_add_distrib]
    rw [e]; refine sum_congr rfl fun s hs => sum_congr rfl fun p hp => ?_
    --> s : ℕ;  hs : s ∈ range 2;  p : ℕ;  hp : p ∈ range nM
    --> ⊢ ∑ Q ∈ range (2 * nM), d_h (s * nM + p) Q * m.γ (s * nM + p) Q = …
    rw [e]; refine sum_eq_single_of_mem s hs fun t _ z => sum_eq_zero fun q hq => ?_
    --> t : ℕ;  x✝ : t ∈ range 2;  z : t ≠ s;  q : ℕ;  hq : q ∈ range nM
    --> ⊢ d_h (s * nM + p) (t * nM + q) * m.γ (s * nM + p) (t * nM + q) = 0
    rw [m.γ_eq_zero, mul_zero]; simp only [mdv (mem_range.1 hp), mdv (mem_range.1 hq)]; /-> ⊢ s ≠ t -/ exact z.symm
  --> ⊢ ∑ P ∈ range (2 * nM), ∑ Q ∈ range (2 * nM), ∑ R ∈ range (2 * nM), ∑ S ∈ range (2 * nM), d_Z P Q R S * m.Γ P Q R S = ∑ x ∈ range 3, ∑ a ∈ range (d_dim x), ∑ b ∈ range (d_dim x), d_Z1 x a b * m.Γ (d_P x a) (d_Q x a) (d_P x b) (d_Q x b)
  · have e (P Q) := d_red h (X := d_Z P Q) (Y := m.Γ P Q) (fun R S z => by rw [d_Z_c, d_Z_0 z]) fun _ _ => m.Γ_swap_right ..
    --> e : ∀ (P Q : ℕ), ∑ P_1 ∈ range (2 * nM), ∑ Q_1 ∈ range (2 * nM), d_Z P Q P_1 Q_1 * m.Γ P Q P_1 Q_1 = ∑ k ∈ range 3, ∑ a ∈ range (d_dim k), (d_Z P Q (d_P k a) (d_Q k a) - d_Z P Q (d_Q k a) (d_P k a)) * m.Γ P Q (d_P k a) (d_Q k a)
    simp only [e]; rw [sw2, sum_comm]; refine sum_congr rfl fun k hk => ?_; rw [sw2, sum_comm, sum_comm (s := range (d_dim k)) (t := range (d_dim k))]; refine sum_congr rfl fun b hb => ?_
    --> k : ℕ;  hk : k ∈ range 3;  b : ℕ;  hb : b ∈ range (d_dim k)
    --> ⊢ ∑ x ∈ range (2 * nM), ∑ j ∈ range (2 * nM), (d_Z x j (d_P k b) (d_Q k b) - d_Z x j (d_Q k b) (d_P k b)) * m.Γ x j (d_P k b) (d_Q k b) = ∑ x ∈ range (d_dim k), d_Z1 k x b * m.Γ (d_P k x) (d_Q k x) (d_P k b) (d_Q k b)
    rw [d_red h (Y := fun P Q => m.Γ P Q (d_P k b) (d_Q k b)) (fun P Q z => by simp [d_Z_0 z]) fun _ _ => m.Γ_swap_left ..]
    --> ⊢ ∑ k_1 ∈ range 3, ∑ a ∈ range (d_dim k_1), (d_Z (d_P k_1 a) (d_Q k_1 a) (d_P k b) (d_Q k b) - d_Z (d_P k_1 a) (d_Q k_1 a) (d_Q k b) (d_P k b) - (d_Z (d_Q k_1 a) (d_P k_1 a) (d_P k b) (d_Q k b) - d_Z (d_Q k_1 a) (d_P k_1 a) (d_Q k b) (d_P k b))) * m.Γ (d_P k_1 a) (d_Q k_1 a) (d_P k b) (d_Q k b) = …
    refine sum_eq_single_of_mem k hk fun j hj z => sum_eq_zero fun a ha => ?_
    --> j : ℕ;  hj : j ∈ range 3;  z : j ≠ k;  a : ℕ;  ha : a ∈ range (d_dim j)
    --> ⊢ (d_Z (d_P j a) (d_Q j a) (d_P k b) (d_Q k b) - d_Z (d_P j a) (d_Q j a) (d_Q k b) (d_P k b) - (d_Z (d_Q j a) (d_P j a) (d_P k b) (d_Q k b) - d_Z (d_Q j a) (d_P j a) (d_Q k b) (d_P k b))) * m.Γ (d_P j a) (d_Q j a) (d_P k b) (d_Q k b) = 0
    rw [mem_range] at hk hj ha hb; have x := h.1 k hk b hb; have y := h.1 j hj a ha
    --> hk : k < 3;  hb : b < d_dim k;  hj : j < 3;  ha : a < d_dim j;  x : d_dp k b < nM ∧ d_dq k b < nM
    --> y : d_dp j a < nM ∧ d_dq j a < nM
    rw [m.Γ_eq_zero, mul_zero]; simp only [d_P, d_Q, mdv x.1, mdv x.2, mdv y.1, mdv y.2]; /-> ⊢ ¬(j / 2 = k / 2 ∧ (j + 1) / 2 = (k + 1) / 2 ∨ j / 2 = (k + 1) / 2 ∧ (j + 1) / 2 = k / 2) -/ omega
  --> ⊢ ∑ d ∈ range d_nd, ∑ P ∈ range (2 * nM), ∑ Q ∈ range (2 * nM), d_TT d P Q * m.Γ P Q (d_t d 0) (d_t d 1) = ∑ x ∈ range 3, ∑ a ∈ range (d_mu x), ∑ p ∈ range nM, ∑ q ∈ range nM, d_Tk x (d_off x + a) p q * m.Γ (d_P x a) (d_Q x a) (x / 2 * nM + p) ((x + 1) / 2 * nM + q)
  · have e (F : ℕ → ℝ) (n) : ∑ d ∈ range (d_off n), F d = ∑ k ∈ range n, ∑ a ∈ range (d_mu k), F (d_off k + a) := by
      induction n with
      --> ⊢ ∑ d ∈ range (d_off 0), F d = ∑ k ∈ range 0, ∑ a ∈ range (d_mu k), F (d_off k + a)
      | zero => simp [d_off]
      --> ih : ∑ d ∈ range (d_off n), F d = ∑ k ∈ range n, ∑ a ∈ range (d_mu k), F (d_off k + a)
      --> ⊢ ∑ d ∈ range (d_off (n + 1)), F d = ∑ k ∈ range (n + 1), ∑ a ∈ range (d_mu k), F (d_off k + a)
      | succ n ih => rw [sum_range_succ, ← ih, ← sum_range_add]; /-> ⊢ ∑ d ∈ range (d_off (n + 1)), F d = ∑ x ∈ range (d_off n + d_mu n), F x -/ simp only [d_off, sum_range_succ]
    rw [d_nd, e]; refine sum_congr rfl fun k hk => sum_congr rfl fun a ha => ?_
    --> k : ℕ;  hk : k ∈ range 3;  a : ℕ;  ha : a ∈ range (d_mu k)
    --> ⊢ ∑ P ∈ range (2 * nM), ∑ Q ∈ range (2 * nM), d_TT (d_off k + a) P Q * m.Γ P Q (d_t (d_off k + a) 0) (d_t (d_off k + a) 1) = ∑ p ∈ range nM, ∑ q ∈ range nM, d_Tk k (d_off k + a) p q * m.Γ (d_P k a) (d_Q k a) (k / 2 * nM + p) ((k + 1) / 2 * nM + q)
    obtain ⟨l, t⟩ := h.2.2.1 k (mem_range.1 hk); obtain ⟨-, t0, t1⟩ := t a (mem_range.1 ha)
    --> l : d_mu k ≤ d_dim k
    --> t : ∀ a < d_mu k, d_tk (d_off k + a) = k ∧ d_t (d_off k + a) 0 = d_P k a ∧ d_t (d_off k + a) 1 = d_Q k a
    --> t0 : d_t (d_off k + a) 0 = d_P k a;  t1 : d_t (d_off k + a) 1 = d_Q k a
    have x := h.1 k (mem_range.1 hk) a ((mem_range.1 ha).trans_le l)
    --> x : d_dp k a < nM ∧ d_dq k a < nM
    rw [t0, t1, blocks nM _ (fun P Q => m.Γ P Q (d_P k a) (d_Q k a)) fun _ _ => m.Γ_swap_left .., sum_eq_single_of_mem k hk]
    --> ⊢ ∑ p ∈ range nM, ∑ q ∈ range nM, (d_TT (d_off k + a) (k / 2 * nM + p) ((k + 1) / 2 * nM + q) - if k = 1 then d_TT (d_off k + a) ((k + 1) / 2 * nM + q) (k / 2 * nM + p) else 0) * m.Γ (k / 2 * nM + p) ((k + 1) / 2 * nM + q) (d_P k a) (d_Q k a) = …
    · simp only [d_Tk, Nat.cast_zero, m.Γ_comm (p := d_P k a)]
    --> ⊢ ∀ b ∈ range 3, b ≠ k → ∑ p ∈ range nM, ∑ q ∈ range nM, (d_TT (d_off k + a) (b / 2 * nM + p) ((b + 1) / 2 * nM + q) - if b = 1 then d_TT (d_off k + a) ((b + 1) / 2 * nM + q) (b / 2 * nM + p) else 0) * m.Γ (b / 2 * nM + p) ((b + 1) / 2 * nM + q) (d_P k a) (d_Q k a) = 0
    · refine fun j hj z => sum_eq_zero fun p hp => sum_eq_zero fun q hq => ?_
      --> j : ℕ;  hj : j ∈ range 3;  z : j ≠ k;  p : ℕ;  hp : p ∈ range nM;  q : ℕ;  hq : q ∈ range nM
      --> ⊢ (d_TT (d_off k + a) (j / 2 * nM + p) ((j + 1) / 2 * nM + q) - if j = 1 then d_TT (d_off k + a) ((j + 1) / 2 * nM + q) (j / 2 * nM + p) else 0) * m.Γ (j / 2 * nM + p) ((j + 1) / 2 * nM + q) (d_P k a) (d_Q k a) = 0
      rw [mem_range] at hk hj hp hq; rw [m.Γ_eq_zero, mul_zero]; simp only [d_P, d_Q, mdv x.1, mdv x.2, mdv hp, mdv hq]; /-> hk : k < 3;  hj : j < 3;  hp : p < nM;  hq : q < nM  ⊢ ¬(j / 2 = k / 2 ∧ (j + 1) / 2 = (k + 1) / 2 ∨ j / 2 = (k + 1) / 2 ∧ (j + 1) / 2 = k / 2) -/ omega
end
section
variable (hP : IntP.Facts) (hT : Two.Facts)
include hP hT
theorem d_EE_eq (p q r s) : d_EE p q r s = eri (d_φ p) (d_φ q) (d_φ r) (d_φ s) := by
  have h0 {b c d} (p) (hb : b ∈ range nM) (hc : c ∈ range nM) (hd : d ∈ range nM) : ∑ a ∈ range nM, d_U p a * P_G (pix a b) (pix c d) = eri (d_φ p) (AO b) (AO c) (AO d) :=
    e1 fun a ha => GG_eq hP hT ha hb hc hd
  have h1 {b c d p} (l : p < d_nc) (hb : b ∈ range nM) (hc : c ∈ range nM) (hd : d ∈ range nM) : d_H1 (pix c d) b p = eri (d_φ p) (AO b) (AO c) (AO d) := by
    rw [d_H1, if_pos l]; /-> ⊢ ∑ a ∈ range nM, d_U p a * P_G (pix a b) (pix c d) = eri (d_φ p) (AO b) (AO c) (AO d) -/ exact h0 p hb hc hd
  have tri (u v G : ℕ → ℝ) (n) : ∑ b ∈ range n, (v b * (∑ a ∈ range b, u a * G (pix a b) + u b * G (pix b b) / 2) + u b * (∑ a ∈ range b, v a * G (pix a b) + v b * G (pix b b) / 2))
      = ∑ b ∈ range n, v b * ∑ a ∈ range n, u a * G (pix a b) := by
    induction n with
    --> ⊢ ∑ b ∈ range 0, … = ∑ b ∈ range 0, v b * ∑ a ∈ range 0, u a * G (pix a b)
    | zero => simp
    | succ n ih =>
      --> ih : ∑ b ∈ range n, (v b * (∑ a ∈ range b, u a * G (pix a b) + u b * G (pix b b) / 2) + u b * (∑ a ∈ range b, v a * G (pix a b) + v b * G (pix b b) / 2)) = ∑ b ∈ range n, v b * ∑ a ∈ range n, u a * G (pix a b)
      --> ⊢ ∑ b ∈ range (n + 1), … = ∑ b ∈ range (n + 1), v b * ∑ a ∈ range (n + 1), u a * G (pix a b)
      have e : ∑ b ∈ range n, v b * (u n * G (pix n b)) = u n * ∑ a ∈ range n, v a * G (pix a n) := by
        rw [mul_sum]; /-> ⊢ ∑ b ∈ range n, v b * (u n * G (pix n b)) = ∑ i ∈ range n, u n * (v i * G (pix i n)) -/ exact sum_congr rfl fun b _ => by rw [pix_c n b]; /-> b : ℕ;  x✝ : b ∈ range n  ⊢ v b * (u n * G (pix b n)) = u n * (v b * G (pix b n)) -/ ring
      rw [sum_range_succ, ih]; simp only [sum_range_succ, mul_add, sum_add_distrib, e]; /-> ⊢ ∑ b ∈ range n, v b * ∑ a ∈ range n, u a * G (pix a b) + (v n * ∑ a ∈ range n, u a * G (pix a n) + v n * (u n * G (pix n n) / 2) + (u n * ∑ a ∈ range n, v a * G (pix a n) + u n * (v n * G (pix n n) / 2))) = ∑ b ∈ range n, v b * ∑ a ∈ range n, u a * G (pix a b) + v n * ∑ a ∈ range n, u a * G (pix a n) + (u n * ∑ a ∈ range n, v a * G (pix a n) + v n * (u n * G (pix n n))) -/ ring
  have j1 {c d p q} (l : p ≤ q) (hc : c ∈ range nM) (hd : d ∈ range nM) : d_J1 (pix c d) p q = eri (d_φ p) (d_φ q) (AO c) (AO d) := by
    rw [d_J1, if_pos l]; split_ifs with k
    --> k : p < d_nc  ⊢ ∑ b ∈ range nM, d_U q b * d_H1 (pix c d) b p = eri (d_φ p) (d_φ q) (AO c) (AO d)
    · exact e2 fun b hb => h1 k hb hc hd
    --> k : ¬p < d_nc
    --> ⊢ ∑ b ∈ range nM, (d_U q b * d_H1 (pix c d) b p + d_U p b * d_H1 (pix c d) b q) = eri (d_φ p) (d_φ q) (AO c) (AO d)
    · have k' : ¬ q < d_nc := by omega
      simp only [d_H1, k, k', if_false]
      --> ⊢ ∑ x ∈ range nM, (d_U q x * (∑ a ∈ range x, d_U p a * P_G (pix a x) (pix c d) + d_U p x * P_G (pix x x) (pix c d) / 2) + d_U p x * (∑ a ∈ range x, d_U q a * P_G (pix a x) (pix c d) + d_U q x * P_G (pix x x) (pix c d) / 2)) = eri (d_φ p) (d_φ q) (AO c) (AO d)
      exact (tri (d_U p) (d_U q) (fun x => P_G x (pix c d)) nM).trans (e2 fun b hb => h0 p hb hc hd)
  have j2 {p q} (l : p ≤ q) (r s) : ∑ d ∈ range nM, d_U s d * d_J3 p q d r = eri (d_φ p) (d_φ q) (d_φ r) (d_φ s) := by
    simp only [d_J3]; /-> ⊢ ∑ d ∈ range nM, d_U s d * ∑ c ∈ range nM, d_U r c * d_J1 (pix c d) p q = eri (d_φ p) (d_φ q) (d_φ r) (d_φ s) -/ exact e4 fun d hd => e3 fun c hc => j1 l hc hd
  have j3 {p q} (l : p ≤ q) (r s) : d_EJ p q r s = eri (d_φ p) (d_φ q) (d_φ r) (d_φ s) := by
    simp only [d_EJ, d_J2, d_J4, l, if_true, j2 l]; split_ifs; /-> h✝ : r < m1  ⊢ eri (d_φ p) (d_φ q) (d_φ r) (d_φ s) = eri (d_φ p) (d_φ q) (d_φ r) (d_φ s) -/ exacts [rfl, eri_r .., rfl]
  have j4 (p q r s) : d_ES p q r s = eri (d_φ p) (d_φ q) (d_φ r) (d_φ s) := by
    unfold d_ES; split_ifs with l; /-> l : p ≤ q  ⊢ d_EJ p q r s = eri (d_φ p) (d_φ q) (d_φ r) (d_φ s) -/ exacts [j3 l r s, (j3 (by omega) r s).trans (eri_l ..)]
  unfold d_EE; split_ifs with a b l
  --> a : q < m1  ⊢ d_ES p q r s = eri (d_φ p) (d_φ q) (d_φ r) (d_φ s)
  · exact j4 ..
  --> a : ¬q < m1;  b : r < m1  ⊢ d_ES r s p q = eri (d_φ p) (d_φ q) (d_φ r) (d_φ s)
  · exact (j4 ..).trans (eri_c ..)
  --> a : ¬q < m1;  b : ¬r < m1;  l : p < d_nc
  --> ⊢ ∑ d ∈ range nM, d_U r d * d_H3 p s d q = eri (d_φ p) (d_φ q) (d_φ r) (d_φ s)
  · rw [eri_r]; simp only [d_H3, d_H2]; /-> ⊢ ∑ d ∈ range nM, d_U r d * ∑ b ∈ range nM, d_U q b * ∑ c ∈ range nM, d_U s c * d_H1 (pix c d) b p = eri (d_φ p) (d_φ q) (d_φ s) (d_φ r) -/ exact e4 fun d hd => e2 fun b hb => e3 fun c hc => h1 l hb hc hd
  --> a : ¬q < m1;  b : ¬r < m1;  l : ¬p < d_nc  ⊢ d_ES p q r s = eri (d_φ p) (d_φ q) (d_φ r) (d_φ s)
  · exact j4 ..
theorem d_KK_eq (i c j) : d_KK i c j = B2 (d_KV c i) (d_KV c j) := by
  have m (l j) : d_M l c j = B2 (d_sy c l) (d_sy c j) := by simp [d_M, d_ME, d_sy, B2_sy, d_EE_eq hP hT]
  have k {i j} (l : j ≤ i) : d_KMK i c j = B2 (d_KV c i) (d_KV c j) := by rw [d_KV, cm2_l]; /-> ⊢ d_KMK i c j = ∑ i_1 ∈ range d_nH, d_K i c i_1 * (B2 (d_sy c i_1)) (d_KV c j) -/ simp only [d_KMK, l, if_true, d_KM, m, d_KV, cm2_m]
  unfold d_KK; split_ifs with l; /-> l : j ≤ i  ⊢ d_KMK i c j = (B2 (d_KV c i)) (d_KV c j) -/ exacts [k l, (k (by omega)).trans (B2_c ..)]
theorem d_YA_eq {d c a b} (hc : c < ncl (d_tk d)) (ha : a ∈ range nM) (hb : b ∈ range nM) : d_YA d c a b = B2 (d_DV c d) (sy c (AO a) (AO b)) := by
  have k {a b} (ha : a ∈ range nM) (l : b ≤ a) : d_Y (pix a b) c d = B2 (d_DV c d) (sy c (AO a) (AO b)) := by
    rw [B2_c, d_Y]; simp only [d_Yp, if_pos hc]
    --> ⊢ (∑ g ∈ range 8, ∑ a_1 ∈ range nM, if a_1 % 8 = g then ∑ b_1 ∈ range (a_1 + 1), d_DC d c a_1 b_1 * if c = 0 then SMa (pix a b) (pix a_1 b_1) else SMb (pix a b) (pix a_1 b_1) else 0) = (B2 (((sy c) (AO a)) (AO b))) (d_DV c d)
    rw [sum_comm, sum_congr rfl fun i _ => sum_ite_eq_of_mem _ _ _ (mem_range.2 (Nat.mod_lt i (by norm_num : 0 < 8)))]
    --> ⊢ (∑ i ∈ range nM, ∑ b_1 ∈ range (i + 1), d_DC d c i b_1 * if c = 0 then SMa (pix a b) (pix i b_1) else SMb (pix a b) (pix i b_1)) = …
    refine Eq.trans ?_ (DV_ao _ d_U (d_D d) c).symm
    --> ⊢ … = ∑ a_1 ∈ range nM, ∑ b_1 ∈ range nM, (∑ p ∈ range nM, d_U p a_1 * ∑ q ∈ range nM, d_D d p q * d_U q b_1) * (B2 (((sy c) (AO a)) (AO b))) (((sy c) (AO a_1)) (AO b_1))
    rw [sum_low nM (sig c) _ (fun x y => B2 (sy c (AO a) (AO b)) (sy c (AO x) (AO y))) fun x y => by rw [sy_c c (AO x), map_smul, smul_eq_mul]]
    --> ⊢ … = ∑ a_1 ∈ range nM, ∑ b_1 ∈ range (a_1 + 1), (if b_1 < a_1 then ∑ p ∈ range nM, … + sig c * ∑ p ∈ range nM, d_U p b_1 * ∑ q ∈ range nM, d_D d p q * d_U q a_1 else ∑ p ∈ range nM, d_U p a_1 * ∑ q ∈ range nM, d_D d p q * d_U q b_1) * …
    refine sum_congr rfl fun x hx => sum_congr rfl fun y hy => ?_
    --> x : ℕ;  hx : x ∈ range nM;  y : ℕ;  hy : y ∈ range (x + 1)
    --> ⊢ (d_DC d c x y * if c = 0 then SMa (pix a b) (pix x y) else SMb (pix a b) (pix x y)) = (if y < x then ∑ p ∈ range nM, d_U p x * ∑ q ∈ range nM, d_D d p q * d_U q y + sig c * ∑ p ∈ range nM, d_U p y * ∑ q ∈ range nM, d_D d p q * d_U q x else ∑ p ∈ range nM, d_U p x * ∑ q ∈ range nM, d_D d p q * d_U q y) * (B2 (((sy c) (AO a)) (AO b))) (((sy c) (AO x)) (AO y))
    rw [SM_eq hP hT c ha l hx (mem_range_succ_iff.1 hy)]; /-> ⊢ d_DC d c x y * … = (if y < x then ∑ p ∈ range nM, d_U p x * ∑ q ∈ range nM, d_D d p q * d_U q y + sig c * ∑ p ∈ range nM, d_U p y * ∑ q ∈ range nM, d_D d p q * d_U q x else ∑ p ∈ range nM, d_U p x * ∑ q ∈ range nM, d_D d p q * d_U q y) * (B2 (((sy c) (AO a)) (AO b))) (((sy c) (AO x)) (AO y)) -/ rfl
  unfold d_YA; split_ifs with l
  --> l : b ≤ a  ⊢ d_Y (pix a b) c d = (B2 (d_DV c d)) (((sy c) (AO a)) (AO b))
  · exact k ha l
  --> l : ¬b ≤ a  ⊢ sig c * d_Y (pix b a) c d = (B2 (d_DV c d)) (((sy c) (AO a)) (AO b))
  · rw [k hb (by omega), sy_c c (AO a), map_smul, smul_eq_mul]
theorem d_KMD_eq {d c} (hc : c < ncl (d_tk d)) (i) : d_KMD d c i = B2 (d_DV c d) (d_KV c i) := by
  rw [d_KV, cm2_m]; simp only [d_sy, d_φ, sy_r]; /-> ⊢ d_KMD d c i = ∑ x ∈ range d_nH, d_K i c x * ∑ a ∈ range nM, d_U (d_hq x) a * (B2 (d_DV c d)) (((sy c) (cmb nM (d_U (d_hp x)) AO)) (AO a)) -/ simp +contextual only [sy_l, d_KMD, d_Y2, d_Y1, d_YA_eq hP hT hc]
theorem d_DMD_eq {d c} (hc : c < ncl (d_tk d)) (e) : d_DMD d c e = B2 (d_DV c d) (d_DV c e) := by
  refine Eq.trans ?_ (DV_ao _ d_U (d_D e) c).symm
  --> ⊢ d_DMD d c e = ∑ a ∈ range nM, ∑ b ∈ range nM, (∑ p ∈ range nM, d_U p a * ∑ q ∈ range nM, d_D e p q * d_U q b) * (B2 (d_DV c d)) (((sy c) (AO a)) (AO b))
  simp +contextual only [d_DMD, d_YA_eq hP hT hc, d_DA, d_DU]
theorem d_block (hW : Pw.Facts) (h : LowD.Facts) {k} (hk : k < 3) {u} (hu : Test u) (pu : k ≠ 1 → Pauli 2 u) (f : ℕ → ℕ → ℝ) (df : ∀ p q, ell hu (ten (d_φ p) (d_φ q)) = f p q) :
    (1 + sm k) * (quad (d_dim k) (d_Z1 k) (fun a => f (d_dp k a) (d_dq k a)) +
      ∑ a ∈ range (d_mu k), f (d_dp k a) (d_dq k a) * ∑ x ∈ range nM, ∑ y ∈ range nM, d_Tk k (d_off k + a) x y * f x y) ≤ ∫ y, 1 / KU (y 0 - y 1) * u y ^ 2 := by
  have an (z : k ≠ 1) (x y) : f x y = -f y x := by rw [← df, ← df]; /-> ⊢ (ell hu) ((ten (d_φ x)) (d_φ y)) = -(ell hu) ((ten (d_φ y)) (d_φ x)) -/ exact ell_anti hu (pu z) _ _
  have ls (c p q) : ell hu (sy c (d_φ p) (d_φ q)) = f p q + sig c * f q p := by rw [sy_def, map_add, map_smul, df, df, smul_eq_mul]
  obtain ⟨x, dx⟩ : ∃ x : ℕ → ℝ, ∀ a, f (d_dp k a) (d_dq k a) = x a := ⟨_, fun _ => rfl⟩
  obtain ⟨le, tk⟩ := h.2.2.1 k hk
  --> le : d_mu k ≤ d_dim k
  --> tk : ∀ a < d_mu k, d_tk (d_off k + a) = k ∧ d_t (d_off k + a) 0 = d_P k a ∧ d_t (d_off k + a) 1 = d_Q k a
  have B := block hu hW (d_dim k) (d_mu k) k x (d_sg k) (fun c a => d_KV c (d_kk k a)) (fun c a => d_DV c (d_off k + a)) (fun _ _ => cm2_mem fun _ => sy_mem _ _ _)
    fun _ _ => by unfold d_DV DV; /-> ⊢ (∑ p ∈ range nM, cm2 nM (d_D (d_off k + x✝) p) fun q => ((sy x✝¹) (d_φ p)) (d_φ q)) ∈ cls x✝¹ -/ first | exact Submodule.sum_mem _ fun _ _ => cm2_mem fun _ => sy_mem _ _ _ | exact Submodule.sum_mem _ fun _ _ => Submodule.sum_mem _ fun _ _ => Submodule.smul_mem _ _ (sy_mem _ _ _)
  have cut (F : ℕ → ℝ) : ∑ a ∈ range (d_dim k), (if a < d_mu k then x a else 0) * F a = ∑ a ∈ range (d_mu k), x a * F a := by
    rw [← sum_subset (range_mono le) fun a _ ha => by simp [mem_range.not.1 ha]]; /-> ⊢ ∑ x_1 ∈ range (d_mu k), (if x_1 < d_mu k then x x_1 else 0) * F x_1 = ∑ a ∈ range (d_mu k), x a * F a -/ exact sum_congr rfl fun a ha => by rw [if_pos (mem_range.1 ha)]
  have B' : ∑ c ∈ range (ncl k), (2 * (quad (d_dim k) (d_F1 k c) x - quad (d_dim k) (d_F2 k c) x) + 2 * ∑ a ∈ range (d_mu k), x a * ell hu (d_DV c (d_off k + a))) ≤ ∫ y, 1 / KU (y 0 - y 1) * u y ^ 2 := by
    refine le_trans (sum_congr rfl fun c hc => ?_).le B; rw [mem_range] at hc
    --> c : ℕ;  hc : c < ncl k  ⊢ (long)
    have r {a a' b b' z : ℝ} (h : a = a') (k : b = b') : 2 * (a - b) + 2 * z = 2 * (a' + z - b') := by rw [h, k]; /-> ⊢ 2 * (a' - b') + 2 * z = 2 * (a' + z - b') -/ ring
    rw [cut]; refine r (sum_congr rfl fun a _ => ?_) (quad_cg (fun a _ b _ => ?_) x)
    --> a : ℕ;  x✝ : a ∈ range (d_dim k)
    --> ⊢ ∑ j ∈ range (d_dim k), x a * d_F1 k c a j * x j = x a * d_sg k c a * (ell hu) (d_KV c (d_kk k a))
    · have e : ∀ l ∈ range d_nH, ell hu (d_sy c l) = ∑ b ∈ range (d_dim k), (if d_kk k b = l then d_sg k c b else 0) * x b := fun l hl => by
        --> l : ℕ;  hl : l ∈ range d_nH
        --> ⊢ (ell hu) (d_sy c l) = ∑ b ∈ range (d_dim k), (if d_kk k b = l then d_sg k c b else 0) * x b
        obtain ⟨l1, l2, e⟩ := h.2.2.2.2.1 l (mem_range.1 hl)
        --> l1 : d_hp l < nM ∧ d_S (d_hp l) (d_hq l) = 1;  l2 : d_hq l < nM
        --> e : ∀ k < 3, ∀ c < ncl k, ∀ b < d_dim k, d_re k c l b = if d_kk k b = l then d_sg k c b else 0
        trans ∑ p ∈ range nM, ∑ q ∈ range nM, d_e c l p q * f p q
        --> ⊢ (ell hu) (d_sy c l) = ∑ p ∈ range nM, ∑ q ∈ range nM, d_e c l p q * f p q
        · simp [d_sy, ls, d_e, dl_eq, add_mul, sum_add_distrib, l1.1, l2]
        --> ⊢ ∑ p ∈ range nM, ∑ q ∈ range nM, d_e c l p q * f p q = …
        rw [d_ex h hk _ an]
        --> ⊢ ∑ a ∈ range (d_dim k), (d_e c l (d_dp k a) (d_dq k a) - sm k * d_e c l (d_dq k a) (d_dp k a)) * f (d_dp k a) (d_dq k a) = …
        · exact sum_congr rfl fun b hb => by rw [dx]; /-> b : ℕ;  hb : b ∈ range (d_dim k)  ⊢ (d_e c l (d_dp k b) (d_dq k b) - sm k * d_e c l (d_dq k b) (d_dp k b)) * x b = … -/ exact congrArg (· * x b) ((e k hk c hc b (mem_range.1 hb)).trans (by simp))
        --> ⊢ ∀ x < nM, ∀ y < nM, d_S x y = 0 → d_e c l x y = 0
        · intro p _ q _ z; have s := l1.2; have t := d_S_c p q; simp only [d_e, dl_eq]; /-> p : ℕ;  a✝¹ : p < nM;  q : ℕ;  a✝ : q < nM;  z : d_S p q = 0;  s : d_S (d_hp l) (d_hq l) = 1;  t : d_S p q = d_S q p  ⊢ ((if d_hp l = p then 1 else 0) * if d_hq l = q then 1 else 0) + sig c * ((if d_hq l = p then 1 else 0) * if d_hp l = q then 1 else 0) = 0 -/ split_ifs <;> subst_vars <;> first | omega | simp_all
      rw [d_KV, cm2_m]; simp +contextual only [e, mul_sum]; rw [sum_comm]; refine sum_congr rfl fun b hb => ?_
      --> b : ℕ;  hb : b ∈ range (d_dim k)
      --> ⊢ x a * d_F1 k c a b * x b = ∑ x_1 ∈ range d_nH, x a * d_sg k c a * (d_K (d_kk k a) c x_1 * ((if d_kk k b = x_1 then d_sg k c b else 0) * x b))
      simp only [ite_mul, mul_ite, zero_mul, mul_zero, sum_ite_eq, mem_range, h.2.2.2.2.2.1 k hk b (mem_range.1 hb), if_true, d_F1]; /-> ⊢ x a * (d_sg k c a * d_sg k c b * d_K (d_kk k a) c (d_kk k b)) * x b = x a * d_sg k c a * (d_K (d_kk k a) c (d_kk k b) * (d_sg k c b * x b)) -/ ring
    --> a : ℕ;  x✝¹ : a < d_dim k;  b : ℕ;  x✝ : b < d_dim k
    --> ⊢ d_F2 k c a b = d_sg k c a * d_sg k c b * (B2 (d_KV c (d_kk k a))) (d_KV c (d_kk k b)) + if a < d_mu k then 2 * d_sg k c b * (B2 (d_DV c (d_off k + a))) (d_KV c (d_kk k b)) + if b < d_mu k then (B2 (d_DV c (d_off k + a))) (d_DV c (d_off k + b)) else 0 else 0
    · rw [d_F2, d_KK_eq hP hT]; by_cases z : a < d_mu k
      --> z : a < d_mu k
      --> ⊢ (… + if a < d_mu k then 2 * d_sg k c b * d_KMD (d_off k + a) c (d_kk k b) + if b < d_mu k then d_DMD (d_off k + a) c (d_off k + b) else 0 else 0) = d_sg k c a * d_sg k c b * (B2 (d_KV c (d_kk k a))) (d_KV c (d_kk k b)) + …
      · have hc' : c < ncl (d_tk (d_off k + a)) := by rwa [(tk a z).1]
        simp only [d_KMD_eq hP hT hc', d_DMD_eq hP hT hc', Nat.cast_zero, Nat.cast_ofNat]
      --> z : ¬a < d_mu k
      --> ⊢ (… + if a < d_mu k then 2 * d_sg k c b * d_KMD (d_off k + a) c (d_kk k b) + if b < d_mu k then d_DMD (d_off k + a) c (d_off k + b) else 0 else 0) = d_sg k c a * d_sg k c b * (B2 (d_KV c (d_kk k a))) (d_KV c (d_kk k b)) + …
      · simp only [z, if_false, Nat.cast_zero]
  have p : 0 ≤ quad _ _ x := h.2.2.2.2.2.2.2.2.2.1 k hk x
  --> p : 0 ≤ quad (d_dim k) (fun a b => ∑ c ∈ range (ncl k), 2 * (d_F1 k c a b - d_F2 k c a b) + d_F3 k a b - (1 + sm k) * d_F4 k a b) x
  simp only [quad_sub, quad_add, quad_sum, quad_mul] at p
  --> p : 0 ≤ ∑ x_1 ∈ range (ncl k), 2 * (quad (d_dim k) (d_F1 k x_1) x - quad (d_dim k) (d_F2 k x_1) x) + quad (d_dim k) (d_F3 k) x - (1 + sm k) * quad (d_dim k) (d_F4 k) x
  have f4 : quad (d_dim k) (d_F4 k) x = quad (d_dim k) (d_Z1 k) x := by
    rw [← quad_tri _ (A := d_Z1 k) fun a b => by simp only [d_Z1, d_Z2, d_Z_c (d_P k a), d_Z_c (d_Q k a)]; /-> a b : ℕ  ⊢ d_Z (d_P k b) (d_Q k b) (d_P k a) (d_Q k a) - d_Z (d_Q k b) (d_P k b) (d_P k a) (d_Q k a) - (d_Z (d_P k b) (d_Q k b) (d_Q k a) (d_P k a) - d_Z (d_Q k b) (d_P k b) (d_Q k a) (d_P k a)) = d_Z (d_P k b) (d_Q k b) (d_P k a) (d_Q k a) - d_Z (d_P k b) (d_Q k b) (d_Q k a) (d_P k a) - (d_Z (d_Q k b) (d_P k b) (d_P k a) (d_Q k a) - d_Z (d_Q k b) (d_P k b) (d_Q k a) (d_P k a)) -/ ring]
    --> ⊢ quad (d_dim k) (d_F4 k) x = quad (d_dim k) (fun i j => if j < i then 2 * d_Z1 k i j else if i = j then d_Z1 k i j else 0) x
    exact quad_cg (fun _ _ _ _ => by simp only [d_F4, Nat.cast_zero, Nat.cast_ofNat]) x
  have f3 : quad (d_dim k) (d_F3 k) x = ∑ c ∈ range (ncl k), 2 * ∑ a ∈ range (d_mu k), x a * ell hu (d_DV c (d_off k + a)) -
      (1 + sm k) * ∑ a ∈ range (d_mu k), x a * ∑ p ∈ range nM, ∑ q ∈ range nM, d_Tk k (d_off k + a) p q * f p q := by
    trans ∑ a ∈ range (d_dim k), (if a < d_mu k then x a else 0) * ∑ p ∈ range nM, ∑ q ∈ range nM, d_Xr (d_off k + a) p q * f p q
    --> ⊢ quad (d_dim k) (d_F3 k) x = ∑ a ∈ range (d_dim k), (if a < d_mu k then x a else 0) * ∑ p ∈ range nM, ∑ q ∈ range nM, d_Xr (d_off k + a) p q * f p q
    · refine sum_congr rfl fun a _ => ?_
      --> a : ℕ;  x✝ : a ∈ range (d_dim k)  ⊢ ∑ j ∈ range (d_dim k), x a * d_F3 k a j * x j = …
      rw [d_ex h hk (fun p _ q _ z => by simp only [d_Xr, d_D, z, if_true, Nat.cast_ofNat]; ring) an, mul_sum]
      --> ⊢ … = ∑ i ∈ range (d_dim k), (if a < d_mu k then x a else 0) * ((d_Xr (d_off k + a) (d_dp k i) (d_dq k i) - sm k * d_Xr (d_off k + a) (d_dq k i) (d_dp k i)) * f (d_dp k i) (d_dq k i))
      exact sum_congr rfl fun b _ => by simp only [d_F3, dx, Nat.cast_zero]; /-> b : ℕ;  x✝ : b ∈ range (d_dim k)  ⊢ (x a * if a < d_mu k then d_Xr (d_off k + a) (d_dp k b) (d_dq k b) - sm k * d_Xr (d_off k + a) (d_dq k b) (d_dp k b) else 0) * x b = (if a < d_mu k then x a else 0) * ((d_Xr (d_off k + a) (d_dp k b) (d_dq k b) - sm k * d_Xr (d_off k + a) (d_dq k b) (d_dp k b)) * x b) -/ split_ifs <;> ring
    --> ⊢ ∑ a ∈ range (d_dim k), (if a < d_mu k then x a else 0) * ∑ p ∈ range nM, ∑ q ∈ range nM, d_Xr (d_off k + a) p q * f p q = …
    rw [cut]; simp only [mul_sum (range (d_mu k))]; rw [sum_comm (s := range (ncl k)), ← sum_sub_distrib]; refine sum_congr rfl fun a ha => ?_
    --> a : ℕ;  ha : a ∈ range (d_mu k)
    --> ⊢ x a * … = ∑ x_1 ∈ range (ncl k), 2 * (x a * (ell hu) (d_DV x_1 (d_off k + a))) - (1 + sm k) * (x a * …)
    simp only [← mul_sum (range (ncl k))]
    --> ⊢ … = 2 * (x a * ∑ i ∈ range (ncl k), (ell hu) (d_DV i (d_off k + a))) - …
    have e : ∑ c ∈ range (ncl k), ell hu (d_DV c (d_off k + a)) = ∑ p ∈ range nM, ∑ q ∈ range nM, 2 * d_D (d_off k + a) p q * f p q := by
      simp only [d_DV, DV_m, ls]; rw [sw12]; refine sum_congr rfl fun p _ => sum_congr rfl fun q _ => ?_
      --> p : ℕ;  x✝¹ : p ∈ range nM;  q : ℕ;  x✝ : q ∈ range nM
      --> ⊢ ∑ i ∈ range (ncl k), d_D (d_off k + a) p q * (f p q + sig i * f q p) = 2 * d_D (d_off k + a) p q * f p q
      unfold ncl; split_ifs with z
      --> z : k = 1
      --> ⊢ ∑ x ∈ range 2, d_D (d_off k + a) p q * (f p q + sig x * f q p) = 2 * d_D (d_off k + a) p q * f p q
      · simp [sum_range_succ, sig]; /-> ⊢ d_D (d_off k + a) p q * (f p q + -f q p) + d_D (d_off k + a) p q * (f p q + f q p) = 2 * d_D (d_off k + a) p q * f p q -/ ring
      --> z : ¬k = 1
      --> ⊢ ∑ x ∈ range 1, d_D (d_off k + a) p q * (f p q + sig x * f q p) = 2 * d_D (d_off k + a) p q * f p q
      · rw [an z q p]; simp [sig]; /-> ⊢ d_D (d_off k + a) p q * (f p q + f p q) = 2 * d_D (d_off k + a) p q * f p q -/ ring
    rw [e]; simp only [mul_sum, ← sum_sub_distrib]; refine sum_congr rfl fun p _ => sum_congr rfl fun q _ => ?_
    --> p : ℕ;  x✝¹ : p ∈ range nM;  q : ℕ;  x✝ : q ∈ range nM
    --> ⊢ x a * (d_Xr (d_off k + a) p q * f p q) = 2 * (x a * (2 * d_D (d_off k + a) p q * f p q)) - (1 + sm k) * (x a * (d_Tk k (d_off k + a) p q * f p q))
    simp only [d_Xr, d_Tt, (tk a (mem_range.1 ha)).1, Nat.cast_ofNat, Nat.cast_one]; /-> ⊢ x a * ((4 * d_D (d_off k + a) p q - (1 + sm k) * d_Tk k (d_off k + a) p q) * f p q) = … -/ ring
  rw [sum_add_distrib] at B'; rw [f4, f3] at p; simp only [dx]; linarith
theorem d_lower (hO : IntO.Facts) (hC : IntC.Facts) (h1 : One.Facts) (hW : Pw.Facts) (h : LowD.Facts) {ψ : Config 7 → ℝ} (hψ : Test ψ) (pa : Pauli 4 ψ) (n : ∫ x, ψ x ^ 2 = 1) :
    d_low ≤ (molecule 7 4 nuclei).energy ψ := by
  obtain ⟨m, g1, g2⟩ := exists_spinOrbitals (n := 2 * nM) (· / nM) (f := fun P => (d_φ (P % nM)).1) (by norm_num) pa hψ.trial.rapid n (fun _ _ => rt _)
    (psd_congr h.2.2.2.2.2.2.1 fun P _ Q _ => by
      --> P : ℕ;  x✝¹ : P < 2 * nM;  Q : ℕ;  x✝ : Q < 2 * nM
      --> ⊢ dl P Q - dl (P / nM) (Q / nM) * ∑ a ∈ range nM, d_U (P % nM) a * d_SU (Q % nM) a = SpinOrbitals.δ P Q - SpinOrbitals.δ (P / nM) (Q / nM) * ∫ (y : Space), ↑(d_φ (P % nM)) y * ↑(d_φ (Q % nM)) y
      have l : nM ≤ nA := h1.1.2.1.trans h1.1.2.2.1
      rw [dl_eq, dl_eq, ← FB_16, d_φ, cmb_l]; refine congrArg (fun z => _ - _ * z) (sum_congr rfl fun a ha => ?_)
      --> a : ℕ;  ha : a ∈ range nM
      --> ⊢ d_U (P % nM) a * d_SU (Q % nM) a = d_U (P % nM) a * ((FB 16) (AO a)) (d_φ (Q % nM))
      rw [d_φ, cmb_r, d_SU]; refine congrArg _ (sum_congr rfl fun b hb => ?_)
      --> b : ℕ;  hb : b ∈ range nM  ⊢ d_U (Q % nM) b * Ov a b = d_U (Q % nM) b * ((FB 16) (AO a)) (AO b)
      rw [Ov_eq hO ((mem_range.1 ha).trans_le l) ((mem_range.1 hb).trans_le l)]; /-> ⊢ d_U (Q % nM) b * ∫ (x : Space), ao a x * ao b x = d_U (Q % nM) b * ((FB 16) (AO a)) (AO b) -/ rfl)
  --> m : SpinOrbitals (fun x => x / nM) (spinCount 7 4)
  --> g1 : ∀ p < 2 * nM, ∀ q < 2 * nM, p / nM = q / nM → m.γ p q = spinRdm₁ 4 ψ (p / nM) ↑(d_φ (p % nM)) ↑(d_φ (q % nM))
  --> g2 : ∀ p < 2 * nM, ∀ q < 2 * nM, ∀ r < 2 * nM, ∀ s < 2 * nM, p / nM = r / nM → q / nM = s / nM → m.Γ p q r s = spinRdm₂ 4 ψ (p / nM) (q / nM) ↑(d_φ (p % nM)) ↑(d_φ (q % nM)) ↑(d_φ (r % nM)) ↑(d_φ (s % nM))
  have s := d_sos2 h m; have e := energy_ge hW 4 hψ n
  --> s : 0 ≤ d_c0 + ∑ s ∈ range 2, ∑ p ∈ range nM, ∑ q ∈ range nM, d_hs p s q * m.γ (s * nM + p) (s * nM + q) + ∑ k ∈ range 3, (∑ a ∈ range (d_dim k), ∑ b ∈ range (d_dim k), d_Z1 k a b * m.Γ (d_P k a) (d_Q k a) (d_P k b) (d_Q k b) + ∑ a ∈ range (d_mu k), ∑ p ∈ range nM, ∑ q ∈ range nM, d_Tk k (d_off k + a) p q * m.Γ (d_P k a) (d_Q k a) (k / 2 * nM + p) ((k + 1) / 2 * nM + q))
  --> e : K0 + (E1 4 ψ 0 + E1 4 ψ 1) + ((E2 4 ψ 0 0 + E2 4 ψ 1 1) / 2 + E2 4 ψ 0 1) ≤ (molecule 7 4 nuclei).energy ψ
  have a : ∑ s ∈ range 2, ∑ p ∈ range nM, ∑ q ∈ range nM, d_hs p s q * m.γ (s * nM + p) (s * nM + q) ≤ ∑ s ∈ range 2, E1 4 ψ s := sum_le_sum fun s hs => by
    --> s : ℕ;  hs : s ∈ range 2
    --> ⊢ ∑ p ∈ range nM, ∑ q ∈ range nM, d_hs p s q * m.γ (s * nM + p) (s * nM + q) ≤ E1 4 ψ s
    rw [mem_range] at hs
    --> hs : s < 2
    refine le_trans (sum_congr rfl fun p hp => sum_congr rfl fun q hq => ?_).le (lift1 hO hC h1 (by norm_num) hψ s d_U (fun p q => d_hs p s q) (h.2.2.2.2.2.2.2.2.1 s hs))
    --> p : ℕ;  hp : p ∈ range nM;  q : ℕ;  hq : q ∈ range nM
    --> ⊢ … = d_hs p s q * spinRdm₁ 4 ψ s ↑(cmb nM (d_U p) AO) ↑(cmb nM (d_U q) AO)
    rw [mem_range] at hp hq; beta_reduce; rw [g1 _ (mlt hp hs) _ (mlt hq hs) (by simp only [mdv hp, mdv hq])]; /-> hp : p < nM;  hq : q < nM  ⊢ d_hs p s q * spinRdm₁ 4 ψ ((s * nM + p) / nM) ↑(d_φ ((s * nM + p) % nM)) ↑(d_φ ((s * nM + q) % nM)) = … -/ simp only [mdv hp, mmd hp, mmd hq, d_φ]
  have b := s.trans (add_le_add (add_le_add le_rfl a) (sum_le_sum (g := fun k => E2 4 ψ (k / 2) ((k + 1) / 2) / (1 + sm k)) fun k hk => by
    --> k : ℕ;  hk : k ∈ range 3
    --> ⊢ ∑ a ∈ range (d_dim k), ∑ b ∈ range (d_dim k), d_Z1 k a b * m.Γ (d_P k a) (d_Q k a) (d_P k b) (d_Q k b) + ∑ a ∈ range (d_mu k), ∑ p ∈ range nM, ∑ q ∈ range nM, d_Tk k (d_off k + a) p q * m.Γ (d_P k a) (d_Q k a) (k / 2 * nM + p) ((k + 1) / 2 * nM + q) ≤ E2 4 ψ (k / 2) ((k + 1) / 2) / (1 + sm k)
    rw [mem_range] at hk; rw [le_div_iff₀' (by unfold sm; /-> hk : k < 3  ⊢ 0 < 1 + ↑(if k = 1 then 0 else 1) -/ split_ifs <;> norm_num)]
    --> hk : k < 3  ⊢ (1 + sm k) * (… + …) ≤ E2 4 ψ (k / 2) ((k + 1) / 2)
    refine le_trans (le_of_eq (congrArg _ ?_)) (lift2 hW pa hψ _ _ (d_dim k) (d_mu k) d_φ (d_dp k) (d_dq k) (1 + sm k) (d_Z1 k) (fun a => d_Tk k (d_off k + a))
      fun u hu pu => d_block hP hT hW h hk hu (fun z => pu (by omega)) _ fun _ _ => rfl)
    --> ⊢ … + … = ∑ a ∈ range (d_dim k), ∑ b ∈ range (d_dim k), d_Z1 k a b * spinRdm₂ 4 ψ (k / 2) ((k + 1) / 2) ↑(d_φ (d_dp k a)) ↑(d_φ (d_dq k a)) ↑(d_φ (d_dp k b)) ↑(d_φ (d_dq k b)) + ∑ a ∈ range (d_mu k), ∑ x ∈ range nM, ∑ y ∈ range nM, d_Tk k (d_off k + a) x y * spinRdm₂ 4 ψ (k / 2) ((k + 1) / 2) ↑(d_φ (d_dp k a)) ↑(d_φ (d_dq k a)) ↑(d_φ x) ↑(d_φ y)
    have s1 : k / 2 < 2 := by omega
    have s2 : (k + 1) / 2 < 2 := by omega
    have g {a p q} (ha : a < d_dim k) (hp : p < nM) (hq : q < nM) : m.Γ (d_P k a) (d_Q k a) (k / 2 * nM + p) ((k + 1) / 2 * nM + q) =
        spinRdm₂ 4 ψ (k / 2) ((k + 1) / 2) (d_φ (d_dp k a)).1 (d_φ (d_dq k a)).1 (d_φ p).1 (d_φ q).1 := by
      obtain ⟨x, y⟩ := h.1 k hk a ha
      --> x : d_dp k a < nM;  y : d_dq k a < nM
      rw [d_P, d_Q, g2 _ (mlt x s1) _ (mlt y s2) _ (mlt hp s1) _ (mlt hq s2)] <;> simp only [mdv x, mdv y, mdv hp, mdv hq, mmd x, mmd y, mmd hp, mmd hq]
    refine congrArg₂ _ (sum_congr rfl fun a ha => sum_congr rfl fun b hb => ?_) (sum_congr rfl fun a ha => sum_congr rfl fun p hp => sum_congr rfl fun q hq => ?_)
    --> a : ℕ;  ha : a ∈ range (d_dim k);  b : ℕ;  hb : b ∈ range (d_dim k)
    --> ⊢ d_Z1 k a b * m.Γ (d_P k a) (d_Q k a) (d_P k b) (d_Q k b) = d_Z1 k a b * spinRdm₂ 4 ψ (k / 2) ((k + 1) / 2) ↑(d_φ (d_dp k a)) ↑(d_φ (d_dq k a)) ↑(d_φ (d_dp k b)) ↑(d_φ (d_dq k b))
    · have x := h.1 k hk b (mem_range.1 hb); /-> x : d_dp k b < nM ∧ d_dq k b < nM -/ exact congrArg _ (g (mem_range.1 ha) x.1 x.2)
    --> a : ℕ;  ha : a ∈ range (d_mu k);  p : ℕ;  hp : p ∈ range nM;  q : ℕ;  hq : q ∈ range nM
    --> ⊢ … = d_Tk k (d_off k + a) p q * spinRdm₂ 4 ψ (k / 2) ((k + 1) / 2) ↑(d_φ (d_dp k a)) ↑(d_φ (d_dq k a)) ↑(d_φ p) ↑(d_φ q)
    · exact congrArg _ (g ((mem_range.1 ha).trans_le (h.2.2.1 k hk).1) (mem_range.1 hp) (mem_range.1 hq))))
  --> b : 0 ≤ d_c0 + ∑ s ∈ range 2, E1 4 ψ s + ∑ i ∈ range 3, E2 4 ψ (i / 2) ((i + 1) / 2) / (1 + sm i)
  norm_num [sum_range_succ, sm] at b; rw [d_low]; /-> b : 0 ≤ d_c0 + (E1 4 ψ 0 + E1 4 ψ 1) + (E2 4 ψ 0 0 / 2 + E2 4 ψ 0 1 + E2 4 ψ 1 1 / 2)  ⊢ K0 - d_c0 ≤ (molecule 7 4 nuclei).energy ψ -/ linarith
end
end W
end
end

-- Module LowQ
def LowQ.Facts : Prop :=
  (∀ «k» : ℕ, «k» < (3 : ℕ) → (∀ «a» : ℕ, «a» < (Numerics.«q_dim» «k») → (((Numerics.«q_dp» «k» «a») < Numerics.«nM») ∧ ((Numerics.«q_dq» «k» «a») < Numerics.«nM»)))) ∧
  (∀ «k» : ℕ, «k» < (3 : ℕ) → (∀ «x» : ℕ, «x» < Numerics.«nM» → (∀ «y» : ℕ, «y» < Numerics.«nM» → … (the rest restates the numerics in Lean)
section
noncomputable section
namespace W
open QM Real Finset MeasureTheory Numerics

theorem q_pk : PosKernel q_Gr := ((posKernel_rank_one fun i => if i = 0 then 0 else q_sc i).mul (pk_ragged q_blk q_len fun i k => q_L (q_lo i + k))).congr fun i j => by
  --> ⊢ (((if i = 0 then 0 else q_sc i) * if j = 0 then 0 else q_sc j) * if q_blk i = q_blk j then ∑ k ∈ range (min (q_len i) (q_len j)), q_L (q_lo i + k) * q_L (q_lo j + k) else 0) = q_Gr i j
  by_cases a : i = 0 <;> by_cases b : j = 0 <;> simp [q_Gr, q_dot, a, b]
theorem q_Gr0 (j) : q_Gr 0 j = 0 := by simp [q_Gr]
theorem q_Gr1 (j) : q_Gr j 0 = 0 := by simp [q_Gr]
theorem q_ZT_c (P Q R S) : q_ZT P Q R S = q_ZT R S P Q := by
  have e (p : Prop) [Decidable p] (s : Finset ℕ) (F : ℕ → ℝ) : (if p then ∑ i ∈ s, F i else 0) = ∑ i ∈ s, if p then F i else 0 := by split_ifs <;> simp
  simp only [q_ZT, Nat.cast_zero, Nat.cast_one, e]; rw [sw22]
  refine sum_congr rfl fun d _ => sum_congr rfl fun i _ => sum_congr rfl fun e _ => sum_congr rfl fun j _ => ?_
  --> d : ℕ;  x✝³ : d ∈ range q_nd;  i : ℕ;  x✝² : i ∈ range 2;  e : ℕ;  x✝¹ : e ∈ range q_nd;  j : ℕ
  --> x✝ : j ∈ range 2
  --> ⊢ (if q_t e j = S then if q_t d i = Q ∧ q_t e (1 - j) = q_t d (1 - i) then (if j = i then -1 else 1) * q_Gr (q_iT e P) (q_iT d R) else 0 else 0) = if q_t d i = Q then if q_t e j = S ∧ q_t d (1 - i) = q_t e (1 - j) then (if i = j then -1 else 1) * q_Gr (q_iT d R) (q_iT e P) else 0 else 0
  rw [q_pk.symm]; /-> ⊢ (if q_t e j = S then if … then (if j = i then -1 else 1) * q_Gr (q_iT d R) (q_iT e P) else 0 else 0) = … -/ split_ifs <;> first | rfl | omega
theorem q_Z_c (P Q R S) : q_Z P Q R S = q_Z R S P Q := by
  unfold q_Z; rw [q_ZT_c P, q_pk.symm (q_g 2 P Q)]; simp only [q_pk.symm (q_g _ P S), q_C, q_pk.symm (q_gc _ _ P), and_comm (a := Q % nM < q_nc)]
  by_cases z : Q = S
  --> z : Q = S  ⊢ (long)
  · subst z; rfl
  --> z : ¬Q = S  ⊢ (long)
  · rw [if_neg z, if_neg (Ne.symm z)]
theorem q_Z_0 {P Q} (h : q_S (P % nM) (Q % nM) = 0) (R S) : q_Z P Q R S = 0 := by
  obtain ⟨a, b, c⟩ : ¬P % nM < q_nc ∧ ¬Q % nM < q_nc ∧ (¬P % nM < m1 ∨ ¬Q % nM < m1) := by unfold q_S at h; split_ifs at h; /-> h✝ : ¬(P % nM < q_nc ∨ Q % nM < q_nc ∨ P % nM < m1 ∧ Q % nM < m1);  h : 0 = 0 -/ omega
  rcases c with c | c <;> simp [q_Z, sum_range_succ, q_g, q_C, q_gc, oc_eq, q_Gr0, q_Gr1, a, b, c, -not_lt]
theorem q_S_c (p q) : q_S p q = q_S q p := by unfold q_S; /-> ⊢ (if p < q_nc ∨ q < q_nc ∨ p < m1 ∧ q < m1 then 1 else 0) = if q < q_nc ∨ p < q_nc ∨ q < m1 ∧ p < m1 then 1 else 0 -/ split_ifs <;> omega
def q_φ (p : ℕ) : TV := cmb nM (q_U p) AO
def q_sy (c l : ℕ) : R2 := sy c (q_φ (q_hp l)) (q_φ (q_hq l))
def q_KV (c i : ℕ) : R2 := cm2 q_nH (q_K i c) (q_sy c)
def q_DV (c d : ℕ) : R2 := DV q_φ c (q_D d)
section
variable (h : LowQ.Facts)
include h
theorem q_ex {k} (hk : k < 3) {X Y : ℕ → ℕ → ℝ} (hX : ∀ x < nM, ∀ y < nM, q_S x y = 0 → X x y = 0) (hY : k ≠ 1 → ∀ x y, Y x y = -Y y x) :
    ∑ x ∈ range nM, ∑ y ∈ range nM, X x y * Y x y = ∑ a ∈ range (q_dim k), (X (q_dp k a) (q_dq k a) - sm k * X (q_dq k a) (q_dp k a)) * Y (q_dp k a) (q_dq k a) := by
  refine expand (h.1 k hk) (fun x y => ?_) fun x hx y hy => ?_
  --> x y : ℕ  ⊢ sm k * Y x y = -(sm k * Y y x)
  · by_cases z : k = 1
    --> z : k = 1
    · simp [sm, z]
    --> z : ¬k = 1
    · rw [hY z]; ring
  --> x : ℕ;  hx : x < nM;  y : ℕ;  hy : y < nM
  --> ⊢ X x y = 0 ∨ sm k = 1 ∧ x = y ∨ ∑ a ∈ range (q_dim k), ((if q_dp k a = x ∧ q_dq k a = y then 1 else 0) + if q_dq k a = x ∧ q_dp k a = y then sm k else 0) = 1
  rcases h.2.1 k hk x hx y hy with z | z | z
  --> z : q_S x y = 0
  · exact .inl (hX x hx y hy z)
  --> z : k ≠ 1 ∧ x = y
  · exact .inr (.inl ⟨by simp [sm, z.1], z.2⟩)
  --> z : ∑ a ∈ range (q_dim k), ((if q_dp k a = x ∧ q_dq k a = y then 1 else 0) + if q_dq k a = x ∧ q_dp k a = y then if k = 1 then 0 else 1 else 0) = 1
  · refine .inr (.inr ?_); have := congrArg (Nat.cast (R := ℝ)) z; unfold sm; push_cast at this ⊢; /-> this : ∑ x_1 ∈ range (q_dim k), ((if q_dp k x_1 = x ∧ q_dq k x_1 = y then 1 else 0) + if q_dq k x_1 = x ∧ q_dp k x_1 = y then if k = 1 then 0 else 1 else 0) = 1  ⊢ ∑ x_1 ∈ range (q_dim k), ((if q_dp k x_1 = x ∧ q_dq k x_1 = y then 1 else 0) + if q_dq k x_1 = x ∧ q_dp k x_1 = y then if k = 1 then 0 else 1 else 0) = 1 -/ exact this
theorem q_red {X Y : ℕ → ℕ → ℝ} (hX : ∀ P Q, q_S (P % nM) (Q % nM) = 0 → X P Q = 0) (hY : ∀ x y, Y x y = -Y y x) :
    ∑ P ∈ range (2 * nM), ∑ Q ∈ range (2 * nM), X P Q * Y P Q = ∑ k ∈ range 3, ∑ a ∈ range (q_dim k), (X (q_P k a) (q_Q k a) - X (q_Q k a) (q_P k a)) * Y (q_P k a) (q_Q k a) := by
  rw [blocks nM X Y hY]; refine sum_congr rfl fun k hk => ?_; rw [mem_range] at hk
  --> k : ℕ;  hk : k < 3
  --> ⊢ ∑ p ∈ range nM, ∑ q ∈ range nM, (X (k / 2 * nM + p) ((k + 1) / 2 * nM + q) - if k = 1 then X ((k + 1) / 2 * nM + q) (k / 2 * nM + p) else 0) * Y (k / 2 * nM + p) ((k + 1) / 2 * nM + q) = …
  have e (z : k ≠ 1) : (k + 1) / 2 = k / 2 := by omega
  rw [q_ex h hk (Y := fun p q => Y (k / 2 * nM + p) ((k + 1) / 2 * nM + q))]
  --> ⊢ ∑ a ∈ range (q_dim k), ((X (k / 2 * nM + q_dp k a) ((k + 1) / 2 * nM + q_dq k a) - if k = 1 then X ((k + 1) / 2 * nM + q_dq k a) (k / 2 * nM + q_dp k a) else 0) - sm k * (X (k / 2 * nM + q_dq k a) ((k + 1) / 2 * nM + q_dp k a) - if k = 1 then X ((k + 1) / 2 * nM + q_dp k a) (k / 2 * nM + q_dq k a) else 0)) * Y (k / 2 * nM + q_dp k a) ((k + 1) / 2 * nM + q_dq k a) = …
  · refine sum_congr rfl fun a _ => ?_; unfold q_P q_Q
    --> a : ℕ;  x✝ : a ∈ range (q_dim k)
    --> ⊢ … = (X (k / 2 * nM + q_dp k a) ((k + 1) / 2 * nM + q_dq k a) - X ((k + 1) / 2 * nM + q_dq k a) (k / 2 * nM + q_dp k a)) * Y (k / 2 * nM + q_dp k a) ((k + 1) / 2 * nM + q_dq k a)
    by_cases z : k = 1
    --> z : k = 1
    · simp [z, sm]
    --> z : ¬k = 1
    · simp [z, sm, e z]
  --> ⊢ ∀ x < nM, ∀ y < nM, q_S x y = 0 → (X (k / 2 * nM + x) ((k + 1) / 2 * nM + y) - if k = 1 then X ((k + 1) / 2 * nM + y) (k / 2 * nM + x) else 0) = 0
  · intro x hx y hy z; rw [hX _ _ (by rwa [mmd hx, mmd hy]), hX _ _ (by rwa [mmd hx, mmd hy, q_S_c])]; /-> x : ℕ;  hx : x < nM;  y : ℕ;  hy : y < nM;  z : q_S x y = 0  ⊢ (0 - if k = 1 then 0 else 0) = 0 -/ simp
  --> ⊢ k ≠ 1 → ∀ (x y : ℕ), Y (k / 2 * nM + x) ((k + 1) / 2 * nM + y) = -Y (k / 2 * nM + y) ((k + 1) / 2 * nM + x)
  · intro z x y; rw [e z]; exact hY _ _
theorem q_sos (m : SpinOrbitals (· / nM) (spinCount 7 5)) : 0 ≤ Ev m (2 * nM) q_c0 q_h q_Z +
    ∑ d ∈ range q_nd, ∑ P ∈ range (2 * nM), ∑ Q ∈ range (2 * nM), q_TT d P Q * m.Γ P Q (q_t d 0) (q_t d 1) := by
  have ho (j x) : oc j x = 0 ∨ oc j x = 1 ∧ x / nM = j % 2 := by rw [oc_eq]; split_ifs with z; exacts [.inr ⟨rfl, z.1⟩, .inl rfl]
  have a := sum_nonneg (s := range 2) fun j _ => sos_G m (2 * nM) q_pk (q_g j) (q_iV 2 j)
  --> a : 0 ≤ ∑ i ∈ range 2, Ev m (2 * nM) (q_Gr (q_iV 2 i) (q_iV 2 i)) (fun P R => ∑ Q ∈ range (2 * nM), q_Gr (q_g i P Q) (q_g i R Q) + 2 * q_Gr (q_g i P R) (q_iV 2 i)) fun P S R Q => -q_Gr (q_g i P Q) (q_g i R S)
  have b := sum_nonneg (s := range 4) fun j _ => sos_Ch m (2 * nM) q_pk (q_gc 1 j) (ho j)
  have c := sum_nonneg (s := range 4) fun j _ => sos_Cp m (2 * nM) q_pk (q_gc 0 j) (ho j)
  --> c : 0 ≤ ∑ i ∈ range 4, Ev m (2 * nM) 0 (fun P Q => q_Gr (q_gc 0 i P) (q_gc 0 i Q) * (↑(spinCount 7 5 (i % 2)) - SpinOrbitals.δ (Q / nM) (i % 2))) fun P X Q Y => if X = Y then -(q_Gr (q_gc 0 i P) (q_gc 0 i Q) * oc i X) else 0
  have t := sos_T m (2 * nM) q_pk q_nd q_t q_iT (q_iV 1) fun d hd i hi => mem_range.2 (h.2.2.2.1 d (mem_range.1 hd) i (mem_range.1 hi))
  have s := add_nonneg (add_nonneg (add_nonneg (add_nonneg (add_nonneg a (sos_Q m (2 * nM) q_pk (q_g 2))) (sos_Q1 m (2 * nM) q_pk (q_iV 0))) b) c) t
  rw [← add_assoc, Ev_sum, Ev_sum, Ev_sum, Ev_add, Ev_add, Ev_add, Ev_add, Ev_add] at s
  have n (j) : (spinCount 7 5 (j % 2) : ℝ) = q_cnt j := by rcases Nat.mod_two_eq_zero_or_one j with z | z <;> simp [q_cnt, spinCount, z]
  have d (a b) : SpinOrbitals.δ a b = dl a b := (dl_eq a b).symm
  refine s.trans_eq (congrArg₂ _ (Ev_cg m ?_ (fun P Q => ?_) fun P Q R S => ?_) ?_)
  --> ⊢ ∑ j ∈ range 2, q_Gr (q_iV 2 j) (q_iV 2 j) + ∑ P ∈ range (2 * nM), ∑ Q ∈ range (2 * nM), (q_Gr (q_g 2 P Q) (q_g 2 P Q) - q_Gr (q_g 2 P Q) (q_g 2 Q P)) + ∑ P ∈ range (2 * nM), q_Gr (q_iV 0 P) (q_iV 0 P) + ∑ j ∈ range 4, ∑ P ∈ range (2 * nM), q_Gr (q_gc 1 j P) (q_gc 1 j P) * (↑(spinCount 7 5 (j % 2)) + SpinOrbitals.δ (P / nM) (j % 2) - oc j P) + ∑ j ∈ range 4, 0 + 0 = q_c0
  · simp only [n, d, q_c0, q_C, sum_const_zero, add_zero]
  --> P Q : ℕ  ⊢ (long)
  · simp only [n, d, q_h, q_C, Nat.cast_zero, Nat.cast_ofNat]
  --> P Q R S : ℕ  ⊢ (long)
  · have z : (if Q % nM < q_nc ∧ S % nM < q_nc then q_ZT P Q R S else 0) = q_ZT P Q R S := by
      have k (P Q R S) (z : ¬S % nM < q_nc) : q_ZT P Q R S = 0 := sum_eq_zero fun d hd => sum_eq_zero fun i hi =>
        by rw [if_neg fun e : q_t d i = S => z (e ▸ h.2.2.2.2.2.2.2.1 d (mem_range.1 hd) i (mem_range.1 hi))]; try simp
      split_ifs with z; /-> z : Q % nM < q_nc ∧ S % nM < q_nc  ⊢ q_ZT P Q R S = q_ZT P Q R S -/ rfl
      --> z : ¬(Q % nM < q_nc ∧ S % nM < q_nc)  ⊢ 0 = q_ZT P Q R S
      rcases not_and_or.1 z with z | z
      --> z : ¬Q % nM < q_nc
      · rw [q_ZT_c, k _ _ _ _ z]
      --> z : ¬S % nM < q_nc
      · rw [k _ _ _ _ z]
    simp only [q_Z, Nat.cast_zero, z]; simp only [q_ZT, q_C, Nat.cast_zero, Nat.cast_one]; congr 1
    by_cases e : Q = S <;> simp only [e, if_true, if_false, sum_const_zero, sub_mul, sum_sub_distrib, sum_neg_distrib] <;> ring
  --> ⊢ ∑ d ∈ range q_nd, ∑ P ∈ range (2 * nM), ∑ Q ∈ range (2 * nM), (2 * q_Gr (q_iT d Q) (q_iV 1 P) + ∑ e ∈ range q_nd, if q_t e 0 = P ∧ q_t e 1 = Q then ∑ R ∈ range (2 * nM), q_Gr (q_iT d R) (q_iT e R) else 0) * m.Γ P Q (q_t d 0) (q_t d 1) = …
  · simp only [q_TT, Nat.cast_zero, Nat.cast_ofNat]
theorem q_sos2 (m : SpinOrbitals (· / nM) (spinCount 7 5)) : 0 ≤ q_c0 + ∑ s ∈ range 2, ∑ p ∈ range nM, ∑ q ∈ range nM, q_hs p s q * m.γ (s * nM + p) (s * nM + q) +
    ∑ k ∈ range 3, (∑ a ∈ range (q_dim k), ∑ b ∈ range (q_dim k), q_Z1 k a b * m.Γ (q_P k a) (q_Q k a) (q_P k b) (q_Q k b) +
      ∑ a ∈ range (q_mu k), ∑ p ∈ range nM, ∑ q ∈ range nM, q_Tk k (q_off k + a) p q * m.Γ (q_P k a) (q_Q k a) (k / 2 * nM + p) ((k + 1) / 2 * nM + q)) := by
  refine (q_sos h m).trans_eq ?_; rw [sum_add_distrib, ← add_assoc, Ev]; refine congrArg₂ _ (congrArg₂ _ (congrArg _ ?_) ?_) ?_
  --> ⊢ ∑ P ∈ range (2 * nM), ∑ Q ∈ range (2 * nM), q_h P Q * m.γ P Q = …
  · have e (F : ℕ → ℝ) : ∑ P ∈ range (2 * nM), F P = ∑ s ∈ range 2, ∑ p ∈ range nM, F (s * nM + p) := by simp [sum_modes, sum_range_succ, sum_add_distrib]
    rw [e]; refine sum_congr rfl fun s hs => sum_congr rfl fun p hp => ?_
    --> s : ℕ;  hs : s ∈ range 2;  p : ℕ;  hp : p ∈ range nM
    --> ⊢ ∑ Q ∈ range (2 * nM), q_h (s * nM + p) Q * m.γ (s * nM + p) Q = …
    rw [e]; refine sum_eq_single_of_mem s hs fun t _ z => sum_eq_zero fun q hq => ?_
    --> t : ℕ;  x✝ : t ∈ range 2;  z : t ≠ s;  q : ℕ;  hq : q ∈ range nM
    --> ⊢ q_h (s * nM + p) (t * nM + q) * m.γ (s * nM + p) (t * nM + q) = 0
    rw [m.γ_eq_zero, mul_zero]; simp only [mdv (mem_range.1 hp), mdv (mem_range.1 hq)]; exact z.symm
  --> ⊢ ∑ P ∈ range (2 * nM), ∑ Q ∈ range (2 * nM), ∑ R ∈ range (2 * nM), ∑ S ∈ range (2 * nM), q_Z P Q R S * m.Γ P Q R S = ∑ x ∈ range 3, ∑ a ∈ range (q_dim x), ∑ b ∈ range (q_dim x), q_Z1 x a b * m.Γ (q_P x a) (q_Q x a) (q_P x b) (q_Q x b)
  · have e (P Q) := q_red h (X := q_Z P Q) (Y := m.Γ P Q) (fun R S z => by rw [q_Z_c, q_Z_0 z]) fun _ _ => m.Γ_swap_right ..
    --> e : ∀ (P Q : ℕ), ∑ P_1 ∈ range (2 * nM), ∑ Q_1 ∈ range (2 * nM), q_Z P Q P_1 Q_1 * m.Γ P Q P_1 Q_1 = ∑ k ∈ range 3, ∑ a ∈ range (q_dim k), (q_Z P Q (q_P k a) (q_Q k a) - q_Z P Q (q_Q k a) (q_P k a)) * m.Γ P Q (q_P k a) (q_Q k a)
    simp only [e]; rw [sw2, sum_comm]; refine sum_congr rfl fun k hk => ?_; rw [sw2, sum_comm, sum_comm (s := range (q_dim k)) (t := range (q_dim k))]; refine sum_congr rfl fun b hb => ?_
    --> k : ℕ;  hk : k ∈ range 3;  b : ℕ;  hb : b ∈ range (q_dim k)
    --> ⊢ ∑ x ∈ range (2 * nM), ∑ j ∈ range (2 * nM), (q_Z x j (q_P k b) (q_Q k b) - q_Z x j (q_Q k b) (q_P k b)) * m.Γ x j (q_P k b) (q_Q k b) = ∑ x ∈ range (q_dim k), q_Z1 k x b * m.Γ (q_P k x) (q_Q k x) (q_P k b) (q_Q k b)
    rw [q_red h (Y := fun P Q => m.Γ P Q (q_P k b) (q_Q k b)) (fun P Q z => by simp [q_Z_0 z]) fun _ _ => m.Γ_swap_left ..]
    --> ⊢ ∑ k_1 ∈ range 3, ∑ a ∈ range (q_dim k_1), (q_Z (q_P k_1 a) (q_Q k_1 a) (q_P k b) (q_Q k b) - q_Z (q_P k_1 a) (q_Q k_1 a) (q_Q k b) (q_P k b) - (q_Z (q_Q k_1 a) (q_P k_1 a) (q_P k b) (q_Q k b) - q_Z (q_Q k_1 a) (q_P k_1 a) (q_Q k b) (q_P k b))) * m.Γ (q_P k_1 a) (q_Q k_1 a) (q_P k b) (q_Q k b) = …
    refine sum_eq_single_of_mem k hk fun j hj z => sum_eq_zero fun a ha => ?_
    --> j : ℕ;  hj : j ∈ range 3;  z : j ≠ k;  a : ℕ;  ha : a ∈ range (q_dim j)
    --> ⊢ (q_Z (q_P j a) (q_Q j a) (q_P k b) (q_Q k b) - q_Z (q_P j a) (q_Q j a) (q_Q k b) (q_P k b) - (q_Z (q_Q j a) (q_P j a) (q_P k b) (q_Q k b) - q_Z (q_Q j a) (q_P j a) (q_Q k b) (q_P k b))) * m.Γ (q_P j a) (q_Q j a) (q_P k b) (q_Q k b) = 0
    rw [mem_range] at hk hj ha hb; have x := h.1 k hk b hb; have y := h.1 j hj a ha
    --> hk : k < 3;  hb : b < q_dim k;  hj : j < 3;  ha : a < q_dim j;  x : q_dp k b < nM ∧ q_dq k b < nM
    --> y : q_dp j a < nM ∧ q_dq j a < nM
    rw [m.Γ_eq_zero, mul_zero]; simp only [q_P, q_Q, mdv x.1, mdv x.2, mdv y.1, mdv y.2]; omega
  --> ⊢ ∑ d ∈ range q_nd, ∑ P ∈ range (2 * nM), ∑ Q ∈ range (2 * nM), q_TT d P Q * m.Γ P Q (q_t d 0) (q_t d 1) = ∑ x ∈ range 3, ∑ a ∈ range (q_mu x), ∑ p ∈ range nM, ∑ q ∈ range nM, q_Tk x (q_off x + a) p q * m.Γ (q_P x a) (q_Q x a) (x / 2 * nM + p) ((x + 1) / 2 * nM + q)
  · have e (F : ℕ → ℝ) (n) : ∑ d ∈ range (q_off n), F d = ∑ k ∈ range n, ∑ a ∈ range (q_mu k), F (q_off k + a) := by
      induction n with
      --> ⊢ ∑ d ∈ range (q_off 0), F d = ∑ k ∈ range 0, ∑ a ∈ range (q_mu k), F (q_off k + a)
      | zero => simp [q_off]
      --> ih : ∑ d ∈ range (q_off n), F d = ∑ k ∈ range n, ∑ a ∈ range (q_mu k), F (q_off k + a)
      --> ⊢ ∑ d ∈ range (q_off (n + 1)), F d = ∑ k ∈ range (n + 1), ∑ a ∈ range (q_mu k), F (q_off k + a)
      | succ n ih => rw [sum_range_succ, ← ih, ← sum_range_add]; /-> ⊢ ∑ d ∈ range (q_off (n + 1)), F d = ∑ x ∈ range (q_off n + q_mu n), F x -/ simp only [q_off, sum_range_succ]
    rw [q_nd, e]; refine sum_congr rfl fun k hk => sum_congr rfl fun a ha => ?_
    --> k : ℕ;  hk : k ∈ range 3;  a : ℕ;  ha : a ∈ range (q_mu k)
    --> ⊢ ∑ P ∈ range (2 * nM), ∑ Q ∈ range (2 * nM), q_TT (q_off k + a) P Q * m.Γ P Q (q_t (q_off k + a) 0) (q_t (q_off k + a) 1) = ∑ p ∈ range nM, ∑ q ∈ range nM, q_Tk k (q_off k + a) p q * m.Γ (q_P k a) (q_Q k a) (k / 2 * nM + p) ((k + 1) / 2 * nM + q)
    obtain ⟨l, t⟩ := h.2.2.1 k (mem_range.1 hk); obtain ⟨-, t0, t1⟩ := t a (mem_range.1 ha)
    --> l : q_mu k ≤ q_dim k
    --> t : ∀ a < q_mu k, q_tk (q_off k + a) = k ∧ q_t (q_off k + a) 0 = q_P k a ∧ q_t (q_off k + a) 1 = q_Q k a
    --> t0 : q_t (q_off k + a) 0 = q_P k a;  t1 : q_t (q_off k + a) 1 = q_Q k a
    have x := h.1 k (mem_range.1 hk) a ((mem_range.1 ha).trans_le l)
    --> x : q_dp k a < nM ∧ q_dq k a < nM
    rw [t0, t1, blocks nM _ (fun P Q => m.Γ P Q (q_P k a) (q_Q k a)) fun _ _ => m.Γ_swap_left .., sum_eq_single_of_mem k hk]
    --> ⊢ ∑ p ∈ range nM, ∑ q ∈ range nM, (q_TT (q_off k + a) (k / 2 * nM + p) ((k + 1) / 2 * nM + q) - if k = 1 then q_TT (q_off k + a) ((k + 1) / 2 * nM + q) (k / 2 * nM + p) else 0) * m.Γ (k / 2 * nM + p) ((k + 1) / 2 * nM + q) (q_P k a) (q_Q k a) = …
    · simp only [q_Tk, Nat.cast_zero, m.Γ_comm (p := q_P k a)]
    --> ⊢ ∀ b ∈ range 3, b ≠ k → ∑ p ∈ range nM, ∑ q ∈ range nM, (q_TT (q_off k + a) (b / 2 * nM + p) ((b + 1) / 2 * nM + q) - if b = 1 then q_TT (q_off k + a) ((b + 1) / 2 * nM + q) (b / 2 * nM + p) else 0) * m.Γ (b / 2 * nM + p) ((b + 1) / 2 * nM + q) (q_P k a) (q_Q k a) = 0
    · refine fun j hj z => sum_eq_zero fun p hp => sum_eq_zero fun q hq => ?_
      --> j : ℕ;  hj : j ∈ range 3;  z : j ≠ k;  p : ℕ;  hp : p ∈ range nM;  q : ℕ;  hq : q ∈ range nM
      --> ⊢ (q_TT (q_off k + a) (j / 2 * nM + p) ((j + 1) / 2 * nM + q) - if j = 1 then q_TT (q_off k + a) ((j + 1) / 2 * nM + q) (j / 2 * nM + p) else 0) * m.Γ (j / 2 * nM + p) ((j + 1) / 2 * nM + q) (q_P k a) (q_Q k a) = 0
      rw [mem_range] at hk hj hp hq; rw [m.Γ_eq_zero, mul_zero]; simp only [q_P, q_Q, mdv x.1, mdv x.2, mdv hp, mdv hq]; omega
end
section
variable (hP : IntP.Facts) (hT : Two.Facts)
include hP hT
theorem q_EE_eq (p q r s) : q_EE p q r s = eri (q_φ p) (q_φ q) (q_φ r) (q_φ s) := by
  have h0 {b c d} (p) (hb : b ∈ range nM) (hc : c ∈ range nM) (hd : d ∈ range nM) : ∑ a ∈ range nM, q_U p a * P_G (pix a b) (pix c d) = eri (q_φ p) (AO b) (AO c) (AO d) :=
    e1 fun a ha => GG_eq hP hT ha hb hc hd
  have h1 {b c d p} (l : p < q_nc) (hb : b ∈ range nM) (hc : c ∈ range nM) (hd : d ∈ range nM) : q_H1 (pix c d) b p = eri (q_φ p) (AO b) (AO c) (AO d) := by
    rw [q_H1, if_pos l]; /-> ⊢ ∑ a ∈ range nM, q_U p a * P_G (pix a b) (pix c d) = eri (q_φ p) (AO b) (AO c) (AO d) -/ exact h0 p hb hc hd
  have tri (u v G : ℕ → ℝ) (n) : ∑ b ∈ range n, (v b * (∑ a ∈ range b, u a * G (pix a b) + u b * G (pix b b) / 2) + u b * (∑ a ∈ range b, v a * G (pix a b) + v b * G (pix b b) / 2))
      = ∑ b ∈ range n, v b * ∑ a ∈ range n, u a * G (pix a b) := by
    induction n with
    --> ⊢ ∑ b ∈ range 0, … = ∑ b ∈ range 0, v b * ∑ a ∈ range 0, u a * G (pix a b)
    | zero => simp
    | succ n ih =>
      --> ih : ∑ b ∈ range n, (v b * (∑ a ∈ range b, u a * G (pix a b) + u b * G (pix b b) / 2) + u b * (∑ a ∈ range b, v a * G (pix a b) + v b * G (pix b b) / 2)) = ∑ b ∈ range n, v b * ∑ a ∈ range n, u a * G (pix a b)
      --> ⊢ ∑ b ∈ range (n + 1), … = ∑ b ∈ range (n + 1), v b * ∑ a ∈ range (n + 1), u a * G (pix a b)
      have e : ∑ b ∈ range n, v b * (u n * G (pix n b)) = u n * ∑ a ∈ range n, v a * G (pix a n) := by
        rw [mul_sum]; exact sum_congr rfl fun b _ => by rw [pix_c n b]; ring
      rw [sum_range_succ, ih]; simp only [sum_range_succ, mul_add, sum_add_distrib, e]; ring
  have j1 {c d p q} (l : p ≤ q) (hc : c ∈ range nM) (hd : d ∈ range nM) : q_J1 (pix c d) p q = eri (q_φ p) (q_φ q) (AO c) (AO d) := by
    rw [q_J1, if_pos l]; split_ifs with k
    --> k : p < q_nc  ⊢ ∑ b ∈ range nM, q_U q b * q_H1 (pix c d) b p = eri (q_φ p) (q_φ q) (AO c) (AO d)
    · exact e2 fun b hb => h1 k hb hc hd
    --> k : ¬p < q_nc
    --> ⊢ ∑ b ∈ range nM, (q_U q b * q_H1 (pix c d) b p + q_U p b * q_H1 (pix c d) b q) = eri (q_φ p) (q_φ q) (AO c) (AO d)
    · have k' : ¬ q < q_nc := by omega
      simp only [q_H1, k, k', if_false]
      --> ⊢ ∑ x ∈ range nM, (q_U q x * (∑ a ∈ range x, q_U p a * P_G (pix a x) (pix c d) + q_U p x * P_G (pix x x) (pix c d) / 2) + q_U p x * (∑ a ∈ range x, q_U q a * P_G (pix a x) (pix c d) + q_U q x * P_G (pix x x) (pix c d) / 2)) = eri (q_φ p) (q_φ q) (AO c) (AO d)
      exact (tri (q_U p) (q_U q) (fun x => P_G x (pix c d)) nM).trans (e2 fun b hb => h0 p hb hc hd)
  have j2 {p q} (l : p ≤ q) (r s) : ∑ d ∈ range nM, q_U s d * q_J3 p q d r = eri (q_φ p) (q_φ q) (q_φ r) (q_φ s) := by
    simp only [q_J3]; /-> ⊢ ∑ d ∈ range nM, q_U s d * ∑ c ∈ range nM, q_U r c * q_J1 (pix c d) p q = eri (q_φ p) (q_φ q) (q_φ r) (q_φ s) -/ exact e4 fun d hd => e3 fun c hc => j1 l hc hd
  have j3 {p q} (l : p ≤ q) (r s) : q_EJ p q r s = eri (q_φ p) (q_φ q) (q_φ r) (q_φ s) := by
    simp only [q_EJ, q_J2, q_J4, l, if_true, j2 l]; split_ifs; /-> h✝ : r < m1  ⊢ eri (q_φ p) (q_φ q) (q_φ r) (q_φ s) = eri (q_φ p) (q_φ q) (q_φ r) (q_φ s) -/ exacts [rfl, eri_r .., rfl]
  have j4 (p q r s) : q_ES p q r s = eri (q_φ p) (q_φ q) (q_φ r) (q_φ s) := by
    unfold q_ES; split_ifs with l; /-> l : p ≤ q  ⊢ q_EJ p q r s = eri (q_φ p) (q_φ q) (q_φ r) (q_φ s) -/ exacts [j3 l r s, (j3 (by omega) r s).trans (eri_l ..)]
  unfold q_EE; split_ifs with a b l
  --> a : q < m1  ⊢ q_ES p q r s = eri (q_φ p) (q_φ q) (q_φ r) (q_φ s)
  · exact j4 ..
  --> a : ¬q < m1;  b : r < m1  ⊢ q_ES r s p q = eri (q_φ p) (q_φ q) (q_φ r) (q_φ s)
  · exact (j4 ..).trans (eri_c ..)
  --> a : ¬q < m1;  b : ¬r < m1;  l : p < q_nc
  --> ⊢ ∑ d ∈ range nM, q_U r d * q_H3 p s d q = eri (q_φ p) (q_φ q) (q_φ r) (q_φ s)
  · rw [eri_r]; simp only [q_H3, q_H2]; /-> ⊢ ∑ d ∈ range nM, q_U r d * ∑ b ∈ range nM, q_U q b * ∑ c ∈ range nM, q_U s c * q_H1 (pix c d) b p = eri (q_φ p) (q_φ q) (q_φ s) (q_φ r) -/ exact e4 fun d hd => e2 fun b hb => e3 fun c hc => h1 l hb hc hd
  --> a : ¬q < m1;  b : ¬r < m1;  l : ¬p < q_nc  ⊢ q_ES p q r s = eri (q_φ p) (q_φ q) (q_φ r) (q_φ s)
  · exact j4 ..
theorem q_KK_eq (i c j) : q_KK i c j = B2 (q_KV c i) (q_KV c j) := by
  have m (l j) : q_M l c j = B2 (q_sy c l) (q_sy c j) := by simp [q_M, q_ME, q_sy, B2_sy, q_EE_eq hP hT]
  have k {i j} (l : j ≤ i) : q_KMK i c j = B2 (q_KV c i) (q_KV c j) := by rw [q_KV, cm2_l]; /-> ⊢ q_KMK i c j = ∑ i_1 ∈ range q_nH, q_K i c i_1 * (B2 (q_sy c i_1)) (q_KV c j) -/ simp only [q_KMK, l, if_true, q_KM, m, q_KV, cm2_m]
  unfold q_KK; split_ifs with l; /-> l : j ≤ i  ⊢ q_KMK i c j = (B2 (q_KV c i)) (q_KV c j) -/ exacts [k l, (k (by omega)).trans (B2_c ..)]
theorem q_YA_eq {d c a b} (hc : c < ncl (q_tk d)) (ha : a ∈ range nM) (hb : b ∈ range nM) : q_YA d c a b = B2 (q_DV c d) (sy c (AO a) (AO b)) := by
  have k {a b} (ha : a ∈ range nM) (l : b ≤ a) : q_Y (pix a b) c d = B2 (q_DV c d) (sy c (AO a) (AO b)) := by
    rw [B2_c, q_Y]; simp only [q_Yp, if_pos hc]
    --> ⊢ (∑ g ∈ range 8, ∑ a_1 ∈ range nM, if a_1 % 8 = g then ∑ b_1 ∈ range (a_1 + 1), q_DC d c a_1 b_1 * if c = 0 then SMa (pix a b) (pix a_1 b_1) else SMb (pix a b) (pix a_1 b_1) else 0) = (B2 (((sy c) (AO a)) (AO b))) (q_DV c d)
    rw [sum_comm, sum_congr rfl fun i _ => sum_ite_eq_of_mem _ _ _ (mem_range.2 (Nat.mod_lt i (by norm_num : 0 < 8)))]
    --> ⊢ (∑ i ∈ range nM, ∑ b_1 ∈ range (i + 1), q_DC d c i b_1 * if c = 0 then SMa (pix a b) (pix i b_1) else SMb (pix a b) (pix i b_1)) = …
    refine Eq.trans ?_ (DV_ao _ q_U (q_D d) c).symm
    --> ⊢ … = ∑ a_1 ∈ range nM, ∑ b_1 ∈ range nM, (∑ p ∈ range nM, q_U p a_1 * ∑ q ∈ range nM, q_D d p q * q_U q b_1) * (B2 (((sy c) (AO a)) (AO b))) (((sy c) (AO a_1)) (AO b_1))
    rw [sum_low nM (sig c) _ (fun x y => B2 (sy c (AO a) (AO b)) (sy c (AO x) (AO y))) fun x y => by rw [sy_c c (AO x), map_smul, smul_eq_mul]]
    --> ⊢ … = ∑ a_1 ∈ range nM, ∑ b_1 ∈ range (a_1 + 1), (if b_1 < a_1 then ∑ p ∈ range nM, … + sig c * ∑ p ∈ range nM, q_U p b_1 * ∑ q ∈ range nM, q_D d p q * q_U q a_1 else ∑ p ∈ range nM, q_U p a_1 * ∑ q ∈ range nM, q_D d p q * q_U q b_1) * …
    refine sum_congr rfl fun x hx => sum_congr rfl fun y hy => ?_
    --> x : ℕ;  hx : x ∈ range nM;  y : ℕ;  hy : y ∈ range (x + 1)
    --> ⊢ (q_DC d c x y * if c = 0 then SMa (pix a b) (pix x y) else SMb (pix a b) (pix x y)) = (if y < x then ∑ p ∈ range nM, q_U p x * ∑ q ∈ range nM, q_D d p q * q_U q y + sig c * ∑ p ∈ range nM, q_U p y * ∑ q ∈ range nM, q_D d p q * q_U q x else ∑ p ∈ range nM, q_U p x * ∑ q ∈ range nM, q_D d p q * q_U q y) * (B2 (((sy c) (AO a)) (AO b))) (((sy c) (AO x)) (AO y))
    rw [SM_eq hP hT c ha l hx (mem_range_succ_iff.1 hy)]; /-> ⊢ q_DC d c x y * … = (if y < x then ∑ p ∈ range nM, q_U p x * ∑ q ∈ range nM, q_D d p q * q_U q y + sig c * ∑ p ∈ range nM, q_U p y * ∑ q ∈ range nM, q_D d p q * q_U q x else ∑ p ∈ range nM, q_U p x * ∑ q ∈ range nM, q_D d p q * q_U q y) * (B2 (((sy c) (AO a)) (AO b))) (((sy c) (AO x)) (AO y)) -/ rfl
  unfold q_YA; split_ifs with l
  --> l : b ≤ a  ⊢ q_Y (pix a b) c d = (B2 (q_DV c d)) (((sy c) (AO a)) (AO b))
  · exact k ha l
  --> l : ¬b ≤ a  ⊢ sig c * q_Y (pix b a) c d = (B2 (q_DV c d)) (((sy c) (AO a)) (AO b))
  · rw [k hb (by omega), sy_c c (AO a), map_smul, smul_eq_mul]
theorem q_KMD_eq {d c} (hc : c < ncl (q_tk d)) (i) : q_KMD d c i = B2 (q_DV c d) (q_KV c i) := by
  rw [q_KV, cm2_m]; simp only [q_sy, q_φ, sy_r]; /-> ⊢ q_KMD d c i = ∑ x ∈ range q_nH, q_K i c x * ∑ a ∈ range nM, q_U (q_hq x) a * (B2 (q_DV c d)) (((sy c) (cmb nM (q_U (q_hp x)) AO)) (AO a)) -/ simp +contextual only [sy_l, q_KMD, q_Y2, q_Y1, q_YA_eq hP hT hc]
theorem q_DMD_eq {d c} (hc : c < ncl (q_tk d)) (e) : q_DMD d c e = B2 (q_DV c d) (q_DV c e) := by
  refine Eq.trans ?_ (DV_ao _ q_U (q_D e) c).symm
  --> ⊢ q_DMD d c e = ∑ a ∈ range nM, ∑ b ∈ range nM, (∑ p ∈ range nM, q_U p a * ∑ q ∈ range nM, q_D e p q * q_U q b) * (B2 (q_DV c d)) (((sy c) (AO a)) (AO b))
  simp +contextual only [q_DMD, q_YA_eq hP hT hc, q_DA, q_DU]
theorem q_block (hW : Pw.Facts) (h : LowQ.Facts) {k} (hk : k < 3) {u} (hu : Test u) (pu : k ≠ 1 → Pauli 2 u) (f : ℕ → ℕ → ℝ) (df : ∀ p q, ell hu (ten (q_φ p) (q_φ q)) = f p q) :
    (1 + sm k) * (quad (q_dim k) (q_Z1 k) (fun a => f (q_dp k a) (q_dq k a)) +
      ∑ a ∈ range (q_mu k), f (q_dp k a) (q_dq k a) * ∑ x ∈ range nM, ∑ y ∈ range nM, q_Tk k (q_off k + a) x y * f x y) ≤ ∫ y, 1 / KU (y 0 - y 1) * u y ^ 2 := by
  have an (z : k ≠ 1) (x y) : f x y = -f y x := by rw [← df, ← df]; /-> ⊢ (ell hu) ((ten (q_φ x)) (q_φ y)) = -(ell hu) ((ten (q_φ y)) (q_φ x)) -/ exact ell_anti hu (pu z) _ _
  have ls (c p q) : ell hu (sy c (q_φ p) (q_φ q)) = f p q + sig c * f q p := by rw [sy_def, map_add, map_smul, df, df, smul_eq_mul]
  obtain ⟨x, dx⟩ : ∃ x : ℕ → ℝ, ∀ a, f (q_dp k a) (q_dq k a) = x a := ⟨_, fun _ => rfl⟩
  obtain ⟨le, tk⟩ := h.2.2.1 k hk
  --> le : q_mu k ≤ q_dim k
  --> tk : ∀ a < q_mu k, q_tk (q_off k + a) = k ∧ q_t (q_off k + a) 0 = q_P k a ∧ q_t (q_off k + a) 1 = q_Q k a
  have B := block hu hW (q_dim k) (q_mu k) k x (q_sg k) (fun c a => q_KV c (q_kk k a)) (fun c a => q_DV c (q_off k + a)) (fun _ _ => cm2_mem fun _ => sy_mem _ _ _)
    fun _ _ => by unfold q_DV DV; /-> ⊢ (∑ p ∈ range nM, cm2 nM (q_D (q_off k + x✝) p) fun q => ((sy x✝¹) (q_φ p)) (q_φ q)) ∈ cls x✝¹ -/ first | exact Submodule.sum_mem _ fun _ _ => cm2_mem fun _ => sy_mem _ _ _ | exact Submodule.sum_mem _ fun _ _ => Submodule.sum_mem _ fun _ _ => Submodule.smul_mem _ _ (sy_mem _ _ _)
  have cut (F : ℕ → ℝ) : ∑ a ∈ range (q_dim k), (if a < q_mu k then x a else 0) * F a = ∑ a ∈ range (q_mu k), x a * F a := by
    rw [← sum_subset (range_mono le) fun a _ ha => by simp [mem_range.not.1 ha]]; /-> ⊢ ∑ x_1 ∈ range (q_mu k), (if x_1 < q_mu k then x x_1 else 0) * F x_1 = ∑ a ∈ range (q_mu k), x a * F a -/ exact sum_congr rfl fun a ha => by rw [if_pos (mem_range.1 ha)]
  have B' : ∑ c ∈ range (ncl k), (2 * (quad (q_dim k) (q_F1 k c) x - quad (q_dim k) (q_F2 k c) x) + 2 * ∑ a ∈ range (q_mu k), x a * ell hu (q_DV c (q_off k + a))) ≤ ∫ y, 1 / KU (y 0 - y 1) * u y ^ 2 := by
    refine le_trans (sum_congr rfl fun c hc => ?_).le B; rw [mem_range] at hc
    --> c : ℕ;  hc : c < ncl k  ⊢ (long)
    have r {a a' b b' z : ℝ} (h : a = a') (k : b = b') : 2 * (a - b) + 2 * z = 2 * (a' + z - b') := by rw [h, k]; ring
    rw [cut]; refine r (sum_congr rfl fun a _ => ?_) (quad_cg (fun a _ b _ => ?_) x)
    --> a : ℕ;  x✝ : a ∈ range (q_dim k)
    --> ⊢ ∑ j ∈ range (q_dim k), x a * q_F1 k c a j * x j = x a * q_sg k c a * (ell hu) (q_KV c (q_kk k a))
    · have e : ∀ l ∈ range q_nH, ell hu (q_sy c l) = ∑ b ∈ range (q_dim k), (if q_kk k b = l then q_sg k c b else 0) * x b := fun l hl => by
        --> l : ℕ;  hl : l ∈ range q_nH
        --> ⊢ (ell hu) (q_sy c l) = ∑ b ∈ range (q_dim k), (if q_kk k b = l then q_sg k c b else 0) * x b
        obtain ⟨l1, l2, e⟩ := h.2.2.2.2.1 l (mem_range.1 hl)
        --> l1 : q_hp l < nM ∧ q_S (q_hp l) (q_hq l) = 1;  l2 : q_hq l < nM
        --> e : ∀ k < 3, ∀ c < ncl k, ∀ b < q_dim k, q_re k c l b = if q_kk k b = l then q_sg k c b else 0
        trans ∑ p ∈ range nM, ∑ q ∈ range nM, q_e c l p q * f p q
        --> ⊢ (ell hu) (q_sy c l) = ∑ p ∈ range nM, ∑ q ∈ range nM, q_e c l p q * f p q
        · simp [q_sy, ls, q_e, dl_eq, add_mul, sum_add_distrib, l1.1, l2]
        --> ⊢ ∑ p ∈ range nM, ∑ q ∈ range nM, q_e c l p q * f p q = …
        rw [q_ex h hk _ an]
        --> ⊢ ∑ a ∈ range (q_dim k), (q_e c l (q_dp k a) (q_dq k a) - sm k * q_e c l (q_dq k a) (q_dp k a)) * f (q_dp k a) (q_dq k a) = …
        · exact sum_congr rfl fun b hb => by rw [dx]; /-> b : ℕ;  hb : b ∈ range (q_dim k)  ⊢ (q_e c l (q_dp k b) (q_dq k b) - sm k * q_e c l (q_dq k b) (q_dp k b)) * x b = … -/ exact congrArg (· * x b) ((e k hk c hc b (mem_range.1 hb)).trans (by simp))
        --> ⊢ ∀ x < nM, ∀ y < nM, q_S x y = 0 → q_e c l x y = 0
        · intro p _ q _ z; have s := l1.2; have t := q_S_c p q; simp only [q_e, dl_eq]; /-> p : ℕ;  a✝¹ : p < nM;  q : ℕ;  a✝ : q < nM;  z : q_S p q = 0;  s : q_S (q_hp l) (q_hq l) = 1;  t : q_S p q = q_S q p  ⊢ ((if q_hp l = p then 1 else 0) * if q_hq l = q then 1 else 0) + sig c * ((if q_hq l = p then 1 else 0) * if q_hp l = q then 1 else 0) = 0 -/ split_ifs <;> subst_vars <;> first | omega | simp_all
      rw [q_KV, cm2_m]; simp +contextual only [e, mul_sum]; rw [sum_comm]; refine sum_congr rfl fun b hb => ?_
      --> b : ℕ;  hb : b ∈ range (q_dim k)
      --> ⊢ x a * q_F1 k c a b * x b = ∑ x_1 ∈ range q_nH, x a * q_sg k c a * (q_K (q_kk k a) c x_1 * ((if q_kk k b = x_1 then q_sg k c b else 0) * x b))
      simp only [ite_mul, mul_ite, zero_mul, mul_zero, sum_ite_eq, mem_range, h.2.2.2.2.2.1 k hk b (mem_range.1 hb), if_true, q_F1]; /-> ⊢ x a * (q_sg k c a * q_sg k c b * q_K (q_kk k a) c (q_kk k b)) * x b = x a * q_sg k c a * (q_K (q_kk k a) c (q_kk k b) * (q_sg k c b * x b)) -/ ring
    --> a : ℕ;  x✝¹ : a < q_dim k;  b : ℕ;  x✝ : b < q_dim k
    --> ⊢ q_F2 k c a b = q_sg k c a * q_sg k c b * (B2 (q_KV c (q_kk k a))) (q_KV c (q_kk k b)) + if a < q_mu k then 2 * q_sg k c b * (B2 (q_DV c (q_off k + a))) (q_KV c (q_kk k b)) + if b < q_mu k then (B2 (q_DV c (q_off k + a))) (q_DV c (q_off k + b)) else 0 else 0
    · rw [q_F2, q_KK_eq hP hT]; by_cases z : a < q_mu k
      --> z : a < q_mu k
      --> ⊢ (… + if a < q_mu k then 2 * q_sg k c b * q_KMD (q_off k + a) c (q_kk k b) + if b < q_mu k then q_DMD (q_off k + a) c (q_off k + b) else 0 else 0) = q_sg k c a * q_sg k c b * (B2 (q_KV c (q_kk k a))) (q_KV c (q_kk k b)) + …
      · have hc' : c < ncl (q_tk (q_off k + a)) := by rwa [(tk a z).1]
        simp only [q_KMD_eq hP hT hc', q_DMD_eq hP hT hc', Nat.cast_zero, Nat.cast_ofNat]
      --> z : ¬a < q_mu k
      --> ⊢ (… + if a < q_mu k then 2 * q_sg k c b * q_KMD (q_off k + a) c (q_kk k b) + if b < q_mu k then q_DMD (q_off k + a) c (q_off k + b) else 0 else 0) = q_sg k c a * q_sg k c b * (B2 (q_KV c (q_kk k a))) (q_KV c (q_kk k b)) + …
      · simp only [z, if_false, Nat.cast_zero]
  have p : 0 ≤ quad _ _ x := h.2.2.2.2.2.2.2.2.2.1 k hk x
  --> p : 0 ≤ quad (q_dim k) (fun a b => ∑ c ∈ range (ncl k), 2 * (q_F1 k c a b - q_F2 k c a b) + q_F3 k a b - (1 + sm k) * q_F4 k a b) x
  simp only [quad_sub, quad_add, quad_sum, quad_mul] at p
  --> p : 0 ≤ ∑ x_1 ∈ range (ncl k), 2 * (quad (q_dim k) (q_F1 k x_1) x - quad (q_dim k) (q_F2 k x_1) x) + quad (q_dim k) (q_F3 k) x - (1 + sm k) * quad (q_dim k) (q_F4 k) x
  have f4 : quad (q_dim k) (q_F4 k) x = quad (q_dim k) (q_Z1 k) x := by
    rw [← quad_tri _ (A := q_Z1 k) fun a b => by simp only [q_Z1, q_Z2, q_Z_c (q_P k a), q_Z_c (q_Q k a)]; /-> a b : ℕ  ⊢ q_Z (q_P k b) (q_Q k b) (q_P k a) (q_Q k a) - q_Z (q_Q k b) (q_P k b) (q_P k a) (q_Q k a) - (q_Z (q_P k b) (q_Q k b) (q_Q k a) (q_P k a) - q_Z (q_Q k b) (q_P k b) (q_Q k a) (q_P k a)) = q_Z (q_P k b) (q_Q k b) (q_P k a) (q_Q k a) - q_Z (q_P k b) (q_Q k b) (q_Q k a) (q_P k a) - (q_Z (q_Q k b) (q_P k b) (q_P k a) (q_Q k a) - q_Z (q_Q k b) (q_P k b) (q_Q k a) (q_P k a)) -/ ring]
    --> ⊢ quad (q_dim k) (q_F4 k) x = quad (q_dim k) (fun i j => if j < i then 2 * q_Z1 k i j else if i = j then q_Z1 k i j else 0) x
    exact quad_cg (fun _ _ _ _ => by simp only [q_F4, Nat.cast_zero, Nat.cast_ofNat]) x
  have f3 : quad (q_dim k) (q_F3 k) x = ∑ c ∈ range (ncl k), 2 * ∑ a ∈ range (q_mu k), x a * ell hu (q_DV c (q_off k + a)) -
      (1 + sm k) * ∑ a ∈ range (q_mu k), x a * ∑ p ∈ range nM, ∑ q ∈ range nM, q_Tk k (q_off k + a) p q * f p q := by
    trans ∑ a ∈ range (q_dim k), (if a < q_mu k then x a else 0) * ∑ p ∈ range nM, ∑ q ∈ range nM, q_Xr (q_off k + a) p q * f p q
    --> ⊢ quad (q_dim k) (q_F3 k) x = ∑ a ∈ range (q_dim k), (if a < q_mu k then x a else 0) * ∑ p ∈ range nM, ∑ q ∈ range nM, q_Xr (q_off k + a) p q * f p q
    · refine sum_congr rfl fun a _ => ?_
      --> a : ℕ;  x✝ : a ∈ range (q_dim k)  ⊢ ∑ j ∈ range (q_dim k), x a * q_F3 k a j * x j = …
      rw [q_ex h hk (fun p _ q _ z => by simp only [q_Xr, q_D, z, if_true, Nat.cast_ofNat]; ring) an, mul_sum]
      --> ⊢ … = ∑ i ∈ range (q_dim k), (if a < q_mu k then x a else 0) * ((q_Xr (q_off k + a) (q_dp k i) (q_dq k i) - sm k * q_Xr (q_off k + a) (q_dq k i) (q_dp k i)) * f (q_dp k i) (q_dq k i))
      exact sum_congr rfl fun b _ => by simp only [q_F3, dx, Nat.cast_zero]; /-> b : ℕ;  x✝ : b ∈ range (q_dim k)  ⊢ (x a * if a < q_mu k then q_Xr (q_off k + a) (q_dp k b) (q_dq k b) - sm k * q_Xr (q_off k + a) (q_dq k b) (q_dp k b) else 0) * x b = (if a < q_mu k then x a else 0) * ((q_Xr (q_off k + a) (q_dp k b) (q_dq k b) - sm k * q_Xr (q_off k + a) (q_dq k b) (q_dp k b)) * x b) -/ split_ifs <;> ring
    --> ⊢ ∑ a ∈ range (q_dim k), (if a < q_mu k then x a else 0) * ∑ p ∈ range nM, ∑ q ∈ range nM, q_Xr (q_off k + a) p q * f p q = …
    rw [cut]; simp only [mul_sum (range (q_mu k))]; rw [sum_comm (s := range (ncl k)), ← sum_sub_distrib]; refine sum_congr rfl fun a ha => ?_
    --> a : ℕ;  ha : a ∈ range (q_mu k)
    --> ⊢ x a * … = ∑ x_1 ∈ range (ncl k), 2 * (x a * (ell hu) (q_DV x_1 (q_off k + a))) - (1 + sm k) * (x a * …)
    simp only [← mul_sum (range (ncl k))]
    --> ⊢ … = 2 * (x a * ∑ i ∈ range (ncl k), (ell hu) (q_DV i (q_off k + a))) - …
    have e : ∑ c ∈ range (ncl k), ell hu (q_DV c (q_off k + a)) = ∑ p ∈ range nM, ∑ q ∈ range nM, 2 * q_D (q_off k + a) p q * f p q := by
      simp only [q_DV, DV_m, ls]; rw [sw12]; refine sum_congr rfl fun p _ => sum_congr rfl fun q _ => ?_
      --> p : ℕ;  x✝¹ : p ∈ range nM;  q : ℕ;  x✝ : q ∈ range nM
      --> ⊢ ∑ i ∈ range (ncl k), q_D (q_off k + a) p q * (f p q + sig i * f q p) = 2 * q_D (q_off k + a) p q * f p q
      unfold ncl; split_ifs with z
      --> z : k = 1
      --> ⊢ ∑ x ∈ range 2, q_D (q_off k + a) p q * (f p q + sig x * f q p) = 2 * q_D (q_off k + a) p q * f p q
      · simp [sum_range_succ, sig]; /-> ⊢ q_D (q_off k + a) p q * (f p q + -f q p) + q_D (q_off k + a) p q * (f p q + f q p) = 2 * q_D (q_off k + a) p q * f p q -/ ring
      --> z : ¬k = 1
      --> ⊢ ∑ x ∈ range 1, q_D (q_off k + a) p q * (f p q + sig x * f q p) = 2 * q_D (q_off k + a) p q * f p q
      · rw [an z q p]; simp [sig]; /-> ⊢ q_D (q_off k + a) p q * (f p q + f p q) = 2 * q_D (q_off k + a) p q * f p q -/ ring
    rw [e]; simp only [mul_sum, ← sum_sub_distrib]; refine sum_congr rfl fun p _ => sum_congr rfl fun q _ => ?_
    --> p : ℕ;  x✝¹ : p ∈ range nM;  q : ℕ;  x✝ : q ∈ range nM
    --> ⊢ x a * (q_Xr (q_off k + a) p q * f p q) = 2 * (x a * (2 * q_D (q_off k + a) p q * f p q)) - (1 + sm k) * (x a * (q_Tk k (q_off k + a) p q * f p q))
    simp only [q_Xr, q_Tt, (tk a (mem_range.1 ha)).1, Nat.cast_ofNat, Nat.cast_one]; /-> ⊢ x a * ((4 * q_D (q_off k + a) p q - (1 + sm k) * q_Tk k (q_off k + a) p q) * f p q) = … -/ ring
  rw [sum_add_distrib] at B'; rw [f4, f3] at p; simp only [dx]; linarith
theorem q_lower (hO : IntO.Facts) (hC : IntC.Facts) (h1 : One.Facts) (hW : Pw.Facts) (h : LowQ.Facts) {ψ : Config 7 → ℝ} (hψ : Test ψ) (pa : Pauli 5 ψ) (n : ∫ x, ψ x ^ 2 = 1) :
    q_low ≤ (molecule 7 5 nuclei).energy ψ := by
  obtain ⟨m, g1, g2⟩ := exists_spinOrbitals (n := 2 * nM) (· / nM) (f := fun P => (q_φ (P % nM)).1) (by norm_num) pa hψ.trial.rapid n (fun _ _ => rt _)
    (psd_congr h.2.2.2.2.2.2.1 fun P _ Q _ => by
      --> P : ℕ;  x✝¹ : P < 2 * nM;  Q : ℕ;  x✝ : Q < 2 * nM
      --> ⊢ dl P Q - dl (P / nM) (Q / nM) * ∑ a ∈ range nM, q_U (P % nM) a * q_SU (Q % nM) a = SpinOrbitals.δ P Q - SpinOrbitals.δ (P / nM) (Q / nM) * ∫ (y : Space), ↑(q_φ (P % nM)) y * ↑(q_φ (Q % nM)) y
      have l : nM ≤ nA := h1.1.2.1.trans h1.1.2.2.1
      rw [dl_eq, dl_eq, ← FB_16, q_φ, cmb_l]; refine congrArg (fun z => _ - _ * z) (sum_congr rfl fun a ha => ?_)
      --> a : ℕ;  ha : a ∈ range nM
      --> ⊢ q_U (P % nM) a * q_SU (Q % nM) a = q_U (P % nM) a * ((FB 16) (AO a)) (q_φ (Q % nM))
      rw [q_φ, cmb_r, q_SU]; refine congrArg _ (sum_congr rfl fun b hb => ?_)
      --> b : ℕ;  hb : b ∈ range nM  ⊢ q_U (Q % nM) b * Ov a b = q_U (Q % nM) b * ((FB 16) (AO a)) (AO b)
      rw [Ov_eq hO ((mem_range.1 ha).trans_le l) ((mem_range.1 hb).trans_le l)]; /-> ⊢ q_U (Q % nM) b * ∫ (x : Space), ao a x * ao b x = q_U (Q % nM) b * ((FB 16) (AO a)) (AO b) -/ rfl)
  --> m : SpinOrbitals (fun x => x / nM) (spinCount 7 5)
  --> g1 : ∀ p < 2 * nM, ∀ q < 2 * nM, p / nM = q / nM → m.γ p q = spinRdm₁ 5 ψ (p / nM) ↑(q_φ (p % nM)) ↑(q_φ (q % nM))
  --> g2 : ∀ p < 2 * nM, ∀ q < 2 * nM, ∀ r < 2 * nM, ∀ s < 2 * nM, p / nM = r / nM → q / nM = s / nM → m.Γ p q r s = spinRdm₂ 5 ψ (p / nM) (q / nM) ↑(q_φ (p % nM)) ↑(q_φ (q % nM)) ↑(q_φ (r % nM)) ↑(q_φ (s % nM))
  have s := q_sos2 h m; have e := energy_ge hW 5 hψ n
  --> s : 0 ≤ q_c0 + ∑ s ∈ range 2, ∑ p ∈ range nM, ∑ q ∈ range nM, q_hs p s q * m.γ (s * nM + p) (s * nM + q) + ∑ k ∈ range 3, (∑ a ∈ range (q_dim k), ∑ b ∈ range (q_dim k), q_Z1 k a b * m.Γ (q_P k a) (q_Q k a) (q_P k b) (q_Q k b) + ∑ a ∈ range (q_mu k), ∑ p ∈ range nM, ∑ q ∈ range nM, q_Tk k (q_off k + a) p q * m.Γ (q_P k a) (q_Q k a) (k / 2 * nM + p) ((k + 1) / 2 * nM + q))
  --> e : K0 + (E1 5 ψ 0 + E1 5 ψ 1) + ((E2 5 ψ 0 0 + E2 5 ψ 1 1) / 2 + E2 5 ψ 0 1) ≤ (molecule 7 5 nuclei).energy ψ
  have a : ∑ s ∈ range 2, ∑ p ∈ range nM, ∑ q ∈ range nM, q_hs p s q * m.γ (s * nM + p) (s * nM + q) ≤ ∑ s ∈ range 2, E1 5 ψ s := sum_le_sum fun s hs => by
    --> s : ℕ;  hs : s ∈ range 2
    --> ⊢ ∑ p ∈ range nM, ∑ q ∈ range nM, q_hs p s q * m.γ (s * nM + p) (s * nM + q) ≤ E1 5 ψ s
    rw [mem_range] at hs
    --> hs : s < 2
    refine le_trans (sum_congr rfl fun p hp => sum_congr rfl fun q hq => ?_).le (lift1 hO hC h1 (by norm_num) hψ s q_U (fun p q => q_hs p s q) (h.2.2.2.2.2.2.2.2.1 s hs))
    --> p : ℕ;  hp : p ∈ range nM;  q : ℕ;  hq : q ∈ range nM
    --> ⊢ … = q_hs p s q * spinRdm₁ 5 ψ s ↑(cmb nM (q_U p) AO) ↑(cmb nM (q_U q) AO)
    rw [mem_range] at hp hq; beta_reduce; rw [g1 _ (mlt hp hs) _ (mlt hq hs) (by simp only [mdv hp, mdv hq])]; /-> hp : p < nM;  hq : q < nM  ⊢ q_hs p s q * spinRdm₁ 5 ψ ((s * nM + p) / nM) ↑(q_φ ((s * nM + p) % nM)) ↑(q_φ ((s * nM + q) % nM)) = … -/ simp only [mdv hp, mmd hp, mmd hq, q_φ]
  have b := s.trans (add_le_add (add_le_add le_rfl a) (sum_le_sum (g := fun k => E2 5 ψ (k / 2) ((k + 1) / 2) / (1 + sm k)) fun k hk => by
    --> k : ℕ;  hk : k ∈ range 3
    --> ⊢ ∑ a ∈ range (q_dim k), ∑ b ∈ range (q_dim k), q_Z1 k a b * m.Γ (q_P k a) (q_Q k a) (q_P k b) (q_Q k b) + ∑ a ∈ range (q_mu k), ∑ p ∈ range nM, ∑ q ∈ range nM, q_Tk k (q_off k + a) p q * m.Γ (q_P k a) (q_Q k a) (k / 2 * nM + p) ((k + 1) / 2 * nM + q) ≤ E2 5 ψ (k / 2) ((k + 1) / 2) / (1 + sm k)
    rw [mem_range] at hk; rw [le_div_iff₀' (by unfold sm; split_ifs <;> norm_num)]
    --> hk : k < 3  ⊢ (1 + sm k) * (… + …) ≤ E2 5 ψ (k / 2) ((k + 1) / 2)
    refine le_trans (le_of_eq (congrArg _ ?_)) (lift2 hW pa hψ _ _ (q_dim k) (q_mu k) q_φ (q_dp k) (q_dq k) (1 + sm k) (q_Z1 k) (fun a => q_Tk k (q_off k + a))
      fun u hu pu => q_block hP hT hW h hk hu (fun z => pu (by omega)) _ fun _ _ => rfl)
    --> ⊢ … + … = ∑ a ∈ range (q_dim k), ∑ b ∈ range (q_dim k), q_Z1 k a b * spinRdm₂ 5 ψ (k / 2) ((k + 1) / 2) ↑(q_φ (q_dp k a)) ↑(q_φ (q_dq k a)) ↑(q_φ (q_dp k b)) ↑(q_φ (q_dq k b)) + ∑ a ∈ range (q_mu k), ∑ x ∈ range nM, ∑ y ∈ range nM, q_Tk k (q_off k + a) x y * spinRdm₂ 5 ψ (k / 2) ((k + 1) / 2) ↑(q_φ (q_dp k a)) ↑(q_φ (q_dq k a)) ↑(q_φ x) ↑(q_φ y)
    have s1 : k / 2 < 2 := by omega
    have s2 : (k + 1) / 2 < 2 := by omega
    have g {a p q} (ha : a < q_dim k) (hp : p < nM) (hq : q < nM) : m.Γ (q_P k a) (q_Q k a) (k / 2 * nM + p) ((k + 1) / 2 * nM + q) =
        spinRdm₂ 5 ψ (k / 2) ((k + 1) / 2) (q_φ (q_dp k a)).1 (q_φ (q_dq k a)).1 (q_φ p).1 (q_φ q).1 := by
      obtain ⟨x, y⟩ := h.1 k hk a ha
      --> x : q_dp k a < nM;  y : q_dq k a < nM
      rw [q_P, q_Q, g2 _ (mlt x s1) _ (mlt y s2) _ (mlt hp s1) _ (mlt hq s2)] <;> simp only [mdv x, mdv y, mdv hp, mdv hq, mmd x, mmd y, mmd hp, mmd hq]
    refine congrArg₂ _ (sum_congr rfl fun a ha => sum_congr rfl fun b hb => ?_) (sum_congr rfl fun a ha => sum_congr rfl fun p hp => sum_congr rfl fun q hq => ?_)
    --> a : ℕ;  ha : a ∈ range (q_dim k);  b : ℕ;  hb : b ∈ range (q_dim k)
    --> ⊢ q_Z1 k a b * m.Γ (q_P k a) (q_Q k a) (q_P k b) (q_Q k b) = q_Z1 k a b * spinRdm₂ 5 ψ (k / 2) ((k + 1) / 2) ↑(q_φ (q_dp k a)) ↑(q_φ (q_dq k a)) ↑(q_φ (q_dp k b)) ↑(q_φ (q_dq k b))
    · have x := h.1 k hk b (mem_range.1 hb); /-> x : q_dp k b < nM ∧ q_dq k b < nM -/ exact congrArg _ (g (mem_range.1 ha) x.1 x.2)
    --> a : ℕ;  ha : a ∈ range (q_mu k);  p : ℕ;  hp : p ∈ range nM;  q : ℕ;  hq : q ∈ range nM
    --> ⊢ … = q_Tk k (q_off k + a) p q * spinRdm₂ 5 ψ (k / 2) ((k + 1) / 2) ↑(q_φ (q_dp k a)) ↑(q_φ (q_dq k a)) ↑(q_φ p) ↑(q_φ q)
    · exact congrArg _ (g ((mem_range.1 ha).trans_le (h.2.2.1 k hk).1) (mem_range.1 hp) (mem_range.1 hq))))
  --> b : 0 ≤ q_c0 + ∑ s ∈ range 2, E1 5 ψ s + ∑ i ∈ range 3, E2 5 ψ (i / 2) ((i + 1) / 2) / (1 + sm i)
  norm_num [sum_range_succ, sm] at b; rw [q_low]; /-> b : 0 ≤ q_c0 + (E1 5 ψ 0 + E1 5 ψ 1) + (E2 5 ψ 0 0 / 2 + E2 5 ψ 0 1 + E2 5 ψ 1 1 / 2)  ⊢ K0 - q_c0 ≤ (molecule 7 5 nuclei).energy ψ -/ linarith
end
end W
end
end

-- Module Main
def Main.Facts : Prop :=
  ((0.6336447 : ℝ) ≤ ((Numerics.«q_low») - (Numerics.«a_E»))) ∧
  (((Numerics.«b_E») - (Numerics.«d_low»)) < (0.896329 : ℝ)) ∧
  True
theorem Facts.IntO (h : _root_.Facts) : IntO.Facts :=
  ⟨h.1, h.2.1, trivial⟩
theorem Facts.IntC (h : _root_.Facts) : IntC.Facts :=
  ⟨h.2.2.1, trivial⟩
theorem Facts.One (h : _root_.Facts) : One.Facts := …  -- left out, as it's much like another proof
theorem Facts.Pw (h : _root_.Facts) : Pw.Facts :=
  ⟨h.2.2.2.2.2.2.2.2.2.2.2.1, h.2.2.2.2.2.2.2.2.2.2.2.2.1, trivial⟩
theorem Facts.IntU (h : _root_.Facts) : IntU.Facts :=
  ⟨h.2.2.2.2.2.2.2.2.2.2.2.2.2.1, trivial⟩
theorem Facts.Upc (h : _root_.Facts) : Upc.Facts :=
  ⟨h.2.2.2.2.2.2.2.2.2.2.2.2.2.2.1, h.2.2.2.2.2.2.2.2.2.2.2.2.2.2.2.1, h.2.2.2.2.2.2.2.2.2.2.2.2.2.2.2.2.1, h.2.2.2.2.2.2.2.2.2.2.2.2.2.2.2.2.2.1, trivial⟩
theorem Facts.UpD (h : _root_.Facts) : UpD.Facts := …  -- left out, as it's much like another proof
theorem Facts.UpQ (h : _root_.Facts) : UpQ.Facts :=
  ⟨h.2.2.2.2.2.2.2.2.2.2.2.2.2.2.2.2.2.2.2.2.2.2.2.2.1, h.2.2.2.2.2.2.2.2.2.2.2.2.2.2.2.2.2.2.2.2.2.2.2.2.2.1, h.2.2.2.2.2.2.2.2.2.2.2.2.2.2.2.2.2.2.2.2.2.2.2.2.2.2.1, h.2.2.2.2.2.2.2.2.2.2.2.2.2.2.2.2.2.2.2.2.2.2.2.2.2.2.2.1, h.2.2.2.2.2.2.2.2.2.2.2.2.2.2.2.2.2.2.2.2.2.2.2.2.2.2.2.2.1, h.2.2.2.2.2.2.2.2.2.2.2.2.2.2.2.2.2.2.2.2.2.2.2.2.2.2.2.2.2.1, trivial⟩
theorem Facts.IntP (h : _root_.Facts) : IntP.Facts :=
  ⟨h.2.2.2.2.2.2.2.2.2.2.2.2.2.2.2.2.2.2.2.2.2.2.2.2.2.2.2.2.2.2.1, trivial⟩
theorem Facts.Two (h : _root_.Facts) : Two.Facts :=
  ⟨h.2.2.2.2.2.2.2.2.2.2.2.2.2.2.2.2.2.2.2.2.2.2.2.2.2.2.2.2.2.2.2.1, trivial⟩
theorem Facts.LowD (h : _root_.Facts) : LowD.Facts := …  -- left out, as it's much like another proof
theorem Facts.LowQ (h : _root_.Facts) : LowQ.Facts :=
  ⟨h.2.2.2.2.2.2.2.2.2.2.2.2.2.2.2.2.2.2.2.2.2.2.2.2.2.2.2.2.2.2.2.2.2.2.2.2.2.2.2.2.2.2.1, h.2.2.2.2.2.2.2.2.2.2.2.2.2.2.2.2.2.2.2.2.2.2.2.2.2.2.2.2.2.2.2.2.2.2.2.2.2.2.2.2.2.2.2.1, h.2.2.2.2.2.2.2.2.2.2.2.2.2.2.2.2.2.2.2.2.2.2.2.2.2.2.2.2.2.2.2.2.2.2.2.2.2.2.2.2.2.2.2.2.1, h.2.2.2.2.2.2.2.2.2.2.2.2.2.2.2.2.2.2.2.2.2.2.2.2.2.2.2.2.2.2.2.2.2.2.2.2.2.2.2.2.2.2.2.2.2.1, h.2.2.2.2.2.2.2.2.2.2.2.2.2.2.2.2.2.2.2.2.2.2.2.2.2.2.2.2.2.2.2.2.2.2.2.2.2.2.2.2.2.2.2.2.2.2.1, h.2.2.2.2.2.2.2.2.2.2.2.2.2.2.2.2.2.2.2.2.2.2.2.2.2.2.2.2.2.2.2.2.2.2.2.2.2.2.2.2.2.2.2.2.2.2.2.1, h.2.2.2.2.2.2.2.2.2.2.2.2.2.2.2.2.2.2.2.2.2.2.2.2.2.2.2.2.2.2.2.2.2.2.2.2.2.2.2.2.2.2.2.2.2.2.2.2.1, h.2.2.2.2.2.2.2.2.2.2.2.2.2.2.2.2.2.2.2.2.2.2.2.2.2.2.2.2.2.2.2.2.2.2.2.2.2.2.2.2.2.2.2.2.2.2.2.2.2.1, h.2.2.2.2.2.2.2.2.2.2.2.2.2.2.2.2.2.2.2.2.2.2.2.2.2.2.2.2.2.2.2.2.2.2.2.2.2.2.2.2.2.2.2.2.2.2.2.2.2.2.1, h.2.2.2.2.2.2.2.2.2.2.2.2.2.2.2.2.2.2.2.2.2.2.2.2.2.2.2.2.2.2.2.2.2.2.2.2.2.2.2.2.2.2.2.2.2.2.2.2.2.2.2.1, trivial⟩
theorem Facts.Main (h : _root_.Facts) : Main.Facts := …  -- left out, as it's much like another proof
section
open W QM Numerics in
theorem gap_enclosure (h : Facts) : q_low - a_E ≤ quantity ∧ quantity ≤ b_E - d_low := by
  obtain ⟨ra, ua⟩ := a_upper h.IntU h.IntO h.Upc h.UpD
  --> ra : Regular ((molecule 7 4 nuclei).restrict fun ψ => PureSpin 4 ψ)
  --> ua : ((molecule 7 4 nuclei).restrict fun ψ => PureSpin 4 ψ).groundEnergy ≤ a_E
  obtain ⟨rb, ub⟩ := b_upper h.IntU h.IntO h.Upc h.UpQ
  --> rb : Regular ((molecule 7 5 nuclei).restrict fun ψ => PureSpin 5 ψ)
  --> ub : ((molecule 7 5 nuclei).restrict fun ψ => PureSpin 5 ψ).groundEnergy ≤ b_E
  have la := (ra.le_groundEnergy_iff_states (E := d_low)).2 fun ψ s =>
    d_lower h.IntP h.Two h.IntO h.IntC h.One h.Pw h.LowD ⟨s.1, s.2.1⟩ s.2.2.1.1 s.2.2.2
  --> la : d_low ≤ ((molecule 7 4 nuclei).restrict fun ψ => PureSpin 4 ψ).groundEnergy
  have lb := (rb.le_groundEnergy_iff_states (E := q_low)).2 fun ψ s =>
    q_lower h.IntP h.Two h.IntO h.IntC h.One h.Pw h.LowQ ⟨s.1, s.2.1⟩ s.2.2.1.1 s.2.2.2
  --> lb : q_low ≤ ((molecule 7 5 nuclei).restrict fun ψ => PureSpin 5 ψ).groundEnergy
  exact ⟨sub_le_sub lb ua, sub_le_sub ub la⟩

theorem main : Facts → Claim (0.6336447) ∧ ¬Claim (0.896329) :=
  fun h => ⟨le_trans (by have := h.Main.1; linarith) (gap_enclosure h).1,
    not_le.2 ((gap_enclosure h).2.trans_lt (by have := h.Main.2; /-> this : Numerics.b_E - Numerics.d_low < 0.896329 ∧ True  ⊢ Numerics.b_E - Numerics.d_low < 0.896329 -/ linarith))⟩
end
```
